# C₂H⁵⁺: total scattering: bounds proved in Lean

## Problem

I want rigorous lower and upper bounds on the total X-ray scattering intensity, averaged over orientations, in the ground state of C₂H⁵⁺ in a linear arrangement. That is the mean of Σ sin(q rᵢⱼ)/(q rᵢⱼ) over all i and j, where each term with i = j counts as 1 and q = 4.2 bohr⁻¹. The Hamiltonian is the nonrelativistic Coulomb one, with fixed point nuclei, whose positions the Lean file below gives in bohr. If the lowest level is degenerate, I want the least value over its real wave functions.

## Result

The exact value is between 9.06896 and 11.44768. The bounds differ by 21% of the upper one.

## The claim in Lean 4

```lean
import Mathlib

open MeasureTheory

abbrev Space := EuclideanSpace ℝ (Fin 3)

/-- `N` quantum particles: their masses, their potential energy, and a condition on their wave function. -/
structure Particles (N : ℕ) where
  mass : Fin N → ℝ
  potential : (Fin N → Space) → ℝ
  Allowed : ((Fin N → Space) → ℝ) → Prop

def Particles.IsState {N : ℕ} (S : Particles N) (ψ : (Fin N → Space) → ℝ) : Prop :=
  ContDiff ℝ (⊤ : ℕ∞) ψ ∧ HasCompactSupport ψ ∧ S.Allowed ψ ∧ ∫ x, ψ x ^ 2 = 1

noncomputable def kinetic {N : ℕ} (mass : Fin N → ℝ) (ψ : (Fin N → Space) → ℝ)
    (x : Fin N → Space) : ℝ :=
  ∑ i, ∑ k, fderiv ℝ ψ x (Pi.single i (EuclideanSpace.single k 1)) ^ 2 / (2 * mass i)

noncomputable def Particles.energy {N : ℕ} (S : Particles N) (ψ : (Fin N → Space) → ℝ) : ℝ :=
  ∫ x, (kinetic S.mass ψ x + S.potential x * ψ x ^ 2)

noncomputable def Particles.groundEnergy {N : ℕ} (S : Particles N) : ℝ :=
  sInf (S.energy '' {ψ | S.IsState ψ})

/-- The Pauli principle for electrons, of which the first `up` have spin up and the rest spin down. -/
def Pauli {N : ℕ} (up : ℕ) (ψ : (Fin N → Space) → ℝ) : Prop :=
  ∀ i j : Fin N, i ≠ j → (i.val < up ↔ j.val < up) → ∀ x, ψ (x ∘ Equiv.swap i j) = -ψ x

/-- The Coulomb energy of electrons at `x`, among nuclei given as (charge, position). -/
noncomputable def coulomb {N : ℕ} (nuclei : List (ℝ × Space)) (x : Fin N → Space) : ℝ :=
  ∑ i, ((∑ j ∈ Finset.Iio i, 1 / ‖x i - x j‖) - (nuclei.map fun n => n.1 / ‖x i - n.2‖).sum)

/-- The Coulomb repulsion of the nuclei, with each pair counted once. -/
noncomputable def nuclearRepulsion : List (ℝ × Space) → ℝ
  | [] => 0
  | n :: rest => (rest.map fun m => n.1 * m.1 / ‖n.2 - m.2‖).sum + nuclearRepulsion rest

/-- `N` electrons, `up` of them with spin up, among fixed nuclei. -/
noncomputable def molecule (N up : ℕ) (nuclei : List (ℝ × Space)) : Particles N where
  mass _ := 1
  potential x := coulomb nuclei x + nuclearRepulsion nuclei
  Allowed := Pauli up

/-- The same particles, with a further condition on their wave function. -/
def Particles.restrict {N : ℕ} (S : Particles N) (P : ((Fin N → Space) → ℝ) → Prop) : Particles N :=
  { S with Allowed := fun ψ => S.Allowed ψ ∧ P ψ }

/-- The same particles, with `V` added to their potential energy. -/
def Particles.perturb {N : ℕ} (S : Particles N) (V : (Fin N → Space) → ℝ) : Particles N :=
  { S with potential := fun x => S.potential x + V x }

/-- The energy levels, by the min-max principle. They are counted from 0, with multiplicity. -/
noncomputable def Particles.level {N : ℕ} (S : Particles N) (k : ℕ) : ℝ :=
  sInf {E | ∃ ψ : Fin (k + 1) → (Fin N → Space) → ℝ, ∀ c : Fin (k + 1) → ℝ, ∑ a, c a ^ 2 = 1 →
    S.IsState (∑ a, c a • ψ a) ∧ S.energy (∑ a, c a • ψ a) ≤ E}

noncomputable def mean {N : ℕ} (f ψ : (Fin N → Space) → ℝ) : ℝ :=
  ∫ x, f x * ψ x ^ 2

/-- The value of `A` in the ground state, or its least value if there are several: the lower limit of
`A ψ` as the energy of `ψ` tends to the lowest. -/
noncomputable def Particles.groundValue {N : ℕ} (S : Particles N) (A : ((Fin N → Space) → ℝ) → ℝ) : ℝ :=
  sSup {a | ∃ ε > 0, ∀ ψ, S.IsState ψ → S.energy ψ ≤ S.groundEnergy + ε → a ≤ A ψ}

noncomputable def nuclei : List (ℝ × Space) :=
  [(6, !₂[0, 0, -1.286]), (6, !₂[0, 0, 1.889]), (1, !₂[0, 0, -3.621])]

noncomputable def quantity : ℝ :=
  (molecule 8 4 nuclei).groundValue (mean fun x => ∑ i, ∑ j, Real.sinc (4.2 * ‖x i - x j‖))

def Claim (bound : ℝ) : Prop :=
  bound ≤ quantity
```

## Numerical facts

These assertions were checked in ball arithmetic. The proof assumes them, as the proposition `Facts` about exact real numbers, with their definitions in the namespace `Numerics`. A body of `...` stands for an array in the certificate.

```python
def nt(x0: Nat) -> Nat: ...
def tt(x0: Nat, x1: Nat) -> Real: ...
def thi(x0: Nat, x1: Nat) -> Real: ...
def tlo(x0: Nat, x1: Nat) -> Real: ...
def eC() -> Real: ...
def eQ() -> Real: ...
def cS() -> Real: ...
def eta() -> Real: ...

@table(4,64)
def tc(k: Nat, i: Nat) -> Real: return thi(k,i)+tlo(k,i)
def gs(k: Nat, s: Real) -> Real: return sum(tc(k,i)*exp(-tt(k,i)*s) for i in range(nt(k)))
tau = 1/2-52*eta()
def nZ(A: Nat) -> Real: return 6 if A<2 else 1
def nR(A: Nat) -> Real: return -1.286 if A==0 else 1.889 if A==1 else -3.621
def zW(b: Real, c: Real, d: Real, e: Real) -> Real: return exp(-b*d/(b+d)*(c-e)**2)
def zM(b: Real, c: Real, d: Real, e: Real) -> Real: return (b*c+d*e)/(b+d)
def zO(b: Real, c: Real, d: Real, e: Real) -> Real: return sqrt(pi/(b+d))*zW(b,c,d,e)
def dif(a: Nat, b: Nat) -> Nat: return (a-b)+(b-a)
def nk(x0: Nat) -> Nat: ...
def kn(x0: Nat, x1: Nat) -> Real: ...
def lam(x0: Nat) -> Real: ...

assert 0<eta() and 0<tau and eQ()<=eC() and 0<cS() #cst
assert all(0<=tt(k,i) and (k<2 or 0<=tc(k,i)) for k in range(4) for i in range(nt(k))) #tpos
def rg(k: Nat, j: Nat) -> Real: return kn(k,j//500)+(kn(k,j//500+1)-kn(k,j//500))*(j%500)/500
def err(k: Nat, s: Real, h: Real) -> Real:
    @table(nt(k))
    def w(i: Nat) -> Real: return tc(k,i)*exp(-tt(k,i)*s)
    return sum(abs(sum(w(i)*(-tt(k,i))**(n+1) for i in range(nt(k))))*(h**(n+1)/factorial(n+1)) for n in range(9))+sum(abs(w(i))*((tt(k,i)*h)**10*exp(tt(k,i)*h)) for i in range(nt(k)))
def kchk(k: Nat, a: Real, b: Real) -> Real:
    u = gs(k,a**2)-err(k,a**2,b**2-a**2)
    return min(u-0.00001,u*(1+cS()*a+lam(k)/2.1*sin(4.2*a)-2*abs(lam(k))*(b-a))-b)
def ktail(k: Nat) -> Real: return sum(tc(k,i) if tt(k,i)==0 else -abs(tc(k,i))*exp(-tt(k,i)*rg(k,nk(k))**2) for i in range(nt(k)))
assert all(rg(k,0)==0 and 0<=rg(k,nk(k)) and abs(lam(k))<=2 and 1<=ktail(k) and 1<=cS()*ktail(k) and all(0<=rg(k,j) and 0<=kchk(k,rg(k,j),rg(k,j+1)) for j in range(nk(k))) for k in range(2)) #ker
assert rg(2,0)<=eta() and 0<nt(2) and tt(2,0)==0 and 1<=rg(2,nk(2))*tc(2,0) and all(1<=rg(2,j)*(gs(2,rg(2,j+1)**2)+eta()/rg(2,j+1)**2) for j in range(nk(2))) #vup
assert rg(3,0)==0 and all(0<tt(3,i) for i in range(nt(3))) and sum(tc(3,i)/tt(3,i) for i in range(nt(3)))<=rg(3,nk(3)) and all(0<=rg(3,j) and rg(3,j+1)*gs(3,rg(3,j)**2)<=1 for j in range(nk(3))) #vlo
assert 13*gs(2,49)+eC()<=0 and all((((j+1)/1000)**2)**2*(13*gs(2,((j/1000)**2)**2)+eQ())<=36*tau for j in range(2700)) #far
def nr(x0: Nat) -> Nat: ...
def nz(x0: Nat) -> Nat: ...
def ncnt(x0: Nat) -> Nat: ...
def lneg(x0: Nat, x1: Nat) -> Nat: ...
def xr(x0: Nat, x1: Nat) -> Real: ...
def xz(x0: Nat, x1: Nat) -> Real: ...
def xs(x0: Nat, x1: Nat) -> Real: ...
def ll(x0: Nat, x1: Nat, x2: Nat) -> Real: ...

def cs0(A: Nat, a: Real, c: Real, d: Real) -> Real: return a**2+max(0,max(c-nR(A),nR(A)-d))**2
def cs1(A: Nat, b: Real, c: Real, d: Real) -> Real: return b**2+max(d-nR(A),nR(A)-c)**2
@table(6,80,280,3)
def cv(m: Nat, i: Nat, j: Nat, A: Nat) -> Real: return gs(2,cs0(A,xr(m,i),xz(m,j),xz(m,j+1))) if i<=nr(m) and j<=nz(m) else 0
@table(6,80,280,3)
def ck(m: Nat, i: Nat, j: Nat, A: Nat) -> Real: return (cv(m,i,j,A)-gs(2,cs1(A,xr(m,i+1),xz(m,j),xz(m,j+1))))/(cs1(A,xr(m,i+1),xz(m,j),xz(m,j+1))-cs0(A,xr(m,i),xz(m,j),xz(m,j+1))) if i<=nr(m) and j<=nz(m) else 0
def sb(m: Nat, i: Nat) -> Real: return (xr(m,i)**2+xr(m,i+1)**2)/2
def zb(m: Nat, j: Nat) -> Real: return (xz(m,j)+xz(m,j+1))/2
def mr(m: Nat, i: Nat) -> Real: return (xr(m,i+1)**2-xr(m,i)**2)/2
def mz(m: Nat, j: Nat) -> Real: return xz(m,j+1)-xz(m,j)
def cU(m: Nat, i: Nat, j: Nat) -> Real: return sum(nZ(A)*(cv(m,i,j,A)-ck(m,i,j,A)*(sb(m,i)+(zb(m,j)-nR(A))**2-cs0(A,xr(m,i),xz(m,j),xz(m,j+1)))) for A in range(3))+eC()-tau*real(m)**2*(2*xs(m,i)-xs(m,i)**2*sb(m,i))
def cA(m: Nat, i: Nat, j: Nat) -> Real: return tau*real(m)**2*xs(m,i)**2-sum(nZ(A)*ck(m,i,j,A) for A in range(3))
def cB(m: Nat, i: Nat, j: Nat) -> Real: return -2*sum(nZ(A)*ck(m,i,j,A)*(zb(m,j)-nR(A)) for A in range(3))
def cD(m: Nat, i: Nat, j: Nat) -> Real: return abs(cA(m,i,j))*mr(m,i)+abs(cB(m,i,j))*(mz(m,j)/2)
def Cr(m: Nat, i: Nat) -> Real: return (xr(m,i+1)-xr(m,i))**2/9*(xr(m,i+1)/((xr(m,i)+xr(m,i+1))/2))
def Cz(m: Nat, j: Nat) -> Real: return mz(m,j)**2/9
def cE(m: Nat, i: Nat, j: Nat) -> Real: return cD(m,i,j)*sqrt(Cr(m,i)+Cz(m,j))*1.4+cD(m,i,j)**2/(0.15/max(Cr(m,i),Cz(m,j))+max(0,-cU(m,i,j)-cD(m,i,j)))
def cG(m: Nat, i: Nat, j: Nat) -> Real: return max(0,cU(m,i,j)+cD(m,i,j)+cD(m,i,j)**2/cE(m,i,j))
def thr(m: Nat, i: Nat, j: Nat) -> Real: return tau-cG(m,i,j)*Cr(m,i)
def thz(m: Nat, i: Nat, j: Nat) -> Real: return tau-cG(m,i,j)*Cz(m,j)
def res(a: Real, b: Real, e: Real) -> Real: return (b-a)/3*(1/e+1/(2*((a+b)/2)))
def kr(m: Nat, i: Nat, j: Nat) -> Real: return mz(m,j)/(res(xr(m,i),xr(m,i+1),xr(m,i+1))/thr(m,i,j)+res(xr(m,i+1),xr(m,i+1+1),xr(m,i+1))/thr(m,i+1,j)) if i<nr(m) else 0
def kz(m: Nat, i: Nat, j: Nat) -> Real: return mr(m,i)/(mz(m,j)/2/thz(m,i,j)+mz(m,j+1)/2/thz(m,i,j+1)) if j<nz(m) else 0
def cW(m: Nat, i: Nat, j: Nat) -> Real: return (cU(m,i,j)+cE(m,i,j))*(mr(m,i)*mz(m,j))
def nc(m: Nat) -> Nat: return (nz(m)+1)*(nr(m)+1)
def lw(m: Nat, f: Nat, k: Nat) -> Real: return (1 if lneg(m,k)==1 else -1) if f==0 else kr(m,k%(nr(m)+1),k//(nr(m)+1)) if f==1 else kz(m,k%(nr(m)+1),k//(nr(m)+1)) if f==2 else -cW(m,k%(nr(m)+1),k//(nr(m)+1))
@table(6,4,22400)
def lwt(m: Nat, f: Nat, k: Nat) -> Real: return lw(m,f,k) if k<nc(m) else 0
def lv(m: Nat, f: Nat, k: Nat, d: Nat) -> Real: return ll(m,k,d) if f==0 else real(1 if d==0 else 0)-real(1 if (f==1 and d==1) or (f==2 and d==nr(m)+1) else 0)
@table(6,22400,80)
def band(m: Nat, k: Nat, d: Nat) -> Real: return sum((lwt(m,f,k-e)*lv(m,f,k-e,e)*lv(m,f,k-e,e+d) if e<=k and e+d<nr(m)+2 else 0) for f in range(4) for e in range(nr(m)+2)) if k<nc(m) else 0
assert all(xr(m,0)==0 and 7<=xr(m,nr(m)+1) and xz(m,0)<=-11 and 9<=xz(m,nz(m)+1) and all(0<=xr(m,i) and xr(m,i)<xr(m,i+1) for i in range(nr(m)+1)) and all(xz(m,j)<xz(m,j+1) for j in range(nz(m)+1)) for m in range(6)) #grid
assert all(0<cE(m,i,j) and 0<thr(m,i,j) and 0<thz(m,i,j) for m in range(6) for i in range(nr(m)+1) for j in range(nz(m)+1)) #cells
assert all(sum(abs(band(m,k,d+1))+(abs(band(m,k-(d+1),d+1)) if d+1<=k else 0) for d in range(nr(m)+1))<=band(m,k,0) for m in range(6) for k in range(nc(m))) #dom
assert all(sum(1 if lneg(m,k)==1 else 0 for k in range(nc(m)))==ncnt(m) for m in range(6)) #cnt
def NP() -> Nat: ...
def NO() -> Nat: ...
def pm(x0: Nat) -> Nat: ...
def st(x0: Nat) -> Nat: ...
def ln(x0: Nat) -> Nat: ...
def nf(x0: Nat, x1: Nat) -> Nat: ...
def of(x0: Nat, x1: Nat) -> Nat: ...
def om(x0: Nat, x1: Nat) -> Nat: ...
def oi(x0: Nat, x1: Nat) -> Nat: ...
def pa(x0: Nat) -> Real: ...
def pb(x0: Nat) -> Real: ...
def pc(x0: Nat) -> Real: ...
def c0(x0: Nat, x1: Nat) -> Real: ...

def ovp(a: Nat, b: Nat, t: Real, R: Real) -> Real: return pi*factorial(pm(a))/(pa(a)+pa(b)+t)**(pm(a)+1)*(zW(pb(a),pc(a),pb(b),pc(b))*zO(pb(a)+pb(b),zM(pb(a),pc(a),pb(b),pc(b)),t,R))
@table(NO(),80)
def sc0(p: Nat, l: Nat) -> Real: return sum(c0(p,k)*ovp(st(p)+k,st(p)+l,0,0) for k in range(ln(st(p)))) if l<ln(st(p)) else 0
@table(NO(),NO())
def gN(q: Nat, p: Nat) -> Real: return sum(sc0(p,l)*c0(q,l) for l in range(ln(st(p))))-sum((gN(j,q)/gN(j,j)*gN(j,p) if st(j)==st(q) else 0) for j in range(q))
@table(NO(),80)
def gw(p: Nat, k: Nat) -> Real: return c0(p,k)-sum((gN(q,p)/gN(q,q)*gw(q,k) if st(q)==st(p) else 0) for q in range(p))
def gn(p: Nat) -> Real: return sum(sc0(p,l)*gw(p,l) for l in range(ln(st(p))))
@table(NO(),80)
def cf(p: Nat, k: Nat) -> Real: return gw(p,k)/sqrt(gn(p))
def os(s: Nat, n: Nat) -> Nat: return sum(nf(s,dif(k,5)) for k in range(n))
@table(3)
def MM(s: Nat) -> Nat: return os(s,11)
assert all(0<gn(p) and all(pm(st(p)+k)==pm(st(p)) and 0<pa(st(p)+k) and 0<pb(st(p)+k) for k in range(ln(st(p)))) for p in range(NO())) #orb
assert all(om(s,p)<11 and oi(s,p)<NO() and pm(st(oi(s,p)))==dif(om(s,p),5) and all(om(s,p)!=om(s,q) or (st(oi(s,p))==st(oi(s,q)) and (p==q or oi(s,p)!=oi(s,q))) for q in range(MM(s))) for s in range(3) for p in range(MM(s))) #orb3
assert all(om(s,os(s,n)+i)==n and oi(s,os(s,n)+i)==of(s,dif(n,5))+i for s in range(3) for n in range(11) for i in range(nf(s,dif(n,5)))) #lay
assert all(of(s,m)+i<NO() and pm(st(of(s,m)+i))==m for s in range(3) for m in range(6) for i in range(nf(s,m))) #lay2
def ni(x0: Nat) -> Nat: ...
def nw(x0: Nat) -> Nat: ...
def iM(x0: Nat, x1: Nat) -> Nat: ...
def iA(x0: Nat, x1: Nat) -> Nat: ...
def iB(x0: Nat, x1: Nat) -> Nat: ...
def iG(x0: Nat, x1: Nat) -> Nat: ...
def gS(x0: Nat, x1: Nat) -> Nat: ...
def ix(x0: Nat, x1: Nat, x2: Nat, x3: Nat) -> Nat: ...

@table(11,6,6,6)
def ecc(m: Nat, a: Nat, c: Nat, j: Nat) -> Real: return choose(c,j)*choose(c+m,j)*factorial(j)*factorial(a+m+(c-j))
@table(3,11,64)
def etm(s: Nat, m: Nat, i: Nat) -> Real: return pi**3*tc(s,i)*tt(s,i)**m
def ezz(x: Real, y: Real, z: Real) -> Real: return exp(x/y)/(sqrt(y)*z)
def epl(m: Nat, a: Nat, c: Nat, x: Real) -> Real: return sum(ecc(m,a,c,j)*x**(c-j) for j in range(c))+ecc(m,a,c,c)
def etr(m: Nat, a: Nat, c: Nat, B: Real, t: Real, D: Real, x: Real, y: Real) -> Real:
    z = ezz(x,y,D**(a+m+1))
    return z*(B+t)**a*ecc(m,a,0,0) if c==0 else z*epl(m,a,c,t*t/D) if a==c else z*(B+t)**a/(B+t)**c*epl(m,a,c,t*t/D)
def ecore(s: Nat, m: Nat, a: Nat, c: Nat, A: Real, B: Real, b: Real, x: Real, d: Real, y: Real) -> Real:
    u = b*d
    v = b+d
    w = -(u*(x-y)**2)
    U = A*B
    V = A+B
    return ecc(m,0,0,0)*sum(etm(s,m,i)*ezz(tt(s,i)*w,u+tt(s,i)*v,(U+tt(s,i)*V)**(m+1)) for i in range(nt(s))) if a==0 and c==0 else sum(etm(s,m,i)*etr(m,a,c,B,tt(s,i),U+tt(s,i)*V,tt(s,i)*w,u+tt(s,i)*v) for i in range(nt(s)))
# In what follows, m is 11*(kernel) + (angular momentum transfer).
def eA0(m: Nat, a: Nat, b: Nat, c: Nat, d: Nat) -> Real: return zW(pb(a),pc(a),pb(b),pc(b))*zW(pb(c),pc(c),pb(d),pc(d))*ecore(m//11,m%11,(pm(a)+pm(b)-m%11)//2,(pm(c)+pm(d)-m%11)//2,pa(a)+pa(b),pa(c)+pa(d),pb(a)+pb(b),zM(pb(a),pc(a),pb(b),pc(b)),pb(c)+pb(d),zM(pb(c),pc(c),pb(d),pc(d)))

@table(ni(0),nw(0))
def eAT(i: Nat, j: Nat) -> Real: return eA0(iM(0,i),iA(0,i),iB(0,i),iA(0,gS(0,iG(0,i))+j),iB(0,gS(0,iG(0,i))+j)) if gS(0,iG(0,i))+j<i+1 else 0
def eA(m: Nat, a: Nat, b: Nat, c: Nat, d: Nat) -> Real:
    i = ix(0,m,a,b)
    j = ix(0,m,c,d)
    g = gS(0,iG(0,i))
    return eAT(i,j-g) if g<=j and j<i+1 and iM(0,i)==m and iA(0,i)==a and iB(0,i)==b and iA(0,j)==c and iB(0,j)==d else eA0(m,a,b,c,d)

def eS(m: Nat, a: Nat, b: Nat, c: Nat, d: Nat) -> Real: return eA(m,a,b,c,d) if ix(0,m,c,d)<=ix(0,m,a,b) else eA(m,c,d,a,b)
def eB0(m: Nat, a: Nat, b: Nat, c: Nat, s: Nat) -> Real: return sum(cf(s,k)*eS(m,a,b,max(c,st(s)+k),min(c,st(s)+k)) for k in range(ln(st(s))))

@table(ni(0),nw(1))
def eBT(i: Nat, j: Nat) -> Real: return eB0(iM(0,i),iA(0,i),iB(0,i),iA(1,gS(1,iG(0,i))+j),iB(1,gS(1,iG(0,i))+j)) if gS(1,iG(0,i))+j<gS(1,iG(0,i)+1) else 0
def eB(m: Nat, a: Nat, b: Nat, c: Nat, d: Nat) -> Real:
    i = ix(0,m,a,b)
    j = ix(1,m,c,d)
    g = gS(1,iG(0,i))
    return eBT(i,j-g) if g<=j and j<gS(1,iG(0,i)+1) and iM(0,i)==m and iA(0,i)==a and iB(0,i)==b and iA(1,j)==c and iB(1,j)==d else eB0(m,a,b,c,d)

def eD0(m: Nat, a: Nat, b: Nat, r: Nat, s: Nat) -> Real: return sum(cf(r,k)*eB(m,a,b,st(r)+k,s) for k in range(ln(st(r))))

@table(ni(0),nw(2))
def eDT(i: Nat, j: Nat) -> Real: return eD0(iM(0,i),iA(0,i),iB(0,i),iA(2,gS(2,iG(0,i))+j),iB(2,gS(2,iG(0,i))+j)) if gS(2,iG(0,i))+j<gS(2,iG(0,i)+1) else 0
def eD(m: Nat, a: Nat, b: Nat, c: Nat, d: Nat) -> Real:
    i = ix(0,m,a,b)
    j = ix(2,m,c,d)
    g = gS(2,iG(0,i))
    return eDT(i,j-g) if g<=j and j<gS(2,iG(0,i)+1) and iM(0,i)==m and iA(0,i)==a and iB(0,i)==b and iA(2,j)==c and iB(2,j)==d else eD0(m,a,b,c,d)

def eE0(m: Nat, r: Nat, s: Nat, a: Nat, q: Nat) -> Real: return sum(cf(q,k)*eD(m,max(a,st(q)+k),min(a,st(q)+k),r,s) for k in range(ln(st(q))))

@table(ni(2),nw(1))
def eET(i: Nat, j: Nat) -> Real: return eE0(iM(2,i),iA(2,i),iB(2,i),iA(1,gS(1,iG(2,i))+j),iB(1,gS(1,iG(2,i))+j)) if gS(1,iG(2,i))+j<gS(1,iG(2,i)+1) else 0
def eE(m: Nat, a: Nat, b: Nat, c: Nat, d: Nat) -> Real:
    i = ix(2,m,a,b)
    j = ix(1,m,c,d)
    g = gS(1,iG(2,i))
    return eET(i,j-g) if g<=j and j<gS(1,iG(2,i)+1) and iM(2,i)==m and iA(2,i)==a and iB(2,i)==b and iA(1,j)==c and iB(1,j)==d else eE0(m,a,b,c,d)

def eF0(m: Nat, r: Nat, s: Nat, p: Nat, q: Nat) -> Real: return sum(cf(p,k)*eE(m,r,s,st(p)+k,q) for k in range(ln(st(p))))

@table(ni(2),nw(2))
def eFT(i: Nat, j: Nat) -> Real: return eF0(iM(2,i),iA(2,i),iB(2,i),iA(2,gS(2,iG(2,i))+j),iB(2,gS(2,iG(2,i))+j)) if gS(2,iG(2,i))+j<gS(2,iG(2,i)+1) else 0
def eF(m: Nat, a: Nat, b: Nat, c: Nat, d: Nat) -> Real:
    i = ix(2,m,a,b)
    j = ix(2,m,c,d)
    g = gS(2,iG(2,i))
    return eFT(i,j-g) if g<=j and j<gS(2,iG(2,i)+1) and iM(2,i)==m and iA(2,i)==a and iB(2,i)==b and iA(2,j)==c and iB(2,j)==d else eF0(m,a,b,c,d)

def UU(s: Nat, p: Nat, q: Nat, r: Nat, t: Nat) -> Real: return eF(11*s+dif(om(s,p),om(s,r)),max(oi(s,q),oi(s,t)),min(oi(s,q),oi(s,t)),max(oi(s,p),oi(s,r)),min(oi(s,p),oi(s,r))) if om(s,p)+om(s,q)==om(s,r)+om(s,t) else 0
def NR() -> Nat: ...
def NZ() -> Nat: ...
def NG() -> Nat: ...
def npg(x0: Nat) -> Nat: ...
def gr(x0: Nat, x1: Nat) -> Nat: ...
def gz(x0: Nat, x1: Nat) -> Nat: ...
def ga(x0: Nat) -> Real: ...
def gb(x0: Nat) -> Real: ...
def gc(x0: Nat) -> Real: ...

def zI(b: Real, c: Real, p: Real, q: Real, B: Real, C: Real, P: Real, Q: Real) -> Real:
    d = zM(b,c,B,C)-c
    e = zM(b,c,B,C)-C
    s = 1/(2*(b+B))
    return zO(b,c,B,C)*((p+q*(d**2+s))*(P+Q*(e**2+s))+q*Q*s*(4*d*e+2*s))
def zJ(b: Real, c: Real, p: Real, q: Real, B: Real, C: Real, P: Real, Q: Real) -> Real: return zO(b,c,B,C)*(p*P) if q==0 and Q==0 else zI(b,c,p,q,B,C,P,Q)
def rI(m: Nat, a: Real, p: Real, q: Real, A: Real, P: Real, Q: Real) -> Real: return factorial(m)/(2*(a+A)**(m+1))*(p*P+(m+1)/(a+A)*(p*Q+q*P+(m+2)/(a+A)*q*Q))
NT = nt(2)+1+1
assert all(0<ga(gr(m,k)) and 0<gb(gz(m,k)) for m in range(6) for k in range(npg(m))) #gpos
def rA(r: Nat, i: Nat) -> Real: return ga(r) if i<2 else ga(r)+tt(2,i-2)
def rP(m: Nat, r: Nat, i: Nat) -> Real: return 4*tau*ga(r)*(m+1)-eC() if i==0 else 1 if i==1 else -tc(2,i-2)
def rQ(r: Nat, i: Nat) -> Real: return -4*tau*ga(r)**2 if i==0 else 0
@table(NZ(),NT)
def zB(z: Nat, i: Nat) -> Real: return gb(z) if i<2 else gb(z)+tt(2,i-2)
@table(NZ(),NT,3)
def zC(z: Nat, i: Nat, A: Nat) -> Real: return gc(z) if i<2 else zM(gb(z),gc(z),tt(2,i-2),nR(A))
@table(NZ(),NT,3)
def zP(z: Nat, i: Nat, A: Nat) -> Real: return 1/3 if i==0 else 2*tau*gb(z)/3 if i==1 else nZ(A)*zW(gb(z),gc(z),tt(2,i-2),nR(A))
@table(NZ(),NT)
def zQ(z: Nat, i: Nat) -> Real: return -4*tau*gb(z)**2/3 if i==1 else 0
def zF(z: Nat, i: Nat, b: Real, c: Real) -> Real: return sum(zJ(b,c,1,0,zB(z,i),zC(z,i,A),zP(z,i,A),zQ(z,i)) for A in range(3))
def rF(m: Nat, r: Nat, i: Nat, a: Real) -> Real: return rI(m,a,1,0,rA(r,i),rP(m,r,i),rQ(r,i))
@table(NZ(),NZ(),NT)
def zG(y: Nat, z: Nat, i: Nat) -> Real: return zF(z,i,gb(y),gc(y))
@table(6,NR(),NR(),NT)
def rG(m: Nat, y: Nat, r: Nat, i: Nat) -> Real: return rF(m,r,i,ga(y))
@table(NP(),NZ(),NT)
def zH(a: Nat, z: Nat, i: Nat) -> Real: return zF(z,i,pb(a),pc(a))
@table(NP(),NR(),NT)
def rH(a: Nat, r: Nat, i: Nat) -> Real: return rF(pm(a),r,i,pa(a))
@table(6,NG(),NG())
def GA(m: Nat, k: Nat, l: Nat) -> Real: return sum(rG(m,gr(m,k),gr(m,l),i)*zG(gz(m,k),gz(m,l),i) for i in range(NT))
@table(NP(),NG())
def PA(a: Nat, l: Nat) -> Real: return sum(rH(a,gr(pm(a),l),i)*zH(a,gz(pm(a),l),i) for i in range(NT))
@table(NO(),NG())
def FA(p: Nat, l: Nat) -> Real: return sum(cf(p,k)*PA(st(p)+k,l) for k in range(ln(st(p))))

@table(NZ(),NZ(),NT,NT)
def zT(y: Nat, z: Nat, i: Nat, j: Nat) -> Real: return sum(zJ(zB(y,i),zC(y,i,A),zP(y,i,A),zQ(y,i),zB(z,j),zC(z,j,B),zP(z,j,B),zQ(z,j)) for B in range(3) for A in range(3)) if y<=z else 0
@table(6,NR(),NR(),NT,NT)
def rT(m: Nat, y: Nat, r: Nat, i: Nat, j: Nat) -> Real: return rI(m,rA(y,i),rP(m,y,i),rQ(y,i),rA(r,j),rP(m,r,j),rQ(r,j))
@table(6,NG(),NG())
def AT(m: Nat, k: Nat, l: Nat) -> Real: return sum(rT(m,gr(m,k),gr(m,l),i,j)*zT(gz(m,k),gz(m,l),i,j) for i in range(NT) for j in range(NT)) if k<npg(m) and l<npg(m) and gz(m,k)<=gz(m,l) else 0
def AA(m: Nat, k: Nat, l: Nat) -> Real: return AT(m,k,l) if gz(m,k)<=gz(m,l) else AT(m,l,k)
def ng(x0: Nat, x1: Nat) -> Nat: ...
def gco(x0: Nat, x1: Nat, x2: Nat, x3: Nat) -> Real: ...
def lW(x0: Nat, x1: Nat, x2: Nat, x3: Nat) -> Real: ...
def hh(x0: Nat, x1: Nat) -> Real: ...

@table(2,6,80,NG())
def GA1(s: Nat, m: Nat, j: Nat, k: Nat) -> Real: return sum(gco(s,m,j,l)*GA(m,k,l) for l in range(npg(m))) if j<ng(s,m) else 0
@table(2,6,80,NG())
def AA1(s: Nat, m: Nat, j: Nat, k: Nat) -> Real: return sum(gco(s,m,j,l)*AA(m,k,l) for l in range(npg(m))) if j<ng(s,m) else 0
@table(2,6,80,80)
def gA(s: Nat, m: Nat, i: Nat, j: Nat) -> Real: return sum(gco(s,m,i,k)*GA1(s,m,j,k) for k in range(npg(m)))
def fA(s: Nat, m: Nat, p: Nat, j: Nat) -> Real: return sum(gco(s,m,j,l)*FA(of(s,m)+p,l) for l in range(npg(m)))
def nl(s: Nat, m: Nat) -> Nat: return ng(s,m)+nf(s,m)
@table(2,6,140,140)
def gram(s: Nat, m: Nat, i: Nat, j: Nat) -> Real: return ((sum(gco(s,m,i,k)*AA1(s,m,j,k) for k in range(npg(m))) if j<ng(s,m) else fA(s,m,j-ng(s,m),i)) if i<ng(s,m) else fA(s,m,i-ng(s,m),j) if j<ng(s,m) else 1/(2*pi) if i==j else 0) if i<nl(s,m) and j<nl(s,m) else 0
@table(2,6,140,140)
def gramW(s: Nat, m: Nat, k: Nat, j: Nat) -> Real: return sum(gram(s,m,k,l)*lW(s,m,l,j) for l in range(nl(s,m)))
def lT(s: Nat, m: Nat, i: Nat, j: Nat) -> Real: return (gA(s,m,i,j) if j<ng(s,m) else 0) if i<ng(s,m) else real(1 if i==j else 0)
def lD(s: Nat, m: Nat, i: Nat, j: Nat) -> Real: return (gA(s,m,i,j) if j<ng(s,m) else 0) if i<ng(s,m) else 0 if j<ng(s,m) else -(2*pi*hh(of(s,m)+(i-ng(s,m)),of(s,m)+(j-ng(s,m))))
assert all(ncnt(m)<=ng(s,m) and psd(ncnt(m),lambda i,j: -gA(s,m,i,j)-(0.000001 if i==j else 0)) and psd(ng(s,m),lambda i,j: sum(gA(s,m,k,i)*gA(s,m,k,j) for k in range(ng(s,m)))-(0.000001 if i==j else 0)) and psd(nl(s,m),lambda i,j: lD(s,m,i,j)+(eC()-eQ())*sum(lW(s,m,k,i)*(2*lT(s,m,k,j)-gramW(s,m,k,j)) for k in range(nl(s,m)))) for s in range(2) for m in range(6)) #leh
def bar(x0: Nat, x1: Nat) -> Nat: ...
def gi(x0: Nat, x1: Nat, x2: Nat) -> Nat: ...
def NY() -> Nat: ...
def RK() -> Nat: ...
def nb(x0: Nat, x1: Nat) -> Nat: ...
def bp(x0: Nat, x1: Nat, x2: Nat) -> Nat: ...
def bq(x0: Nat, x1: Nat, x2: Nat) -> Nat: ...
def ro(x0: Nat, x1: Nat) -> Nat: ...
def rws(x0: Nat) -> Nat: ...
def rwL(x0: Nat) -> Nat: ...
def rwi(x0: Nat) -> Nat: ...
def NRow() -> Nat: ...
def NB() -> Nat: ...
def NK() -> Nat: ...
def brk(x0: Nat, x1: Nat, x2: Nat) -> Nat: ...
def Bhi(x0: Nat, x1: Nat, x2: Nat) -> Real: ...
def Blo(x0: Nat, x1: Nat, x2: Nat) -> Real: ...
def YF(x0: Nat, x1: Nat, x2: Nat, x3: Nat) -> Real: ...
def Yb(x0: Nat, x1: Nat) -> Real: ...
def Zd(x0: Nat, x1: Nat) -> Real: ...
def IF(x0: Nat, x1: Nat, x2: Nat) -> Real: ...
def tT(x0: Nat) -> Real: ...

@table(2,NRow(),NK())
def BB(c: Nat, r: Nat, k: Nat) -> Real: return (256*Bhi(c,r,k)+Blo(c,r,k))/32768
@table(2,2,NY(),NY())
def YT(s: Nat, c: Nat, g: Nat, h: Nat) -> Real: return sum(YF(s,c,g,k)*YF(s,c,h,k) for k in range(RK()))
def YY(s: Nat, c: Nat, p: Nat, r: Nat, q: Nat, t: Nat) -> Real: return YT(s,c,gi(s,p,r),gi(s,q,t))+YT(s,c,gi(s,bar(s,p),bar(s,r)),gi(s,bar(s,q),bar(s,t))) if om(s,p)+om(s,t)==om(s,r)+om(s,q) else 0
def YL(s: Nat, p: Nat, r: Nat) -> Real: return sum(Yb(s,k)*YF(s,0,gi(s,p,r),k) for k in range(RK()))+sum(Yb(s,k)*YF(s,0,gi(s,bar(s,p),bar(s,r)),k) for k in range(RK())) if om(s,p)==om(s,r) else 0
def Zm(s: Nat, p: Nat, r: Nat) -> Real: return Zd(oi(s,p),oi(s,r)) if om(s,p)==om(s,r) else 0
def X0(s: Nat, p: Nat, q: Nat, r: Nat, t: Nat) -> Real: return YY(s,0,r,p,q,t)-YY(s,1,r,p,q,t)-2*YY(s,1,t,p,q,r)+((tT(s) if p==r else 0)-Zm(s,p,r) if q==t else 0)
def X1(s: Nat, p: Nat, q: Nat, r: Nat, t: Nat) -> Real: return X0(s,p,q,r,t)+X0(s,q,p,t,r)+X0(s,r,t,p,q)+X0(s,t,r,q,p)
def hm(s: Nat, p: Nat, r: Nat) -> Real: return hh(oi(s,p),oi(s,r)) if om(s,p)==om(s,r) else 0
assert all(psd(MM(s),lambda p,r: Zm(s,p,r)) and psd(MM(s),lambda p,r: hm(s,p,r)/2-(2*YL(s,p,r)+sum(YY(s,0,q,p,q,r) for q in range(MM(s)))+3*sum(YY(s,1,q,p,q,r) for q in range(MM(s)))+7*Zm(s,p,r)-(14*tT(s) if p==r else 0)-sum(IF(s,k,p)*IF(s,k,r) for k in range(6)))) for s in range(2)) #one
assert all(0<=tT(s) for s in range(2)) #tT
def low(s: Nat) -> Real: return 8*eQ()-28*cS()-2*(2*sum(Yb(s,k)**2 for k in range(RK()))+56*tT(s)+2*sum(IF(s,k,p)**2 for k in range(6) for p in range(MM(s))))
assert all(bar(s,p)<MM(s) and bar(s,bar(s,p))==p and oi(s,bar(s,p))==oi(s,p) and om(s,bar(s,p))+om(s,p)==10 for s in range(2) for p in range(MM(s))) #bar
def bw(s: Nat, L: Nat, i: Nat) -> Real: return 1/2 if bp(s,L,i)==bq(s,L,i) else 1
def fl(s: Nat, L: Nat, p: Nat) -> Nat: return bar(s,p) if L<10 else p
assert all(bp(s,L,i)<MM(s) and bq(s,L,i)<MM(s) and om(s,bp(s,L,i))+om(s,bq(s,L,i))==L+10 and rws(ro(s,L)+i)==s and rwL(ro(s,L)+i)==L and rwi(ro(s,L)+i)==i for s in range(2) for L in range(11) for i in range(nb(s,L))) #blk
def hit(s: Nat, p: Nat, q: Nat) -> Real: return sum((bw(s,dif(L,10),i) if fl(s,L,bp(s,dif(L,10),i))==p and fl(s,L,bq(s,dif(L,10),i))==q else 0) for L in range(21) for i in range(nb(s,dif(L,10))))
assert all(hit(s,p,q)+hit(s,q,p)==1 for s in range(2) for p in range(MM(s)) for q in range(MM(s))) #hit
def Ub(c: Nat, s: Nat, L: Nat, i: Nat, j: Nat) -> Real: return UU(s,bp(s,L,i),bq(s,L,i),bp(s,L,j),bq(s,L,j))+(-1)**c*UU(s,bp(s,L,i),bq(s,L,i),bq(s,L,j),bp(s,L,j))
def Xb(c: Nat, s: Nat, L: Nat, i: Nat, j: Nat) -> Real: return bw(s,L,i)*bw(s,L,j)*(X1(s,bp(s,L,i),bq(s,L,i),bp(s,L,j),bq(s,L,j))+(-1)**c*X1(s,bp(s,L,i),bq(s,L,i),bq(s,L,j),bp(s,L,j)))
@table(2,NRow(),NB())
def UT(c: Nat, r: Nat, j: Nat) -> Real: return Ub(c,rws(r),rwL(r),rwi(r),j) if j<nb(rws(r),rwL(r)) else 0
@table(2,NK(),NRow())
def BT(c: Nat, k: Nat, r: Nat) -> Real: return BB(c,r,k)
def udot(c: Nat, r: Nat, k: Nat, o: Nat, n: Nat) -> Real: return sum(UT(c,r,j)*BT(c,k,o+j) for j in range(n))
@table(2,NRow(),NK())
def UB(c: Nat, r: Nat, k: Nat) -> Real: return udot(c,r,k,ro(rws(r),rwL(r)),nb(rws(r),rwL(r))) if k<brk(c,rws(r),rwL(r)) else 0
def bdot(c: Nat, a: Nat, b: Nat, n: Nat) -> Real: return sum(BB(c,a,k)*BB(c,b,k) for k in range(n))
def Db(c: Nat, s: Nat, L: Nat, i: Nat, j: Nat) -> Real: return bdot(c,ro(s,L)+i,ro(s,L)+j,brk(c,s,L))-Xb(c,s,L,i,j)
assert all(psd(nb(s,L+6*h),lambda i,j: 2*Db(c,s,L+6*h,i,j) if j<i else Db(c,s,L+6*h,i,j) if i==j else 0) and psd(brk(c,s,L+6*h),lambda k,l: real(1 if k==l else 0)-sum(BT(c,k,ro(s,L+6*h)+i)*UB(c,ro(s,L+6*h)+i,l) for i in range(nb(s,L+6*h)))) for s in range(2) for c in range(2) for h in range(2) for L in range(6)) #D

def cmm(n: Nat, A: Real) -> Real: return pi*factorial(n)/A**(n+1)
def kd(u: Nat, v: Nat, a: Real, b: Real) -> Real: return real(u)**2*cmm(u-1+v,a+b)-u*(a+b)*cmm(u+v,a+b)+a*b*cmm(u+v+1,a+b)
def kin(a: Nat, b: Nat) -> Real: return zO(pb(a),pc(a),pb(b),pc(b))*(2*(kd(pm(a),0,pa(a),pa(b))+kd(0,pm(a),pa(a),pa(b)))+cmm(pm(a),pa(a)+pa(b))*(4*pb(a)*pb(b)*((zM(pb(a),pc(a),pb(b),pc(b))-pc(a))*(zM(pb(a),pc(a),pb(b),pc(b))-pc(b))+1/(2*(pb(a)+pb(b))))))
@table(NP(),NP())
def hp(a: Nat, b: Nat) -> Real: return (1/2+14*eta())*kin(a,b)-sum(nZ(A)*sum(tc(3,i)*ovp(a,b,tt(3,i),nR(A)) for i in range(nt(3))) for A in range(3))
@table(MM(2),MM(2))
def h1(p: Nat, q: Nat) -> Real: return sum(cf(oi(2,p),k)*cf(oi(2,q),l)*hp(st(oi(2,p))+k,st(oi(2,q))+l) for k in range(ln(st(oi(2,p)))) for l in range(ln(st(oi(2,q))))) if om(2,p)==om(2,q) else 0
def ND() -> Nat: ...
def dt(x0: Nat, x1: Nat) -> Nat: ...
def dc(x0: Nat) -> Real: ...
def EU() -> Real: ...

@table(24,4)
def perm(k: Nat, l: Nat) -> Nat: return ((281452064624640 if l==0 else 181485201657765 if l==1 else 79803940923870 if l==2 else 20208746215035)//4**k)%4
@table(24)
def par(k: Nat) -> Nat: return (6710886//2**k)%2
def dp(e: Nat, a: Nat, b: Nat, l: Nat) -> Nat: return dt(e,perm(a,l) if l<4 else 4+perm(b,l-4))
def mis(p: Nat, q: Nat) -> Nat: return 0 if p==q else 1
def mel(d: Nat, e: Nat, a: Nat, b: Nat) -> Real:
    n = sum(mis(dt(d,l),dp(e,a,b,l)) for l in range(8))
    return 0 if 2<n else (-1)**(par(a)+par(b))*(sum((h1(dt(d,i),dp(e,a,b,i)) if n==mis(dt(d,i),dp(e,a,b,i)) else 0) for i in range(8))+sum((UU(2,dt(d,i),dt(d,j),dp(e,a,b,i),dp(e,a,b,j)) if j!=i and n==mis(dt(d,i),dp(e,a,b,i))+mis(dt(d,j),dp(e,a,b,j)) else 0) for i in range(8) for j in range(8))/2-(EU() if n==0 else 0))
assert all(dt(d,l)<MM(2) for d in range(ND()) for l in range(8)) #det
assert show(sum(dc(d)*dc(e)*sum(mel(d,e,a,b) for a in range(24) for b in range(24)) for d in range(ND()) for e in range(ND())))<0 #ci

assert 0<MM(0) and 0<MM(1) and 0<lam(0) and lam(1)<0 and 9.06896<show(8+(low(0)-EU())/lam(0)) and show(8+(low(1)-EU())/lam(1))<11.44768 #fin
```

The certificate's arrays, by value or by size: nt = [40, 40, 35, 29]; tt: 5 × 64; thi: 5 × 64; tlo: 4 × 64; eC = -2.177; eQ = -2.42; cS = 0.005; eta = 4e-07; kn: 4 × 1108; nk = [347500, 347500, 553000, 551000]; lam = [1.05, -1.05]; nr = [76, 54, 43, 39, 36, 30]; nz = [264, 186, 149, 136, 125, 107]; xr: 6 × 78; xz: 6 × 266; xs: 6 × 77; ll: 6 × 20405 × 78; lneg: 6 × 20405; ncnt = [18, 12, 7, 4, 1, 0]; NR = 39; NZ = 131; NG = 540; npg = [540, 260, 150, 60, 100, 1]; gr: 6 × 540; gz: 6 × 540; ga: 39; gb: 131; gc: 131; ng = [[63, 37, 15, 6, 1, 0], [63, 37, 15, 6, 1, 0]]; gco: 2 × 6 × 80 × 540; lW: 2 × 6 × 140 × 140; hh: 160 × 160; NP = 243; NO = 233; pm: 243; st: 233; ln: 999; nf = [[45, 25, 8, 2, 0, 0], [45, 25, 8, 2, 0, 0], [51, 16, 6, 0, 0, 0]]; of = [[0, 45, 70, 78, 0, 0], [80, 125, 150, 158, 0, 0], [160, 211, 227, 0, 0, 0]]; pa: 243; pb: 243; pc: 243; c0: 233 × 80; om: 3 × 115; oi: 3 × 115; ni = [11746, 22073, 10694]; nw = [1530, 2893, 1483]; iM: 3 × 22073; iG: 3 × 22073; iA: 3 × 22073; iB: 3 × 22073; gS: 3 × 34; ix: 3 × 33 × 243 × 243; ND = 1300; dt: 1300 × 8; dc: 1300; EU = -85.73797684119445; bar: 2 × 115; gi: 2 × 115 × 115; YF: 2 × 2 × 3708 × 20; Yb: 2 × 20; IF: 2 × 6 × 115; bp: 2 × 12 × 1728; bq: 2 × 12 × 1728; nb = [[1728, 1341, 735, 290, 86, 16, 3, 0, 0, 0, 0, 0], [1728, 1341, 735, 290, 86, 16, 3, 0, 0, 0, 0, 0]]; tT = [0.1835776357381133, 0.14433856001097867]; Zd: 160 × 160; ro: 2 × 12; rws: 8398; rwL: 8398; rwi: 8398; brk: 2 × 2 × 12; Bhi: 2 × 8398 × 150; Blo: 2 × 8398 × 150; NK = 150; NB = 1728; NRow = 8398; NY = 3708; RK = 20.

The calls to `show` printed:

```text
[-3.100000018227353130132303e-5 +/- 3.83e-28]
[9.069450190831702541577266 +/- 2.87e-25]
[11.42753291644693476541416 +/- 4.01e-24]
```

## Proof

Comments that start with `-->` or `/->` are Lean's own output: what is new in the first goal and its hypotheses before the next tactic, apart from very long entries. In them, … is a subterm that hasn't changed since that goal or hypothesis was last shown.

```lean
-- Left out here: 25 repetitive declarations (cst, tpos, ker, …, fin).
noncomputable section
open Finset
section
variable {ι : Type} [Fintype ι] [DecidableEq ι]
structure RDM (γ : ι → ι → ℝ) (Γ : ι → ι → ι → ι → ℝ) : Prop where
  s1 : ∀ p q, γ p q = γ q p
  s2 : ∀ p q r s, Γ p q r s = Γ r s p q
  sw : ∀ p q r s, Γ p q r s = Γ q p s r
  pos : ∀ z : ι → ℝ, 0 ≤ ∑ p, ∑ r, z p * γ p r * z r
  G0 : ∀ (A : ι → ι → ℝ) (b : ℝ), 0 ≤ b^2 + 2*b* ∑ p, ∑ r, A p r * γ p r + ∑ p, ∑ r, ∑ s, A p r * A p s * γ r s
    + ∑ p, ∑ r, ∑ q, ∑ s, A p r * A q s * Γ r q p s
  G1 : ∀ (A : ι → ι → ℝ), 0 ≤ 3 * ∑ p, ∑ r, ∑ s, A p r * A p s * γ r s
    - ∑ p, ∑ r, ∑ q, ∑ s, A p r * A q s * Γ r q p s - 2 * ∑ p, ∑ r, ∑ q, ∑ s, A p r * A q s * Γ r q s p
  C : ∀ z : ι → ℝ, ∑ p, ∑ r, z p * (∑ q, Γ p q r q) * z r ≤ 7 * ∑ p, ∑ r, z p * γ p r * z r
  T : 0 ≤ 56 - 14 * ∑ p, γ p p + ∑ p, ∑ q, Γ p q p q

def S1 (F : Fin 8 → ℝ) := ∑ i, F i
def S2 (F : Fin 8 → Fin 8 → ℝ) := ∑ i, ∑ j ∈ univ.erase i, F i j
lemma S1_sum (F : ι → Fin 8 → ℝ) : ∑ p, S1 (F p) = S1 fun i => ∑ p, F p i := sum_comm
lemma S1_mul (c : ℝ) (F) : c * S1 F = S1 fun i => c * F i := mul_sum ..
lemma S1_mul' (c : ℝ) (F) : S1 F * c = S1 fun i => F i * c := sum_mul ..
lemma S2_sum (F : ι → Fin 8 → Fin 8 → ℝ) : ∑ p, S2 (F p) = S2 fun i j => ∑ p, F p i j :=
  sum_comm.trans (sum_congr rfl fun _ _ => sum_comm)
lemma S2_mul (c : ℝ) (F) : c * S2 F = S2 fun i j => c * F i j := by simp only [S2, mul_sum]
lemma S2_mul' (c : ℝ) (F) : S2 F * c = S2 fun i j => F i j * c := by simp only [S2, sum_mul]
lemma S2_le {F G : Fin 8 → Fin 8 → ℝ} (h : ∀ i j, i ≠ j → F i j ≤ G i j) : S2 F ≤ S2 G :=
  sum_le_sum fun i _ => sum_le_sum fun j hj => h i j (ne_of_mem_erase hj).symm
lemma S2_eq {F G : Fin 8 → Fin 8 → ℝ} (h : ∀ i j, i ≠ j → F i j = G i j) : S2 F = S2 G :=
  sum_congr rfl fun i _ => sum_congr rfl fun j hj => h i j (ne_of_mem_erase hj).symm
lemma S2_ex (F) : S2 F = ∑ i, (∑ j, F i j - F i i) := by simp [S2]

variable {V : Type} [AddCommGroup V] [Module ℝ V]
structure Sys (ι V : Type) [DecidableEq ι] [AddCommGroup V] [Module ℝ V] where
  B : V →ₗ[ℝ] V →ₗ[ℝ] ℝ
  E : Fin 8 → ι → ι → V →ₗ[ℝ] V
  P : Fin 8 → Fin 8 → V →ₗ[ℝ] V
  o : ι
  sy : ∀ a b, B a b = B b a
  ps : ∀ a, 0 ≤ B a a
  adj : ∀ i p q a b, B (E i p q a) b = B a (E i q p b)
  mul : ∀ i p q r s a, E i p q (E i r s a) = if q = r then E i p s a else 0
  com : ∀ i j, i ≠ j → ∀ p q r s a, E i p q (E j r s a) = E j r s (E i p q a)
  PE : ∀ i j k p q a, P i j (E k p q a) = E (Equiv.swap i j k) p q (P i j a)
  Pa : ∀ i j a b, B (P i j a) b = B a (P i j b)
  PP : ∀ i j k, i ≠ j → i ≠ k → j ≠ k → ∀ a, P i j (P i k a) = P i k (P j k a)
  P2 : ∀ i j a, P i j (P i j a) = a
  Pv : ∀ i j, i ≠ j → ∀ p q a, P i j (E i o p (E j o q a)) = E i o p (E j o q a)
namespace Sys
variable (S : Sys ι V) (ψ : V)
def v (i j p q) := S.E i S.o p (S.E j S.o q ψ)
def g1 (p q) := S1 fun i => S.B (S.E i S.o p ψ) (S.E i S.o q ψ)
def g2 (p q r s) := S2 fun i j => S.B (S.v ψ i j p q) (S.v ψ i j r s)
lemma same (i p r q s a b) : S.B (S.E i p r a) (S.E i q s b) = if p = q then S.B a (S.E i r s b) else 0 := by
  rw [S.adj, S.mul]; /-> ⊢ (S.B a) (if p = q then (S.E i r s) b else 0) = if p = q then (S.B a) ((S.E i r s) b) else 0 -/ split_ifs <;> simp
lemma two {i j} (h : i ≠ j) (p r q s a b) : S.B (S.v a i j r q) (S.v b i j p s) = S.B (S.E i p r a) (S.E j q s b) := by
  rw [v, v, same, if_pos rfl, S.com i j h, same, if_pos rfl, S.adj, S.com i j h]
lemma Bs {κ} (s : Finset κ) (f : κ → V) (b) : S.B (∑ k ∈ s, f k) b = ∑ k ∈ s, S.B (f k) b := by simp
lemma quad (z : ι → ℝ) (a : ι → V) : ∑ p, ∑ r, z p * S.B (a p) (a r) * z r = S.B (∑ p, z p • a p) (∑ p, z p • a p) := by
  rw [Bs]; /-> ⊢ ∑ p, ∑ r, z p * (S.B (a p)) (a r) * z r = ∑ k, (S.B (z k • a k)) (∑ p, z p • a p) -/ simp [mul_comm]
lemma bessel (i a) : ∑ q, S.B (S.E i S.o q a) (S.E i S.o q a) = S.B a a - S.B (a - ∑ q, S.E i q q a) (a - ∑ q, S.E i q q a) := by
  simp [same]; /-> ⊢ ∑ x, (S.B a) ((S.E i x x) a) = ∑ x, (S.B ((S.E i x x) a)) a -/ simp [S.adj]
lemma bes (i a) : ∑ q, S.B (S.E i S.o q a) (S.E i S.o q a) ≤ S.B a a := by
  rw [bessel]; /-> ⊢ (S.B a) a - (S.B (a - ∑ q, (S.E i q q) a)) (a - ∑ q, (S.E i q q) a) ≤ (S.B a) a -/ exact sub_le_self _ (S.ps _)
lemma flip (i) (J : Finset (Fin 8)) (hi : i ∉ J) (a) (h : ∀ j ∈ J, ∀ k ∈ J, j ≠ k → S.P j k a = -a) :
    ∑ j ∈ J, S.B a (S.P i j a) ≤ S.B a a := by
  have h1 : ∀ k ∈ J, ∀ j ∈ J, S.B (S.P i j a) (S.P i k a) = (if j = k then S.B a a + S.B a (S.P i k a) else 0) - S.B a (S.P i k a) := by
    intro k hk j hj
    --> k : Fin 8;  hk : k ∈ J;  j : Fin 8;  hj : j ∈ J
    split_ifs with e
    --> e : j = k
    --> ⊢ (S.B ((S.P i j) a)) ((S.P i k) a) = (S.B a) a + (S.B a) ((S.P i k) a) - (S.B a) ((S.P i k) a)
    · rw [e, S.Pa, S.P2]; /-> ⊢ (S.B a) a = (S.B a) a + (S.B a) ((S.P i k) a) - (S.B a) ((S.P i k) a) -/ ring
    --> e : ¬j = k  ⊢ (S.B ((S.P i j) a)) ((S.P i k) a) = 0 - (S.B a) ((S.P i k) a)
    · rw [S.Pa, S.PP i j k (by grind) (by grind) e, h j hj k hk e]; /-> ⊢ (S.B a) ((S.P i k) (-a)) = 0 - (S.B a) ((S.P i k) a) -/ simp
  have h2 := S.ps (a - ∑ j ∈ J, S.P i j a)
  --> h2 : 0 ≤ (S.B (a - ∑ j ∈ J, (S.P i j) a)) (a - ∑ j ∈ J, (S.P i j) a)
  simp only [map_sub, map_sum, LinearMap.sub_apply, LinearMap.sum_apply, sum_sub_distrib] at h2
  --> h2 : 0 ≤ (S.B a) a - ∑ d ∈ J, (S.B ((S.P i d) a)) a - (∑ x ∈ J, (S.B a) ((S.P i x) a) - ∑ x ∈ J, ∑ d ∈ J, (S.B ((S.P i d) a)) ((S.P i x) a))
  rw [sum_congr rfl fun k hk => sum_congr rfl (h1 k hk)] at h2
  --> h2 : 0 ≤ … - (∑ x ∈ J, (S.B a) ((S.P i x) a) - ∑ k ∈ J, ∑ x ∈ J, ((if x = k then (S.B a) a + (S.B a) ((S.P i k) a) else 0) - (S.B a) ((S.P i k) a)))
  simp [S.Pa, sum_add_distrib, ← mul_sum] at h2
  --> h2 : ∑ x ∈ J, (S.B a) ((S.P i x) a) ≤ (S.B a) a - ∑ x ∈ J, (S.B a) ((S.P i x) a) + (↑(#J) * (S.B a) a + ∑ x ∈ J, (S.B a) ((S.P i x) a) - ↑(#J) * ∑ x ∈ J, (S.B a) ((S.P i x) a))
  have : (0:ℝ) ≤ J.card := by positivity
  nlinarith
theorem rdm (hn : S.B ψ ψ = 1) (hp : ∀ i j : Fin 8, i ≠ j → (i.val < 4 ↔ j.val < 4) → S.P i j ψ = -ψ) : RDM (S.g1 ψ) (S.g2 ψ) := by
  obtain ⟨a, ha⟩ : ∃ a : (ι → ι → ℝ) → Fin 8 → V, ∀ A i, a A i = ∑ p, ∑ r, A p r • S.E i p r ψ := ⟨_, fun _ _ => rfl⟩
  have ex : ∀ A i j (L : V →ₗ[ℝ] V), S.B (a A i) (L (a A j)) = ∑ p, ∑ r, ∑ q, ∑ s, A p r * A q s * S.B (S.E i p r ψ) (L (S.E j q s ψ)) := by
    intro A i j L; rw [ha A i]; simp only [Bs]; /-> A : ι → ι → ℝ;  i j : Fin 8;  L : V →ₗ[ℝ] V  ⊢ ∑ x, ∑ k, (S.B (A x k • (S.E i x k) ψ)) (L (a A j)) = … -/ simp [ha, mul_assoc, mul_left_comm]
  have ex' := fun A i j => ex A i j LinearMap.id
  --> ex' : ∀ (A : ι → ι → ℝ) (i j : Fin 8), (S.B (a A i)) (LinearMap.id (a A j)) = ∑ p, ∑ r, ∑ q, ∑ s, A p r * A q s * (S.B ((S.E i p r) ψ)) (LinearMap.id ((S.E j q s) ψ))
  simp only [LinearMap.id_apply] at ex'
  --> ex' : ∀ (A : ι → ι → ℝ) (i j : Fin 8), (S.B (a A i)) (a A j) = ∑ x, ∑ x_1, ∑ x_2, ∑ x_3, A x x_1 * A x_2 x_3 * (S.B ((S.E i x x_1) ψ)) ((S.E j x_2 x_3) ψ)
  have e0 : ∀ A : ι → ι → ℝ, ∑ p, ∑ r, A p r * S.g1 ψ p r = S1 fun i => S.B ψ (a A i) := by
    intro A; /-> A : ι → ι → ℝ -/ simp [g1, S1_mul, S1_sum, same, ha]
  have e1 : ∀ A : ι → ι → ℝ, ∑ p, ∑ r, ∑ s, A p r * A p s * S.g1 ψ r s = S1 fun i => S.B (a A i) (a A i) := by
    intro A; simp [g1, S1_mul, S1_sum, same, ex']
  have e2 : ∀ A : ι → ι → ℝ, ∑ p, ∑ r, ∑ q, ∑ s, A p r * A q s * S.g2 ψ r q p s = S2 fun i j => S.B (a A i) (a A j) := by
    intro A; simp only [g2, S2_mul, S2_sum, ex']; /-> A : ι → ι → ℝ  ⊢ (S2 fun i j => ∑ p, ∑ p_1, ∑ p_2, ∑ p_3, A p p_1 * A p_2 p_3 * (S.B (S.v ψ i j p_1 p_2)) (S.v ψ i j p p_3)) = S2 fun i j => ∑ x, ∑ x_1, ∑ x_2, ∑ x_3, A x x_1 * A x_2 x_3 * (S.B ((S.E i x x_1) ψ)) ((S.E j x_2 x_3) ψ) -/ exact S2_eq fun i j h => by simp only [S.two h]
  have e3 : ∀ A : ι → ι → ℝ, ∑ p, ∑ r, ∑ q, ∑ s, A p r * A q s * S.g2 ψ r q s p = S2 fun i j => S.B (a A i) (S.P i j (a A i)) := by
    intro A; simp only [g2, S2_mul, S2_sum, ex]; refine S2_eq fun i j h => ?_
    --> A : ι → ι → ℝ;  i j : Fin 8;  h : i ≠ j
    --> ⊢ ∑ p, ∑ p_1, ∑ p_2, ∑ p_3, A p p_1 * A p_2 p_3 * (S.B (S.v ψ i j p_1 p_2)) (S.v ψ i j p_3 p) = ∑ p, ∑ r, ∑ q, ∑ s, A p r * A q s * (S.B ((S.E i p r) ψ)) ((S.P i j) ((S.E i q s) ψ))
    have : ∀ p r q s, S.B (S.v ψ i j r q) (S.v ψ i j s p) = S.B (S.E i p r ψ) (S.P i j (S.E i q s ψ)) := by
      intro p r q s
      --> p r q s : ι
      rw [S.PE, Equiv.swap_apply_left, ← S.two h]; congr 1
      --> ⊢ S.v ψ i j s p = S.v ((S.P i j) ψ) i j p s
      rw [v, ← S.Pv i j h]; /-> ⊢ (S.P i j) ((S.E i S.o s) ((S.E j S.o p) ψ)) = S.v ((S.P i j) ψ) i j p s -/ simp [S.PE, v, S.com i j h]
    simp only [this]
  constructor
  --> ⊢ ∀ (p q : ι), S.g1 ψ p q = S.g1 ψ q p
  · intro p q; unfold g1; congr 1; ext; /-> p q : ι;  x✝ : Fin 8  ⊢ (S.B ((S.E x✝ S.o p) ψ)) ((S.E x✝ S.o q) ψ) = (S.B ((S.E x✝ S.o q) ψ)) ((S.E x✝ S.o p) ψ) -/ apply S.sy
  --> ⊢ ∀ (p q r s : ι), S.g2 ψ p q r s = S.g2 ψ r s p q
  · intro p q r s; /-> p q r s : ι -/ exact S2_eq fun _ _ _ => S.sy ..
  --> ⊢ ∀ (p q r s : ι), S.g2 ψ p q r s = S.g2 ψ q p s r
  · intro p q r s
    --> p q r s : ι
    have : S.g2 ψ p q r s = S2 fun j i => S.B (S.v ψ i j q p) (S.v ψ i j s r) := S2_eq fun i j h => by simp only [v, S.com i j h]
    rw [this]; simp only [g2, S2_ex, sum_sub_distrib]; /-> ⊢ ∑ x, ∑ j, (S.B (S.v ψ j x q p)) (S.v ψ j x s r) - ∑ x, (S.B (S.v ψ x x q p)) (S.v ψ x x s r) = ∑ x, ∑ j, (S.B (S.v ψ x j q p)) (S.v ψ x j s r) - ∑ x, (S.B (S.v ψ x x q p)) (S.v ψ x x s r) -/ rw [sum_comm]
  --> ⊢ ∀ (z : ι → ℝ), 0 ≤ ∑ p, ∑ r, z p * S.g1 ψ p r * z r
  · intro z; simp only [g1, S1_mul, S1_mul', S1_sum, quad]; /-> z : ι → ℝ  ⊢ 0 ≤ S1 fun i => (S.B (∑ p, z p • (S.E i S.o p) ψ)) (∑ p, z p • (S.E i S.o p) ψ) -/ exact sum_nonneg fun _ _ => S.ps _
  --> ⊢ ∀ (A : ι → ι → ℝ) (b : ℝ), 0 ≤ b ^ 2 + 2 * b * ∑ p, ∑ r, A p r * S.g1 ψ p r + ∑ p, ∑ r, ∑ s, A p r * A p s * S.g1 ψ r s + ∑ p, ∑ r, ∑ q, ∑ s, A p r * A q s * S.g2 ψ r q p s
  · intro A b; rw [e0, e1, e2]
    --> A : ι → ι → ℝ;  b : ℝ
    --> ⊢ 0 ≤ ((b ^ 2 + 2 * b * S1 fun i => (S.B ψ) (a A i)) + S1 fun i => (S.B (a A i)) (a A i)) + S2 fun i j => (S.B (a A i)) (a A j)
    have := S.ps (b • ψ + ∑ i, a A i)
    --> this : 0 ≤ (S.B (b • ψ + ∑ i, a A i)) (b • ψ + ∑ i, a A i)
    simp only [S1, S2_ex, Fin.sum_univ_eight, map_add, map_smul, LinearMap.add_apply, LinearMap.smul_apply, smul_eq_mul, hn, S.sy (a _ _) ψ] at this ⊢
    linarith
  --> ⊢ ∀ (A : ι → ι → ℝ), 0 ≤ 3 * ∑ p, ∑ r, ∑ s, A p r * A p s * S.g1 ψ r s - ∑ p, ∑ r, ∑ q, ∑ s, A p r * A q s * S.g2 ψ r q p s - 2 * ∑ p, ∑ r, ∑ q, ∑ s, A p r * A q s * S.g2 ψ r q s p
  · intro A; rw [e1, e2, e3]
    --> A : ι → ι → ℝ
    --> ⊢ 0 ≤ ((3 * S1 fun i => (S.B (a A i)) (a A i)) - S2 fun i j => (S.B (a A i)) (a A j)) - 2 * S2 fun i j => (S.B (a A i)) ((S.P i j) (a A i))
    have f : ∀ i : Fin 8, ∑ j ∈ univ.filter (fun j : Fin 8 => ¬ (i.val < 4 ↔ j.val < 4)), S.B (a A i) (S.P i j (a A i)) ≤ S.B (a A i) (a A i) := by
      intro i; apply S.flip _ _ (by simp)
      --> i : Fin 8
      --> ⊢ ∀ j ∈ {j | ¬(↑i < 4 ↔ ↑j < 4)}, ∀ k ∈ {j | ¬(↑i < 4 ↔ ↑j < 4)}, j ≠ k → (S.P j k) (a A i) = -a A i
      intro j hj k hk h
      --> j : Fin 8;  hj : j ∈ {j | ¬(↑i < 4 ↔ ↑j < 4)};  k : Fin 8;  hk : k ∈ {j | ¬(↑i < 4 ↔ ↑j < 4)}
      --> h : j ≠ k
      simp only [mem_filter] at hj hk
      --> hj : j ∈ univ ∧ ¬(↑i < 4 ↔ ↑j < 4);  hk : k ∈ univ ∧ ¬(↑i < 4 ↔ ↑k < 4)
      have : Equiv.swap j k i = i := Equiv.swap_apply_of_ne_of_ne (by grind) (by grind)
      simp [ha, S.PE, this, hp j k h (by grind)]
    have g : (S2 fun i j => S.B (a A i) (S.P i j (a A i))) = S2 fun i j => if (i.val < 4 ↔ j.val < 4) then - S.B (a A i) (a A j) else S.B (a A i) (S.P i j (a A i)) := by
      refine S2_eq fun i j h => ?_
      --> i j : Fin 8;  h : i ≠ j  ⊢ (S.B (a A i)) ((S.P i j) (a A i)) = …
      split_ifs with e
      --> e : ↑i < 4 ↔ ↑j < 4  ⊢ (S.B (a A i)) ((S.P i j) (a A i)) = -(S.B (a A i)) (a A j)
      · rw [← map_neg]; congr 1; /-> ⊢ (S.P i j) (a A i) = -a A j -/ simp [ha, S.PE, hp i j h e]
      --> e : ¬(↑i < 4 ↔ ↑j < 4)  ⊢ (S.B (a A i)) ((S.P i j) (a A i)) = (S.B (a A i)) ((S.P i j) (a A i))
      · rfl
    have f := sum_le_sum (s := univ) fun i _ => f i
    --> f : ∑ i, ∑ j with ¬(↑i < 4 ↔ ↑j < 4), (S.B (a A i)) ((S.P i j) (a A i)) ≤ ∑ i, (S.B (a A i)) (a A i)
    have := S.ps (a A 0 + a A 1 + a A 2 + a A 3 - a A 4 - a A 5 - a A 6 - a A 7)
    --> this : 0 ≤ (S.B (a A 0 + a A 1 + a A 2 + a A 3 - a A 4 - a A 5 - a A 6 - a A 7)) (a A 0 + a A 1 + a A 2 + a A 3 - a A 4 - a A 5 - a A 6 - a A 7)
    rw [g]
    --> ⊢ 0 ≤ … - 2 * S2 fun i j => if ↑i < 4 ↔ ↑j < 4 then -(S.B (a A i)) (a A j) else (S.B (a A i)) ((S.P i j) (a A i))
    simp +decide only [S1, S2_ex, sum_filter, Fin.sum_univ_eight, map_add, map_sub, LinearMap.add_apply, LinearMap.sub_apply, if_true, if_false] at this f ⊢
    linarith
  --> ⊢ ∀ (z : ι → ℝ), ∑ p, ∑ r, (z p * ∑ q, S.g2 ψ p q r q) * z r ≤ 7 * ∑ p, ∑ r, z p * S.g1 ψ p r * z r
  · intro z
    --> z : ι → ℝ
    simp only [g1, g2, S2_mul, S2_mul', S2_sum, S1_mul (z _), S1_mul' (z _), S1_sum, quad]
    --> ⊢ (S2 fun i j => ∑ p, ∑ p_1, (z p * ∑ p_2, (S.B (S.v ψ i j p p_2)) (S.v ψ i j p_1 p_2)) * z p_1) ≤ 7 * S1 fun i => (S.B (∑ p, z p • (S.E i S.o p) ψ)) (∑ p, z p • (S.E i S.o p) ψ)
    refine (S2_le (G := fun i j => S.B (∑ p, z p • S.E i S.o p ψ) (∑ p, z p • S.E i S.o p ψ)) fun i j h => ?_).trans ?_
    --> i j : Fin 8;  h : i ≠ j
    --> ⊢ ∑ p, ∑ p_1, (z p * ∑ p_2, (S.B (S.v ψ i j p p_2)) (S.v ψ i j p_1 p_2)) * z p_1 ≤ (S.B (∑ p, z p • (S.E i S.o p) ψ)) (∑ p, z p • (S.E i S.o p) ψ)
    · refine le_trans (le_of_eq ?_) (S.bes j _)
      --> ⊢ … = ∑ q, (S.B ((S.E j S.o q) (∑ p, z p • (S.E i S.o p) ψ))) ((S.E j S.o q) (∑ p, z p • (S.E i S.o p) ψ))
      simp only [map_sum (S.E _ _ _), map_smul (S.E _ _ _), ← quad, v, S.com i j h, mul_sum, sum_mul]
      --> ⊢ ∑ x, ∑ x_1, ∑ i_1, z x * (S.B ((S.E j S.o i_1) ((S.E i S.o x) ψ))) ((S.E j S.o i_1) ((S.E i S.o x_1) ψ)) * z x_1 = ∑ x, ∑ p, ∑ r, z p * (S.B ((S.E j S.o x) ((S.E i S.o p) ψ))) ((S.E j S.o x) ((S.E i S.o r) ψ)) * z r
      exact (sum_congr rfl fun _ _ => sum_comm).trans sum_comm
    --> ⊢ (S2 fun i j => …) ≤ 7 * S1 fun i => (S.B (∑ p, z p • (S.E i S.o p) ψ)) (∑ p, z p • (S.E i S.o p) ψ)
    · simp only [S1, S2_ex, Fin.sum_univ_eight]; linarith
  --> ⊢ 0 ≤ 56 - 14 * ∑ p, S.g1 ψ p p + ∑ p, ∑ q, S.g2 ψ p q p q
  · simp only [g1, g2, S1_sum, S2_sum]
    --> ⊢ 0 ≤ (56 - 14 * S1 fun i => ∑ p, (S.B ((S.E i S.o p) ψ)) ((S.E i S.o p) ψ)) + S2 fun i j => ∑ p, ∑ p_1, (S.B (S.v ψ i j p p_1)) (S.v ψ i j p p_1)
    have : (S2 fun i j => ∑ p, S.B (S.E i S.o p ψ) (S.E i S.o p ψ) + ∑ p, S.B (S.E j S.o p ψ) (S.E j S.o p ψ) - 1) ≤ S2 fun i j => ∑ p, ∑ q, S.B (S.v ψ i j p q) (S.v ψ i j p q) := by
      refine S2_le fun i j h => ?_
      --> i j : Fin 8;  h : i ≠ j
      --> ⊢ ∑ p, (S.B ((S.E i S.o p) ψ)) ((S.E i S.o p) ψ) + ∑ p, (S.B ((S.E j S.o p) ψ)) ((S.E j S.o p) ψ) - 1 ≤ ∑ p, ∑ q, (S.B (S.v ψ i j p q)) (S.v ψ i j p q)
      have h1 := S.bes i (ψ - ∑ q, S.E j q q ψ)
      --> h1 : ∑ q, (S.B ((S.E i S.o q) (ψ - ∑ q, (S.E j q q) ψ))) ((S.E i S.o q) (ψ - ∑ q, (S.E j q q) ψ)) ≤ (S.B (ψ - ∑ q, (S.E j q q) ψ)) (ψ - ∑ q, (S.E j q q) ψ)
      simp only [map_sub (S.E _ _ _), map_sum (S.E _ _ _), S.com i j h] at h1
      --> h1 : ∑ x, (S.B ((S.E i S.o x) ψ - ∑ x_1, (S.E j x_1 x_1) ((S.E i S.o x) ψ))) ((S.E i S.o x) ψ - ∑ x_1, (S.E j x_1 x_1) ((S.E i S.o x) ψ)) ≤ …
      simp only [v, S.com i j h, S.bessel j, sum_sub_distrib]
      --> ⊢ … + ((S.B ψ) ψ - (S.B (ψ - ∑ q, (S.E j q q) ψ)) (ψ - ∑ q, (S.E j q q) ψ)) - 1 ≤ ∑ p, (S.B ((S.E i S.o p) ψ)) ((S.E i S.o p) ψ) - ∑ x, (S.B ((S.E i S.o x) ψ - ∑ q, (S.E j q q) ((S.E i S.o x) ψ))) ((S.E i S.o x) ψ - ∑ q, (S.E j q q) ((S.E i S.o x) ψ))
      linarith
    simp only [S1, S2_ex, Fin.sum_univ_eight] at this ⊢; linarith
end Sys
end
end
noncomputable section
open Finset MeasureTheory Function ComplexConjugate
abbrev XX := Fin 8 → Space
lemma upd_mp (i : Fin 8) : MeasurePreserving (fun p : XX × Space => (update p.1 i p.2, p.1 i)) (volume.prod volume) (volume.prod volume) := …  -- left out, as it's proved elsewhere
lemma exists_n : ∃ n : Space → ℝ, (∀ x, 0 ≤ n x) ∧ ∫ x, n x = 1 :=
  let b : ContDiffBump (0 : Space) := default
  ⟨b.normed volume, b.nonneg_normed, b.integral_normed⟩
lemma fub {n : Space → ℝ} (hn : ∫ x, n x = 1) (i) {F : XX → ℝ} (hF : Integrable F) :
    Integrable (fun x : XX => n (x i) * ∫ y, F (update x i y)) ∧ ∫ x : XX, n (x i) * ∫ y, F (update x i y) = ∫ x, F x := by
  have h1 := hF.mul_prod (integrable_of_integral_eq_one hn)
  --> h1 : Integrable (fun z => F z.1 * n z.2) (volume.prod volume)
  have h2 := (upd_mp i).integrable_comp_of_integrable h1
  --> h2 : Integrable ((fun z => F z.1 * n z.2) ∘ fun p => (update p.1 i p.2, p.1 i)) (volume.prod volume)
  have h3 := integral_map (upd_mp i).aemeasurable (f := fun z => F z.1 * n z.2) (by rw [(upd_mp i).map_eq]; /-> ⊢ AEStronglyMeasurable (fun z => F z.1 * n z.2) (volume.prod volume) -/ exact h1.1)
  --> h3 : ∫ (y : (Fin 8 → Space) × Space), F y.1 * n y.2 ∂Measure.map (fun p => (update p.1 i p.2, p.1 i)) (volume.prod volume) = ∫ (x : XX × Space), F (update x.1 i x.2, x.1 i).1 * n (update x.1 i x.2, x.1 i).2 ∂volume.prod volume
  rw [(upd_mp i).map_eq, integral_prod_mul, hn, mul_one] at h3
  --> h3 : ∫ (x : Fin 8 → Space), F x = …
  simp only [mul_comm (n _), ← integral_mul_const]
  --> ⊢ Integrable (fun x => ∫ (a : Space), F (update x i a) * n (x i)) volume ∧ ∫ (x : XX) (a : Space), F (update x i a) * n (x i) = ∫ (x : XX), F x
  exact ⟨h2.integral_prod_left, (h3.trans (integral_prod _ h2)).symm⟩
lemma slice_le (i) {F H : XX → ℝ} (hF : Integrable F) (hH : Integrable H) (h : ∀ x, ∫ y, F (update x i y) ≤ ∫ y, H (update x i y)) : ∫ x, F x ≤ ∫ x, H x := by
  obtain ⟨n, h0, hn⟩ := exists_n
  --> n : Space → ℝ;  h0 : ∀ (x : Space), 0 ≤ n x;  hn : ∫ (x : Space), n x = 1
  rw [← (fub hn i hF).2, ← (fub hn i hH).2]
  --> ⊢ ∫ (x : XX), n (x i) * ∫ (y : Space), F (update x i y) ≤ ∫ (x : XX), n (x i) * ∫ (y : Space), H (update x i y)
  exact integral_mono (fub hn i hF).1 (fub hn i hH).1 fun x => mul_le_mul_of_nonneg_left (h x) (h0 _)
lemma slice_eq (i) {F H : XX → ℝ} (hF : Integrable F) (hH : Integrable H) (h : ∀ x, ∫ y, F (update x i y) = ∫ y, H (update x i y)) : ∫ x, F x = ∫ x, H x :=
  le_antisymm (slice_le i hF hH fun x => (h x).le) (slice_le i hH hF fun x => (h x).ge)
lemma slice2_le {i j} (e : i ≠ j) {F H : XX → ℝ} (hF : Integrable F) (hH : Integrable H)
    (h : ∀ x, ∫ y, ∫ z, F (update (update x i y) j z) ≤ ∫ y, ∫ z, H (update (update x i y) j z)) : ∫ x, F x ≤ ∫ x, H x := by
  obtain ⟨n, h0, hn⟩ := exists_n
  --> n : Space → ℝ;  h0 : ∀ (x : Space), 0 ≤ n x;  hn : ∫ (x : Space), n x = 1
  rw [← (fub hn j hF).2, ← (fub hn j hH).2]
  --> ⊢ ∫ (x : XX), n (x j) * ∫ (y : Space), F (update x j y) ≤ ∫ (x : XX), n (x j) * ∫ (y : Space), H (update x j y)
  refine slice_le i (fub hn j hF).1 (fub hn j hH).1 fun x => ?_
  --> x : Fin 8 → Space
  --> ⊢ ∫ (y : Space), n (update x i y j) * ∫ (y_1 : Space), F (update (update x i y) j y_1) ≤ ∫ (y : Space), n (update x i y j) * ∫ (y_1 : Space), H (update (update x i y) j y_1)
  simp only [update_of_ne e.symm, integral_const_mul]
  --> ⊢ n (x j) * ∫ (a : Space) (y : Space), F (update (update x i a) j y) ≤ n (x j) * ∫ (a : Space) (y : Space), H (update (update x i a) j y)
  exact mul_le_mul_of_nonneg_left (h x) (h0 _)
lemma int_perm {E} [NormedAddCommGroup E] [NormedSpace ℝ E] (σ : Equiv.Perm (Fin 8)) (F : XX → E) : ∫ x : XX, F (x ∘ σ) = ∫ x, F x :=
  ((volume_measurePreserving_piCongrLeft (fun _ => Space) σ).symm).integral_comp' F
def rp (a b : ℂ) : ℝ := a.re * b.re + a.im * b.im
lemma rp_eq (a b) : rp a b = (conj a * b).re := by simp [rp]
lemma rp_mul (c a b) : rp (c*a) (c*b) = rp c c * rp a b := by simp [rp]; /-> ⊢ (c.re * a.re - c.im * a.im) * (c.re * b.re - c.im * b.im) + (c.re * a.im + c.im * a.re) * (c.re * b.im + c.im * b.re) = (c.re * c.re + c.im * c.im) * (a.re * b.re + a.im * b.im) -/ ring
lemma l2mul {α} [MeasurableSpace α] {μ : Measure α} {f g : α → ℂ} (hf : MemLp f 2 μ) (hg : MemLp g 2 μ) : Integrable (fun x => conj (f x) * g x) μ :=
  hf.star.integrable_mul hg
lemma l2rp {α} [MeasurableSpace α] {μ : Measure α} {f g : α → ℂ} (hf : MemLp f 2 μ) (hg : MemLp g 2 μ) : Integrable (fun x => rp (f x) (g x)) μ := by
  simp only [rp_eq]; /-> ⊢ Integrable (fun x => ((starRingEnd ℂ) (f x) * g x).re) μ -/ exact (l2mul hf hg).re
lemma int_rp {α} [MeasurableSpace α] {μ : Measure α} {f g : α → ℂ} (hf : MemLp f 2 μ) (hg : MemLp g 2 μ) (c) : ∫ x, rp (f x * c) (g x) ∂μ = rp c (∫ x, conj (f x) * g x ∂μ) := by
  simp only [rp_eq, ← integral_const_mul]
  --> ⊢ ∫ (x : α), ((starRingEnd ℂ) (f x * c) * g x).re ∂μ = (∫ (a : α), (starRingEnd ℂ) c * ((starRingEnd ℂ) (f a) * g a) ∂μ).re
  refine Eq.trans ?_ (integral_re ((l2mul hf hg).const_mul _))
  --> ⊢ … = ∫ (x : α), RCLike.re ((starRingEnd ℂ) c * ((starRingEnd ℂ) (f x) * g x)) ∂μ
  congr 1; ext x; simp; /-> x : α  ⊢ ((f x).re * c.re - (f x).im * c.im) * (g x).re - (-((f x).re * c.im) + -((f x).im * c.re)) * (g x).im = c.re * ((f x).re * (g x).re + (f x).im * (g x).im) + c.im * ((f x).re * (g x).im + -((f x).im * (g x).re)) -/ ring
structure Orb (ι : Type) [DecidableEq ι] where
  f : ι → Space → ℂ
  G : Space → ℝ
  o : ι
  fc : ∀ p, Continuous (f p)
  Gc : Continuous G
  G0 : ∀ x, 0 < G x
  G2 : MemLp G 2
  fG : ∀ p x, ‖f p x‖ ≤ G x
  orth : ∀ p q, ∫ x, conj (f p x) * f q x = if p = q then 1 else 0
namespace Orb
variable {ι : Type} [Fintype ι] [DecidableEq ι] (O : Orb ι)
def V : Submodule ℝ (XX → ℂ) where
  carrier := {ψ | Measurable ψ ∧ ∃ C, ∀ x, ‖ψ x‖ ≤ C * ∏ i, O.G (x i)}
  zero_mem' := ⟨measurable_const, 0, by simp⟩
  add_mem' := by
    --> ⊢ ∀ {a b : XX → ℂ}, a ∈ {ψ | Measurable ψ ∧ ∃ C, ∀ (x : XX), ‖ψ x‖ ≤ C * ∏ i, O.G (x i)} → b ∈ {ψ | Measurable ψ ∧ ∃ C, ∀ (x : XX), ‖ψ x‖ ≤ C * ∏ i, O.G (x i)} → a + b ∈ {ψ | Measurable ψ ∧ ∃ C, ∀ (x : XX), ‖ψ x‖ ≤ C * ∏ i, O.G (x i)}
    rintro a b ⟨h, C, hC⟩ ⟨k, D, hD⟩
    --> a b : XX → ℂ;  h : Measurable a;  C : ℝ;  hC : ∀ (x : XX), ‖a x‖ ≤ C * ∏ i, O.G (x i)
    --> k : Measurable b;  D : ℝ;  hD : ∀ (x : XX), ‖b x‖ ≤ D * ∏ i, O.G (x i)
    exact ⟨h.add k, C + D, fun x => (norm_add_le _ _).trans (by linarith [hC x, hD x])⟩
  smul_mem' := by
    --> ⊢ ∀ (c : ℝ) {x : XX → ℂ}, x ∈ {ψ | Measurable ψ ∧ ∃ C, ∀ (x : XX), ‖ψ x‖ ≤ C * ∏ i, O.G (x i)} → c • x ∈ {ψ | Measurable ψ ∧ ∃ C, ∀ (x : XX), ‖ψ x‖ ≤ C * ∏ i, O.G (x i)}
    rintro c a ⟨h, C, hC⟩
    --> c : ℝ;  a : XX → ℂ;  h : Measurable a;  C : ℝ;  hC : ∀ (x : XX), ‖a x‖ ≤ C * ∏ i, O.G (x i)
    --> ⊢ c • a ∈ {ψ | Measurable ψ ∧ ∃ C, ∀ (x : XX), ‖ψ x‖ ≤ C * ∏ i, O.G (x i)}
    refine ⟨h.const_smul c, ‖c‖ * C, fun x => ?_⟩
    --> x : XX  ⊢ ‖(c • a) x‖ ≤ ‖c‖ * C * ∏ i, O.G (x i)
    rw [Pi.smul_apply, norm_smul, mul_assoc]; gcongr; /-> ⊢ ‖a x‖ ≤ C * ∏ i, O.G (x i) -/ exact hC x
lemma f2 (p) : MemLp (O.f p) 2 := O.G2.mono' (O.fc p).aestronglyMeasurable (.of_forall (O.fG p))
lemma V2 (a : O.V) : MemLp a.1 2 := by
  obtain ⟨h, C, hC⟩ := a.2
  --> h : Measurable ↑a;  C : ℝ;  hC : ∀ (x : XX), ‖↑a x‖ ≤ C * ∏ i, O.G (x i)
  refine (MemLp.const_mul ?_ C).mono' h.aestronglyMeasurable (.of_forall hC)
  --> ⊢ MemLp (fun x => ∏ i, O.G (x i)) 2 volume
  have := O.Gc
  --> this : Continuous O.G
  rw [memLp_two_iff_integrable_sq (Continuous.aestronglyMeasurable (by fun_prop))]
  --> ⊢ Integrable (fun x => (∏ i, O.G (x i)) ^ 2) volume
  simp only [← prod_pow]
  --> ⊢ Integrable (fun x => ∏ x_1, O.G (x x_1) ^ 2) volume
  exact Integrable.fintype_prod (fun _ => O.G2.integrable_sq)
lemma pu (x : XX) (i y) : ∏ k, O.G (update x i y k) = (∏ k ∈ univ.erase i, O.G (x k)) * O.G y := by
  rw [← prod_erase_mul _ _ (mem_univ i), update_self]; congr 1
  --> ⊢ ∏ x_1 ∈ univ.erase i, O.G (update x i y x_1) = ∏ k ∈ univ.erase i, O.G (x k)
  exact prod_congr rfl fun k hk => by rw [update_of_ne (ne_of_mem_erase hk)]
lemma Vs (a : O.V) (x i) : MemLp (fun y => a.1 (update x i y)) 2 := by
  obtain ⟨h, C, hC⟩ := a.2
  --> h : Measurable ↑a;  C : ℝ;  hC : ∀ (x : XX), ‖↑a x‖ ≤ C * ∏ i, O.G (x i)
  exact ((O.G2.const_mul (∏ k ∈ univ.erase i, O.G (x k))).const_mul C).mono' (h.comp (measurable_update x)).aestronglyMeasurable (.of_forall fun y => by rw [← pu]; /-> y : Space  ⊢ ‖↑a (update x i y)‖ ≤ C * ∏ k, O.G (update x i y k) -/ apply hC)
def e (i : Fin 8) (p q) (a : XX → ℂ) (x : XX) := O.f p (x i) * ∫ y, conj (O.f q y) * a (update x i y)
lemma e_mem (i p q) (a : O.V) : O.e i p q a ∈ O.V := by
  obtain ⟨h, C, hC⟩ := a.2
  --> h : Measurable ↑a;  C : ℝ;  hC : ∀ (x : XX), ‖↑a x‖ ≤ C * ∏ i, O.G (x i)
  refine ⟨((O.fc p).measurable.comp (measurable_pi_apply i)).mul ?_, C * ∫ y, O.G y ^ 2, fun x => ?_⟩
  --> ⊢ Measurable fun x => ∫ (y : Space), (starRingEnd ℂ) (O.f q y) * ↑a (update x i y)
  · exact (StronglyMeasurable.integral_prod_right' (f := fun z : XX × Space => conj (O.f q z.2) * a.1 (update z.1 i z.2)) (((O.fc q).star.measurable.comp measurable_snd).mul (h.comp measurable_update')).stronglyMeasurable).measurable
  --> x : XX  ⊢ ‖O.e i p q (↑a) x‖ ≤ (C * ∫ (y : Space), O.G y ^ 2) * ∏ i, O.G (x i)
  · have : ‖∫ y, conj (O.f q y) * a.1 (update x i y)‖ ≤ ∫ y, (C * ∏ k ∈ univ.erase i, O.G (x k)) * O.G y ^ 2 := by
      refine norm_integral_le_of_norm_le (O.G2.integrable_sq.const_mul _) (.of_forall fun y => ?_)
      --> y : Space
      --> ⊢ ‖(starRingEnd ℂ) (O.f q y) * ↑a (update x i y)‖ ≤ (C * ∏ k ∈ univ.erase i, O.G (x k)) * O.G y ^ 2
      rw [norm_mul, RCLike.norm_conj]
      --> ⊢ ‖O.f q y‖ * ‖↑a (update x i y)‖ ≤ (C * ∏ k ∈ univ.erase i, O.G (x k)) * O.G y ^ 2
      refine (mul_le_mul (O.fG q y) (hC _) (norm_nonneg _) (O.G0 _).le).trans_eq ?_
      --> ⊢ O.G y * (C * ∏ i_1, O.G (update x i y i_1)) = (C * ∏ k ∈ univ.erase i, O.G (x k)) * O.G y ^ 2
      rw [pu]; /-> ⊢ O.G y * (C * ((∏ k ∈ univ.erase i, O.G (x k)) * O.G y)) = (C * ∏ k ∈ univ.erase i, O.G (x k)) * O.G y ^ 2 -/ ring
    rw [e, norm_mul]
    --> ⊢ ‖O.f p (x i)‖ * ‖∫ (y : Space), (starRingEnd ℂ) (O.f q y) * ↑a (update x i y)‖ ≤ …
    refine (mul_le_mul (O.fG p _) this (norm_nonneg _) (O.G0 _).le).trans_eq ?_
    --> ⊢ O.G (x i) * ∫ (y : Space), (C * ∏ k ∈ univ.erase i, O.G (x k)) * O.G y ^ 2 = …
    rw [integral_const_mul, ← prod_erase_mul _ _ (mem_univ i)]; /-> ⊢ O.G (x i) * ((C * ∏ k ∈ univ.erase i, O.G (x k)) * ∫ (a : Space), O.G a ^ 2) = (C * ∫ (y : Space), O.G y ^ 2) * ((∏ x_1 ∈ univ.erase i, O.G (x x_1)) * O.G (x i)) -/ ring
def E (i : Fin 8) (p q : ι) : O.V →ₗ[ℝ] O.V where
  toFun a := ⟨_, O.e_mem i p q a⟩
  map_add' a b := by
    --> ⊢ ⟨O.e i p q ↑(a + b), ⋯⟩ = ⟨O.e i p q ↑a, ⋯⟩ + ⟨O.e i p q ↑b, ⋯⟩
    ext x; /-> x : XX  ⊢ ↑⟨O.e i p q ↑(a + b), ⋯⟩ x = ↑(⟨O.e i p q ↑a, ⋯⟩ + ⟨O.e i p q ↑b, ⋯⟩) x -/ simp [e, mul_add, integral_add (l2mul (O.f2 q) (O.Vs a x i)) (l2mul (O.f2 q) (O.Vs b x i))]
  map_smul' c a := by
    --> ⊢ ⟨O.e i p q ↑(c • a), ⋯⟩ = (RingHom.id ℝ) c • ⟨O.e i p q ↑a, ⋯⟩
    ext x; /-> x : XX  ⊢ ↑⟨O.e i p q ↑(c • a), ⋯⟩ x = ↑((RingHom.id ℝ) c • ⟨O.e i p q ↑a, ⋯⟩) x -/ simp [e, mul_left_comm _ (c:ℂ), integral_const_mul]
lemma E_ap (i p q a x) : (O.E i p q a).1 x = O.f p (x i) * ∫ y, conj (O.f q y) * a.1 (update x i y) := rfl
def P (i j : Fin 8) : O.V →ₗ[ℝ] O.V where
  toFun a := ⟨fun x => a.1 (x ∘ Equiv.swap i j), by
    --> ⊢ (fun x => ↑a (x ∘ ⇑(Equiv.swap i j))) ∈ O.V
    obtain ⟨h, C, hC⟩ := a.2
    --> h : Measurable ↑a;  C : ℝ;  hC : ∀ (x : XX), ‖↑a x‖ ≤ C * ∏ i, O.G (x i)
    refine ⟨h.comp (measurable_pi_lambda _ fun k => measurable_pi_apply _), C, fun x => (hC _).trans_eq ?_⟩
    --> x : XX  ⊢ C * ∏ i_1, O.G ((x ∘ ⇑(Equiv.swap i j)) i_1) = C * ∏ i, O.G (x i)
    congr 1; /-> ⊢ ∏ i_1, O.G ((x ∘ ⇑(Equiv.swap i j)) i_1) = ∏ i, O.G (x i) -/ exact Equiv.prod_comp (Equiv.swap i j) fun k => O.G (x k)⟩
  map_add' a b := rfl
  map_smul' c a := rfl
lemma P_ap (i j a x) : (O.P i j a).1 x = a.1 (x ∘ Equiv.swap i j) := rfl
def B : O.V →ₗ[ℝ] O.V →ₗ[ℝ] ℝ := LinearMap.mk₂ ℝ (fun a b => ∫ x, rp (a.1 x) (b.1 x))
  (fun a b c => by rw [← integral_add (l2rp (O.V2 _) (O.V2 _)) (l2rp (O.V2 _) (O.V2 _))]; congr 1; ext x; simp [rp]; /-> x : XX  ⊢ ((↑a x).re + (↑b x).re) * (↑c x).re + ((↑a x).im + (↑b x).im) * (↑c x).im = (↑a x).re * (↑c x).re + (↑a x).im * (↑c x).im + ((↑b x).re * (↑c x).re + (↑b x).im * (↑c x).im) -/ ring)
  (fun a b c => by rw [← integral_smul]; congr 1; ext x; simp [rp]; /-> x : XX  ⊢ a * (↑b x).re * (↑c x).re + a * (↑b x).im * (↑c x).im = a * ((↑b x).re * (↑c x).re + (↑b x).im * (↑c x).im) -/ ring)
  (fun a b c => by rw [← integral_add (l2rp (O.V2 _) (O.V2 _)) (l2rp (O.V2 _) (O.V2 _))]; congr 1; ext x; simp [rp]; /-> x : XX  ⊢ (↑a x).re * ((↑b x).re + (↑c x).re) + (↑a x).im * ((↑b x).im + (↑c x).im) = (↑a x).re * (↑b x).re + (↑a x).im * (↑b x).im + ((↑a x).re * (↑c x).re + (↑a x).im * (↑c x).im) -/ ring)
  (fun a b c => by rw [← integral_smul]; congr 1; ext x; simp [rp]; /-> x : XX  ⊢ (↑b x).re * (a * (↑c x).re) + (↑b x).im * (a * (↑c x).im) = a * ((↑b x).re * (↑c x).re + (↑b x).im * (↑c x).im) -/ ring)
lemma B_ap (a b) : O.B a b = ∫ x, rp (a.1 x) (b.1 x) := rfl
lemma GG : MemLp (fun z : Space × Space => O.G z.1 * O.G z.2) 2 := by
  have := O.Gc
  --> this : Continuous O.G
  rw [memLp_two_iff_integrable_sq (Continuous.aestronglyMeasurable (by fun_prop))]
  --> ⊢ Integrable (fun x => (O.G x.1 * O.G x.2) ^ 2) volume
  simp only [mul_pow]; /-> ⊢ Integrable (fun x => O.G x.1 ^ 2 * O.G x.2 ^ 2) volume -/ exact O.G2.integrable_sq.mul_prod O.G2.integrable_sq
lemma ff (p q) : MemLp (fun z : Space × Space => O.f p z.1 * O.f q z.2) 2 := by
  have := O.fc
  --> this : ∀ (p : ι), Continuous (O.f p)
  exact O.GG.mono' (Continuous.aestronglyMeasurable (by fun_prop)) (.of_forall fun z => norm_mul_le_of_le (O.fG ..) (O.fG ..))
lemma Vs2 (a : O.V) (x) {i j} (e : i ≠ j) : MemLp (fun z : Space × Space => a.1 (update (update x i z.1) j z.2)) 2 := by
  obtain ⟨h, C, hC⟩ := a.2
  --> h : Measurable ↑a;  C : ℝ;  hC : ∀ (x : XX), ‖↑a x‖ ≤ C * ∏ i, O.G (x i)
  refine (O.GG.const_mul (C * ∏ k ∈ (univ.erase j).erase i, O.G (x k))).mono' (h.comp (by fun_prop)).aestronglyMeasurable (.of_forall fun y => (hC _).trans_eq ?_)
  --> y : Space × Space
  --> ⊢ C * ∏ i_1, O.G (update (update x i y.1) j y.2 i_1) = (C * ∏ k ∈ (univ.erase j).erase i, O.G (x k)) * (O.G y.1 * O.G y.2)
  rw [pu, ← prod_erase_mul _ _ (mem_erase.2 ⟨e, mem_univ i⟩), update_self, prod_congr rfl fun k hk => by rw [update_of_ne (ne_of_mem_erase hk)]]
  --> ⊢ C * ((∏ k ∈ (univ.erase j).erase i, O.G (x k)) * O.G y.1 * O.G y.2) = …
  ring
lemma EE (a : O.V) (x) {i j} (e : i ≠ j) (p q r s) : (O.E i p q (O.E j r s a)).1 x = O.f p (x i) * (O.f r (x j) * ∫ z : Space × Space, conj (O.f q z.1 * O.f s z.2) * a.1 (update (update x i z.1) j z.2)) := by
  erw [integral_prod _ (l2mul (O.ff q s) (O.Vs2 a x e))]
  --> ⊢ ↑((O.E i p q) ((O.E j r s) a)) x = O.f p (x i) * (O.f r (x j) * ∫ (x_1 : Space) (y : Space), (starRingEnd ℂ) (O.f q (x_1, y).1 * O.f s (x_1, y).2) * ↑a (update (update x i (x_1, y).1) j (x_1, y).2))
  simp only [E_ap, update_of_ne e.symm, mul_left_comm (conj _) (O.f r _), integral_const_mul, map_mul, mul_assoc]
lemma com (i j) (e : i ≠ j) (p q r s a) : O.E i p q (O.E j r s a) = O.E j r s (O.E i p q a) := by
  ext x; rw [O.EE _ _ e, O.EE _ _ e.symm, mul_left_comm]; congr 2
  --> x : XX
  --> ⊢ ∫ (z : Space × Space), (starRingEnd ℂ) (O.f q z.1 * O.f s z.2) * ↑a (update (update x i z.1) j z.2) = ∫ (z : Space × Space), (starRingEnd ℂ) (O.f s z.1 * O.f q z.2) * ↑a (update (update x j z.1) i z.2)
  refine (integral_prod_swap _).symm.trans ?_
  --> ⊢ ∫ (z : Space × Space), (starRingEnd ℂ) (O.f q z.swap.1 * O.f s z.swap.2) * ↑a (update (update x i z.swap.1) j z.swap.2) ∂volume.prod volume = …
  congr 1; ext z; /-> z : Space × Space  ⊢ (starRingEnd ℂ) (O.f q z.swap.1 * O.f s z.swap.2) * ↑a (update (update x i z.swap.1) j z.swap.2) = (starRingEnd ℂ) (O.f s z.1 * O.f q z.2) * ↑a (update (update x j z.1) i z.2) -/ simp [update_comm e, mul_comm]
def sys : Sys ι O.V where
  B := O.B
  E := O.E
  P := O.P
  o := O.o
  sy a b := by simp [B_ap, rp, mul_comm]
  ps a := integral_nonneg fun x => add_nonneg (mul_self_nonneg _) (mul_self_nonneg _)
  adj i p q a b := by
    --> ⊢ (O.B ((O.E i p q) a)) b = (O.B a) ((O.E i q p) b)
    refine slice_eq i (l2rp (O.V2 _) (O.V2 _)) (l2rp (O.V2 _) (O.V2 _)) fun x => ?_
    --> x : Fin 8 → Space
    --> ⊢ ∫ (y : Space), rp (↑((O.E i p q) a) (update x i y)) (↑b (update x i y)) = ∫ (y : Space), rp (↑a (update x i y)) (↑((O.E i q p) b) (update x i y))
    have c : ∀ a b, rp a b = rp b a := by simp [rp, mul_comm]
    simp only [E_ap, update_self, update_idem, c (a.1 _)]
    --> ⊢ ∫ (y : Space), rp (O.f p y * ∫ (y : Space), (starRingEnd ℂ) (O.f q y) * ↑a (update x i y)) (↑b (update x i y)) = ∫ (y : Space), rp (O.f q y * ∫ (y : Space), (starRingEnd ℂ) (O.f p y) * ↑b (update x i y)) (↑a (update x i y))
    rw [int_rp (O.f2 _) (O.Vs ..), int_rp (O.f2 _) (O.Vs ..), c]
  mul i p q r s a := by
    --> ⊢ (O.E i p q) ((O.E i r s) a) = if q = r then (O.E i p s) a else 0
    ext x; simp only [E_ap, update_self, update_idem, ← mul_assoc, integral_mul_const, O.orth]
    --> x : XX
    --> ⊢ (O.f p (x i) * if q = r then 1 else 0) * ∫ (y : Space), (starRingEnd ℂ) (O.f s y) * ↑a (update x i y) = ↑(if q = r then (O.E i p s) a else 0) x
    split_ifs <;> simp [E_ap]
  com := O.com
  PE i j k p q a := by
    --> ⊢ (O.P i j) ((O.E k p q) a) = (O.E ((Equiv.swap i j) k) p q) ((O.P i j) a)
    ext x; /-> x : XX  ⊢ ↑((O.P i j) ((O.E k p q) a)) x = ↑((O.E ((Equiv.swap i j) k) p q) ((O.P i j) a)) x -/ simp [E_ap, P_ap, update_comp_equiv]
  Pa i j a b := by
    --> ⊢ (O.B ((O.P i j) a)) b = (O.B a) ((O.P i j) b)
    rw [B_ap, ← int_perm (Equiv.swap i j)]; /-> ⊢ ∫ (x : XX), rp (↑((O.P i j) a) (x ∘ ⇑(Equiv.swap i j))) (↑b (x ∘ ⇑(Equiv.swap i j))) = (O.B a) ((O.P i j) b) -/ simp [B_ap, P_ap, comp_def]
  PP i j k h1 h2 h3 a := by
    --> ⊢ (O.P i j) ((O.P i k) a) = (O.P i k) ((O.P j k) a)
    ext x; simp only [P_ap]; refine congrArg a.1 (funext fun l => congrArg x ?_); simp only [Equiv.swap_apply_def]; /-> x : XX;  l : Fin 8  ⊢ (if (if l = i then k else if l = k then i else l) = i then j else if (if l = i then k else if l = k then i else l) = j then i else if l = i then k else if l = k then i else l) = if (if l = j then k else if l = k then j else l) = i then k else if (if l = j then k else if l = k then j else l) = k then i else if l = j then k else if l = k then j else l -/ grind
  P2 i j a := by ext x; /-> x : XX  ⊢ ↑((O.P i j) ((O.P i j) a)) x = ↑a x -/ simp [P_ap, comp_def]
  Pv i j e p q a := by
    --> ⊢ (O.P i j) ((O.E i O.o p) ((O.E j O.o q) a)) = (O.E i O.o p) ((O.E j O.o q) a)
    ext x; rw [P_ap, O.EE _ _ e, O.EE _ _ e, mul_left_comm]
    --> x : XX
    --> ⊢ O.f O.o ((x ∘ ⇑(Equiv.swap i j)) j) * (O.f O.o ((x ∘ ⇑(Equiv.swap i j)) i) * ∫ (z : Space × Space), (starRingEnd ℂ) (O.f p z.1 * O.f q z.2) * ↑a (update (update (x ∘ ⇑(Equiv.swap i j)) i z.1) j z.2)) = O.f O.o (x i) * (O.f O.o (x j) * ∫ (z : Space × Space), (starRingEnd ℂ) (O.f p z.1 * O.f q z.2) * ↑a (update (update x i z.1) j z.2))
    have : ∀ y z, update (update (x ∘ Equiv.swap i j) i y) j z = update (update x i y) j z := by
      intro y z; funext l; simp only [update_apply, comp, Equiv.swap_apply_def]; /-> y z : Space;  l : Fin 8  ⊢ (if l = j then z else if l = i then y else x (if l = i then j else if l = j then i else l)) = if l = j then z else if l = i then y else x l -/ grind
    simp [this]
lemma n1 (p) : ∫ y, rp (O.f p y) (O.f p y) = 1 := by
  simpa [O.orth, rp] using int_rp (O.f2 p) (O.f2 p) 1
lemma Bsum {κ} [Fintype κ] (h : κ → κ → ℝ) (v : κ → O.V) : Integrable (fun x => ∑ p, ∑ q, h p q * rp ((v p).1 x) ((v q).1 x)) ∧
    ∑ p, ∑ q, h p q * O.B (v p) (v q) = ∫ x, ∑ p, ∑ q, h p q * rp ((v p).1 x) ((v q).1 x) := by
  have I := fun p q => (l2rp (O.V2 (v p)) (O.V2 (v q))).const_mul (h p q)
  --> I : ∀ (p q : κ), Integrable (fun x => h p q * rp (↑(v p) x) (↑(v q) x)) volume
  have J := fun p => integrable_finset_sum univ fun q _ => I p q
  --> J : ∀ (p : κ), Integrable (fun a => ∑ i, h p i * rp (↑(v p) a) (↑(v i) a)) volume
  refine ⟨integrable_finset_sum _ fun p _ => J p, ?_⟩
  --> ⊢ ∑ p, ∑ q, h p q * (O.B (v p)) (v q) = ∫ (x : XX), ∑ p, ∑ q, h p q * rp (↑(v p) x) (↑(v q) x)
  rw [integral_finset_sum _ fun p _ => J p]
  --> ⊢ ∑ p, ∑ q, h p q * (O.B (v p)) (v q) = ∑ i, ∫ (a : XX), ∑ i_1, h i i_1 * rp (↑(v i) a) (↑(v i_1) a)
  refine sum_congr rfl fun p _ => ?_
  --> p : κ;  x✝ : p ∈ univ
  --> ⊢ ∑ q, h p q * (O.B (v p)) (v q) = ∫ (a : XX), ∑ i, h p i * rp (↑(v p) a) (↑(v i) a)
  rw [integral_finset_sum _ fun q _ => I p q]; /-> ⊢ ∑ q, h p q * (O.B (v p)) (v q) = ∑ i, ∫ (a : XX), h p i * rp (↑(v p) a) (↑(v i) a) -/ simp only [integral_const_mul, B_ap]
lemma lift1 (a : O.V) (h : ι → ι → ℝ) (H : Fin 8 → XX → ℝ) (hH : ∀ i, Integrable (H i))
    (k : ∀ i x, ∑ p, ∑ q, h p q * rp (∫ y, conj (O.f p y) * a.1 (update x i y)) (∫ y, conj (O.f q y) * a.1 (update x i y)) ≤ ∫ y, H i (update x i y)) :
    ∑ p, ∑ q, h p q * O.sys.g1 a p q ≤ S1 fun i => ∫ x, H i x := by
  simp only [Sys.g1, S1_mul, S1_sum]
  --> ⊢ (S1 fun i => ∑ p, ∑ p_1, h p p_1 * (O.sys.B ((O.sys.E i O.sys.o p) a)) ((O.sys.E i O.sys.o p_1) a)) ≤ S1 fun i => ∫ (x : XX), H i x
  refine sum_le_sum fun i _ => ?_
  --> i : Fin 8;  x✝ : i ∈ univ
  --> ⊢ ∑ p, ∑ p_1, h p p_1 * (O.sys.B ((O.sys.E i O.sys.o p) a)) ((O.sys.E i O.sys.o p_1) a) ≤ ∫ (x : XX), H i x
  have b := O.Bsum h fun p => O.E i O.o p a
  --> b : Integrable (fun x => ∑ p, ∑ q, h p q * rp (↑((O.E i O.o p) a) x) (↑((O.E i O.o q) a) x)) volume ∧ ∑ p, ∑ q, h p q * (O.B ((O.E i O.o p) a)) ((O.E i O.o q) a) = ∫ (x : XX), ∑ p, ∑ q, h p q * rp (↑((O.E i O.o p) a) x) (↑((O.E i O.o q) a) x)
  refine b.2.trans_le (slice_le i b.1 (hH i) fun x => le_trans (le_of_eq ?_) (k i x))
  --> x : Fin 8 → Space
  --> ⊢ ∫ (y : Space), ∑ p, ∑ q, h p q * rp (↑((O.E i O.o p) a) (update x i y)) (↑((O.E i O.o q) a) (update x i y)) = ∑ p, ∑ q, h p q * rp (∫ (y : Space), (starRingEnd ℂ) (O.f p y) * ↑a (update x i y)) (∫ (y : Space), (starRingEnd ℂ) (O.f q y) * ↑a (update x i y))
  simp only [E_ap, update_self, update_idem, rp_mul, mul_left_comm (h _ _), ← mul_sum, integral_mul_const, n1, one_mul]
def TwoB (W : Space × Space → ℝ) (h : ι → ι → ι → ι → ℝ) := ∀ φ : Space × Space → ℂ, MemLp φ 2 →
  ∑ p, ∑ q, ∑ r, ∑ s, h p q r s * rp (∫ z, conj (O.f p z.1 * O.f q z.2) * φ z) (∫ z, conj (O.f r z.1 * O.f s z.2) * φ z) ≤ ∫ z, W z * rp (φ z) (φ z)
lemma lift2 (a : O.V) (h) (W) (Wc : Continuous W) (C) (Wb : ∀ z, ‖W z‖ ≤ C) (k : O.TwoB W h) :
    ∑ p, ∑ q, ∑ r, ∑ s, h p q r s * O.sys.g2 a p q r s ≤ S2 fun i j => ∫ x : XX, W (x i, x j) * rp (a.1 x) (a.1 x) := by
  simp only [Sys.g2, S2_mul, S2_sum]
  --> ⊢ (S2 fun i j => ∑ p, ∑ p_1, ∑ p_2, ∑ p_3, h p p_1 p_2 p_3 * (O.sys.B (O.sys.v a i j p p_1)) (O.sys.v a i j p_2 p_3)) ≤ …
  refine S2_le fun i j e => ?_
  --> i j : Fin 8;  e : i ≠ j
  --> ⊢ ∑ p, ∑ p_1, ∑ p_2, ∑ p_3, h p p_1 p_2 p_3 * (O.sys.B (O.sys.v a i j p p_1)) (O.sys.v a i j p_2 p_3) ≤ ∫ (x : XX), W (x i, x j) * rp (↑a x) (↑a x)
  have b := O.Bsum (fun p q : ι × ι => h p.1 p.2 q.1 q.2) fun p => O.E i O.o p.1 (O.E j O.o p.2 a)
  --> b : Integrable (fun x => ∑ p, ∑ q, h p.1 p.2 q.1 q.2 * rp (↑((O.E i O.o p.1) ((O.E j O.o p.2) a)) x) (↑((O.E i O.o q.1) ((O.E j O.o q.2) a)) x)) volume ∧ ∑ p, ∑ q, h p.1 p.2 q.1 q.2 * (O.B ((O.E i O.o p.1) ((O.E j O.o p.2) a))) ((O.E i O.o q.1) ((O.E j O.o q.2) a)) = ∫ (x : XX), ∑ p, ∑ q, h p.1 p.2 q.1 q.2 * rp (↑((O.E i O.o p.1) ((O.E j O.o p.2) a)) x) (↑((O.E i O.o q.1) ((O.E j O.o q.2) a)) x)
  simp only [Fintype.sum_prod_type] at b
  refine b.2.trans_le (slice2_le e b.1 ((l2rp (O.V2 a) (O.V2 a)).bdd_mul (Continuous.aestronglyMeasurable (by fun_prop)) (.of_forall fun _ => Wb _)) fun x => ?_)
  --> x : Fin 8 → Space
  --> ⊢ ∫ (y : Space) (z : Space), ∑ x_1, ∑ x_2, ∑ x_3, ∑ x_4, h x_1 x_2 x_3 x_4 * rp (↑((O.E i O.o x_1) ((O.E j O.o x_2) a)) (update (update x i y) j z)) (↑((O.E i O.o x_3) ((O.E j O.o x_4) a)) (update (update x i y) j z)) ≤ ∫ (y : Space) (z : Space), W (update (update x i y) j z i, update (update x i y) j z j) * rp (↑a (update (update x i y) j z)) (↑a (update (update x i y) j z))
  have m := O.Vs2 a x e
  --> m : MemLp (fun z => ↑a (update (update x i z.1) j z.2)) 2 volume
  refine le_trans (le_of_eq ?_) ((k _ m).trans_eq ?_)
  --> ⊢ … = ∑ p, ∑ q, ∑ r, ∑ s, h p q r s * rp (∫ (z : Space × Space), (starRingEnd ℂ) (O.f p z.1 * O.f q z.2) * ↑a (update (update x i z.1) j z.2)) (∫ (z : Space × Space), (starRingEnd ℂ) (O.f r z.1 * O.f s z.2) * ↑a (update (update x i z.1) j z.2))
  · have : ∀ y z u v, update (update (update (update x i y) j z) i u) j v = update (update x i u) j v := by
      intro y z u v; funext l; simp only [update_apply]; /-> y z u v : Space;  l : Fin 8  ⊢ (if l = j then v else if l = i then u else if l = j then z else if l = i then y else x l) = if l = j then v else if l = i then u else x l -/ grind
    simp only [O.EE _ _ e, this, update_self, update_of_ne e, rp_mul, mul_left_comm (h _ _ _ _), ← mul_sum, integral_const_mul, integral_mul_const, n1, one_mul]
  --> ⊢ ∫ (z : Space × Space), W z * rp (↑a (update (update x i z.1) j z.2)) (↑a (update (update x i z.1) j z.2)) = …
  · simp only [update_self, update_of_ne e]
    --> ⊢ … = ∫ (y : Space) (z : Space), W (y, z) * …
    exact integral_prod _ ((l2rp m m).bdd_mul Wc.aestronglyMeasurable (.of_forall Wb))
lemma cs_mem {ψ : XX → ℝ} (c : Continuous ψ) (s : HasCompactSupport ψ) : (fun x => (ψ x : ℂ)) ∈ O.V := by
  have p : ∀ x : XX, 0 < ∏ i, O.G (x i) := fun x => prod_pos fun _ _ => O.G0 _
  have := O.Gc
  --> this : Continuous O.G
  obtain ⟨C, h⟩ := (c.mul (Continuous.inv₀ (by fun_prop) fun x => (p x).ne')).bounded_above_of_compact_support s.mul_right
  --> C : ℝ;  h : ∀ (x : XX), ‖(ψ * (fun x => ∏ i, O.G (x i))⁻¹) x‖ ≤ C
  refine ⟨by fun_prop, C, fun x => ?_⟩
  --> x : XX  ⊢ ‖(fun x => ↑(ψ x)) x‖ ≤ C * ∏ i, O.G (x i)
  rw [← mul_inv_le_iff₀ (p x)]
  --> ⊢ ‖(fun x => ↑(ψ x)) x‖ * (∏ i, O.G (x i))⁻¹ ≤ C
  simpa [abs_of_pos (O.G0 _)] using h x
lemma bazley (u : Space × Space → ℝ) (uc : Continuous u) (u0 : ∀ z, 0 < u z) (C D) (ub : ∀ z, ‖u z‖ ≤ C) (Wb : ∀ z, ‖(u z)⁻¹‖ ≤ D)
    (U h : ι → ι → ι → ι → ℝ)
    (hU : ∀ p q r s, ∫ z, conj (O.f p z.1 * O.f q z.2) * (u z * (O.f r z.1 * O.f s z.2)) = U p q r s)
    (k : ∀ v : ι × ι → ℝ, ∃ c : ι × ι → ℝ, ∑ p, ∑ q, v p * h p.1 p.2 q.1 q.2 * v q ≤ 2 * ∑ p, c p * v p - ∑ p, ∑ q, c p * U p.1 p.2 q.1 q.2 * c q) :
    O.TwoB (fun z => (u z)⁻¹) h := by
  intro φ m
  --> φ : Space × Space → ℂ;  m : MemLp φ 2 volume
  --> ⊢ ∑ p, ∑ q, ∑ r, ∑ s, h p q r s * rp (∫ (z : Space × Space), (starRingEnd ℂ) (O.f p z.1 * O.f q z.2) * φ z) (∫ (z : Space × Space), (starRingEnd ℂ) (O.f r z.1 * O.f s z.2) * φ z) ≤ ∫ (z : Space × Space), (fun z => (u z)⁻¹) z * rp (φ z) (φ z)
  let F := fun (p : ι × ι) (z : Space × Space) => O.f p.1 z.1 * O.f p.2 z.2
  have F2 : ∀ p, MemLp (F p) 2 := fun p => O.ff ..
  let y := fun p => ∫ z, conj (F p z) * φ z
  obtain ⟨a, ha⟩ := k fun p => (y p).re
  --> a : ι × ι → ℝ
  --> ha : ∑ p, ∑ q, (y p).re * h p.1 p.2 q.1 q.2 * (y q).re ≤ 2 * ∑ p, a p * (y p).re - ∑ p, ∑ q, a p * U p.1 p.2 q.1 q.2 * a q
  obtain ⟨b, hb⟩ := k fun p => (y p).im
  --> b : ι × ι → ℝ
  --> hb : ∑ p, ∑ q, (y p).im * h p.1 p.2 q.1 q.2 * (y q).im ≤ 2 * ∑ p, b p * (y p).im - ∑ p, ∑ q, b p * U p.1 p.2 q.1 q.2 * b q
  let c := fun p => (⟨a p, b p⟩ : ℂ)
  let χ := fun z => ∑ p, F p z * c p
  have χ2 : MemLp χ 2 := memLp_finset_sum _ fun p _ => (F2 p).mul_const _
  have mu : ∀ g : Space × Space → ℂ, MemLp g 2 → MemLp (fun z => u z * g z) 2 := fun g hg =>
    hg.of_le_mul (c := C) ((Continuous.aestronglyMeasurable (by fun_prop)).mul hg.1) (.of_forall fun z => by rw [norm_mul, Complex.norm_real]; gcongr; /-> g : Space × Space → ℂ;  hg : MemLp g 2 volume;  z : Space × Space  ⊢ ‖u z‖ ≤ C -/ apply ub)
  have ex : ∀ g, MemLp g 2 → ∫ z, rp (χ z) (g z) = ∑ p, rp (c p) (∫ z, conj (F p z) * g z) := by
    intro g hg
    --> g : Space × Space → ℂ;  hg : MemLp g 2 volume
    simp only [← int_rp (F2 _) hg]
    --> ⊢ ∫ (z : Space × Space), rp (χ z) (g z) = ∑ x, ∫ (x_1 : Space × Space), rp (F x x_1 * c x) (g x_1) ∂volume
    rw [← integral_finset_sum _ fun p _ => l2rp ((F2 p).mul_const _) hg]
    --> ⊢ ∫ (z : Space × Space), rp (χ z) (g z) = ∫ (a : Space × Space), ∑ i, rp (F i a * c i) (g a) ∂volume
    simp only [χ, rp_eq, map_sum, sum_mul, Complex.re_sum]
  have e2 : ∀ p, ∫ z, conj (F p z) * (u z * χ z) = ∑ q, U p.1 p.2 q.1 q.2 * c q := by
    intro p
    --> p : ι × ι
    simp only [← hU, ← integral_mul_const]
    --> ⊢ … = ∑ x, ∫ (a : Space × Space), (starRingEnd ℂ) (O.f p.1 a.1 * O.f p.2 a.2) * (↑(u a) * (O.f x.1 a.1 * O.f x.2 a.2)) * c x
    refine Eq.trans ?_ (integral_finset_sum _ fun q _ => (l2mul (F2 p) (mu _ (F2 q))).mul_const (c q))
    --> ⊢ … = ∫ (a : Space × Space), ∑ i, … * (↑(u a) * (O.f i.1 a.1 * O.f i.2 a.2)) * c i
    simp only [χ, F, mul_sum, mul_assoc]
  have I1 := (l2rp χ2 m).const_mul 2
  --> I1 : Integrable (fun x => 2 * rp (χ x) (φ x)) volume
  have I2 := l2rp χ2 (mu _ χ2)
  --> I2 : Integrable (fun x => rp (χ x) (↑(u x) * χ x)) volume
  refine le_trans ?_ (integral_mono (I1.sub I2) ((l2rp m m).bdd_mul (uc.inv₀ fun z => (u0 z).ne').aestronglyMeasurable (.of_forall Wb)) fun z => ?_)
  --> ⊢ … ≤ ∫ (x : Space × Space), ((fun x => 2 * rp (χ x) (φ x)) - fun x => rp (χ x) (↑(u x) * χ x)) x
  · rw [integral_sub' I1 I2, integral_const_mul, ex _ m, ex _ (mu _ χ2)]
    --> ⊢ … ≤ 2 * ∑ p, rp (c p) (∫ (z : Space × Space), (starRingEnd ℂ) (F p z) * φ z) - ∑ p, rp (c p) (∫ (z : Space × Space), (starRingEnd ℂ) (F p z) * (↑(u z) * χ z))
    refine le_trans (le_of_eq ?_) ((add_le_add ha hb).trans_eq ?_)
    --> ⊢ … = ∑ p, ∑ q, (y p).re * h p.1 p.2 q.1 q.2 * (y q).re + ∑ p, ∑ q, (y p).im * h p.1 p.2 q.1 q.2 * (y q).im
    · simp only [← sum_add_distrib, Fintype.sum_prod_type, y, F, rp]
      iterate 4 refine sum_congr rfl fun _ _ => ?_
      --> x✝⁷ : ι;  x✝⁶ : x✝⁷ ∈ univ;  x✝⁵ : ι;  x✝⁴ : x✝⁵ ∈ univ;  x✝³ : ι;  x✝² : x✝³ ∈ univ;  x✝¹ : ι
      --> x✝ : x✝¹ ∈ univ  ⊢ (long)
      ring
    --> ⊢ 2 * ∑ p, a p * (y p).re - ∑ p, ∑ q, a p * U p.1 p.2 q.1 q.2 * a q + (2 * ∑ p, b p * (y p).im - ∑ p, ∑ q, b p * U p.1 p.2 q.1 q.2 * b q) = …
    · simp only [e2]
      --> ⊢ … = … - ∑ x, rp (c x) (∑ q, ↑(U x.1 x.2 q.1 q.2) * c q)
      simp only [rp, c, y, Complex.re_sum, Complex.im_sum, Complex.re_ofReal_mul, Complex.im_ofReal_mul, sum_add_distrib, mul_assoc, ← mul_sum]; ring
  --> z : Space × Space
  --> ⊢ ((fun x => 2 * rp (χ x) (φ x)) - fun x => rp (χ x) (↑(u x) * χ x)) z ≤ (fun z => (u z)⁻¹) z * rp (φ z) (φ z)
  · show _ - _ ≤ (u z)⁻¹ * _
    --> ⊢ (fun x => 2 * rp (χ x) (φ x)) z - (fun x => rp (χ x) (↑(u x) * χ x)) z ≤ (u z)⁻¹ * rp (φ z) (φ z)
    rw [le_inv_mul_iff₀ (u0 z)]; simp only [rp, Complex.re_ofReal_mul, Complex.im_ofReal_mul]
    --> ⊢ u z * (2 * ((χ z).re * (φ z).re + (χ z).im * (φ z).im) - ((χ z).re * (u z * (χ z).re) + (χ z).im * (u z * (χ z).im))) ≤ (φ z).re * (φ z).re + (φ z).im * (φ z).im
    nlinarith [sq_nonneg (u z * (χ z).re - (φ z).re), sq_nonneg (u z * (χ z).im - (φ z).im)]
end Orb
end
noncomputable section
open Finset MeasureTheory Function ComplexConjugate Real
lemma gi (n : ℕ) {B : ℝ} (h : 0 < B) : Integrable fun y : ℝ => y^n * exp (-B*y^2) := by
  simpa using integrable_rpow_mul_exp_neg_mul_sq h (s := n) (by linarith [n.cast_nonneg (α := ℝ)])
lemma gd (n : ℕ) (B y : ℝ) : HasDerivAt (fun y : ℝ => y^n * exp (-B*y^2)) (n * (y^(n-1) * exp (-B*y^2)) - 2*B*(y^(n+1) * exp (-B*y^2))) y :=
  ((hasDerivAt_pow n y).mul ((hasDerivAt_pow 2 y).const_mul (-B)).exp).congr_deriv (by simp; ring)
lemma grec (n : ℕ) {B : ℝ} (h : 0 < B) : ∫ y : ℝ, y^(n+1) * exp (-B*y^2) = n/(2*B) * ∫ y : ℝ, y^(n-1) * exp (-B*y^2) := by
  have := integral_eq_zero_of_hasDerivAt_of_integrable (gd n B) (((gi _ h).const_mul _).sub ((gi _ h).const_mul _)) (gi n h)
  --> this : ∫ (x : ℝ), ↑n * (x ^ (n - 1) * rexp (-B * x ^ 2)) - 2 * B * (x ^ (n + 1) * rexp (-B * x ^ 2)) = 0
  rw [integral_sub ((gi _ h).const_mul _) ((gi _ h).const_mul _), integral_const_mul, integral_const_mul] at this
  --> this : (↑n * ∫ (a : ℝ), a ^ (n - 1) * rexp (-B * a ^ 2)) - 2 * B * ∫ (a : ℝ), a ^ (n + 1) * rexp (-B * a ^ 2) = 0
  rw [div_mul_eq_mul_div, eq_div_iff (by positivity)]; /-> ⊢ (∫ (y : ℝ), y ^ (n + 1) * rexp (-B * y ^ 2)) * (2 * B) = ↑n * ∫ (y : ℝ), y ^ (n - 1) * rexp (-B * y ^ 2) -/ linarith
lemma g4 {B : ℝ} (h : 0 < B) (C : ℝ) (p : Fin 5 → ℝ) (f : ℝ → ℝ) (hf : ∀ y, f (y + C) = ∑ i, p i * (y^i.val * exp (-B*y^2))) :
    Integrable f ∧ ∫ y, f y = √(π/B) * (p 0 + p 2/(2*B) + 3*p 4/(4*B^2)) := by
  have I := fun (i : Fin 5) (_ : i ∈ univ) => (gi i h).const_mul (p i)
  --> I : ∀ i ∈ univ, Integrable (fun x => p i * (x ^ ↑i * rexp (-B * x ^ 2))) volume
  constructor
  --> ⊢ Integrable f volume
  · have := (integrable_finset_sum _ I).comp_sub_right C
    --> this : Integrable (fun t => ∑ i, p i * ((t - C) ^ ↑i * rexp (-B * (t - C) ^ 2))) volume
    simpa only [← hf, sub_add_cancel] using this
  --> ⊢ ∫ (y : ℝ), f y = √(π / B) * (p 0 + p 2 / (2 * B) + 3 * p 4 / (4 * B ^ 2))
  rw [← integral_add_right_eq_self _ C]; simp only [hf]
  --> ⊢ ∫ (x : ℝ), ∑ i, p i * (x ^ ↑i * rexp (-B * x ^ 2)) ∂volume = …
  rw [integral_finset_sum _ I]; simp only [integral_const_mul, Fin.sum_univ_five]
  --> ⊢ ((((p 0 * ∫ (a : ℝ), a ^ ↑0 * rexp (-B * a ^ 2)) + p 1 * ∫ (a : ℝ), a ^ ↑1 * rexp (-B * a ^ 2)) + p 2 * ∫ (a : ℝ), a ^ ↑2 * rexp (-B * a ^ 2)) + p 3 * ∫ (a : ℝ), a ^ ↑3 * rexp (-B * a ^ 2)) + p 4 * ∫ (a : ℝ), a ^ ↑4 * rexp (-B * a ^ 2) = …
  erw [grec 3 h, grec 2 h, grec 1 h, grec 0 h]
  --> ⊢ … + p 1 * (↑0 / (2 * B) * ∫ (y : ℝ), y ^ (0 - 1) * rexp (-B * y ^ 2)) + p 2 * (↑1 / (2 * B) * ∫ (y : ℝ), y ^ (1 - 1) * rexp (-B * y ^ 2)) + p 3 * (↑2 / (2 * B) * (↑0 / (2 * B) * ∫ (y : ℝ), y ^ (0 - 1) * rexp (-B * y ^ 2))) + p 4 * (↑3 / (2 * B) * (↑1 / (2 * B) * ∫ (y : ℝ), y ^ (1 - 1) * rexp (-B * y ^ 2))) = …
  simp only [Fin.val_zero, Nat.sub_self, pow_zero, one_mul, integral_gaussian]; push_cast; /-> ⊢ p 0 * √(π / B) + p 1 * (0 / (2 * B) * ∫ (y : ℝ), y ^ 0 * rexp (-B * y ^ 2)) + p 2 * (1 / (2 * B) * √(π / B)) + p 3 * (2 / (2 * B) * (0 / (2 * B) * ∫ (y : ℝ), y ^ 0 * rexp (-B * y ^ 2))) + p 4 * (3 / (2 * B) * (1 / (2 * B) * √(π / B))) = … -/ ring
lemma radi (n : ℕ) {A : ℝ} (h : 0 < A) : ∫ r in Set.Ioi (0:ℝ), r^(2*n+1) * exp (-A*r^2) = n.factorial / (2*A^(n+1)) := by
  have := integral_rpow_mul_exp_neg_mul_rpow (p := 2) (q := (2*n+1:ℕ)) two_pos (by linarith [(2*n+1).cast_nonneg (α := ℝ)]) h
  --> this : ∫ (x : ℝ) in Set.Ioi 0, x ^ ↑(2 * n + 1) * rexp (-A * x ^ 2) = A ^ (-(↑(2 * n + 1) + 1) / 2) * (1 / 2) * Gamma ((↑(2 * n + 1) + 1) / 2)
  simp only [rpow_natCast, rpow_two] at this
  --> this : ∫ (x : ℝ) in Set.Ioi 0, x ^ (2 * n + 1) * rexp (-A * x ^ 2) = …
  rw [this, neg_div, show (((2*n+1:ℕ):ℝ)+1)/2 = n+1 by push_cast; ring, Real.Gamma_nat_eq_factorial, rpow_neg h.le, rpow_add_one h.ne', rpow_natCast]; /-> ⊢ (A ^ n * A)⁻¹ * (1 / 2) * ↑n.factorial = ↑n.factorial / (2 * A ^ (n + 1)) -/ ring
def zg (b c z : ℝ) := exp (-b*(z-c)^2)
def zw (b c b' c' : ℝ) := exp (-b*b'/(b+b')*(c-c')^2)
def zc (b c b' c' : ℝ) := (b*c+b'*c')/(b+b')
lemma zg_mul {b b' : ℝ} (h : 0 < b + b') (c c' z) : zg b c z * zg b' c' z = zw b c b' c' * zg (b+b') (zc b c b' c') z := by
  simp only [zg, zw, zc, ← exp_add]; congr 1; field_simp; ring
lemma zg_int (b c) : ∫ z, zg b c z = √(π/b) := (integral_sub_right_eq_self (fun z => exp (-b*z^2)) c).trans (integral_gaussian b)
lemma zg_I {b} (h : 0 < b) (c) : Integrable (zg b c) := (integrable_exp_neg_mul_sq h).comp_sub_right c
def zo (b c b' c' : ℝ) := √(π/(b+b')) * zw b c b' c'
lemma zo_int {b b' : ℝ} (h : 0 < b + b') (c c') : ∫ z, zg b c z * zg b' c' z = zo b c b' c' := by
  simp only [zg_mul h, integral_const_mul, zg_int, zo]; /-> ⊢ zw b c b' c' * √(π / (b + b')) = √(π / (b + b')) * zw b c b' c' -/ ring
def Zf (b c p q z : ℝ) := (p + q*(z-c)^2) * zg b c z
def zi (b c p q b' c' p' q' : ℝ) :=
  let d := zc b c b' c' - c; let e := zc b c b' c' - c'; let s := 1/(2*(b+b'))
  zo b c b' c' * ((p+q*(d^2+s))*(p'+q'*(e^2+s)) + q*q'*s*(4*d*e+2*s))
lemma zi_int {b b' : ℝ} (h : 0 < b + b') (c p q c' p' q') : Integrable (fun z => Zf b c p q z * Zf b' c' p' q' z) ∧ ∫ z, Zf b c p q z * Zf b' c' p' q' z = zi b c p q b' c' p' q' := by
  let d := zc b c b' c' - c; let e := zc b c b' c' - c'
  refine (g4 h (zc b c b' c') (fun i => zw b c b' c' * ![(p+q*d^2)*(p'+q'*e^2), 2*q*d*(p'+q'*e^2)+2*q'*e*(p+q*d^2), q*(p'+q'*e^2)+q'*(p+q*d^2)+4*q*q'*d*e, 2*q*q'*(d+e), q*q'] i) _ fun y => ?_).imp_right fun k => k.trans ?_
  --> y : ℝ
  --> ⊢ Zf b c p q (y + zc b c b' c') * Zf b' c' p' q' (y + zc b c b' c') = ∑ i, zw b c b' c' * ![(p + q * d ^ 2) * (p' + q' * e ^ 2), 2 * q * d * (p' + q' * e ^ 2) + 2 * q' * e * (p + q * d ^ 2), q * (p' + q' * e ^ 2) + q' * (p + q * d ^ 2) + 4 * q * q' * d * e, 2 * q * q' * (d + e), q * q'] i * (y ^ ↑i * rexp (-(b + b') * y ^ 2))
  · rw [Zf, Zf, mul_mul_mul_comm, zg_mul h]; simp [Fin.sum_univ_five, zg, d, e]; ring
  · simp [zi, zo, d, e, -sqrt_div, -sqrt_div']; field_simp; ring
lemma z1_int {b b' : ℝ} (h : 0 < b + b') (c c') : Integrable (fun z => (-2*b*(z-c)*zg b c z) * (-2*b'*(z-c')*zg b' c' z)) ∧ ∫ z, (-2*b*(z-c)*zg b c z) * (-2*b'*(z-c')*zg b' c' z) = zo b c b' c' * (4*b*b'*((zc b c b' c' - c)*(zc b c b' c' - c')+1/(2*(b+b')))) := by
  let d := zc b c b' c' - c; let e := zc b c b' c' - c'
  refine (g4 h (zc b c b' c') (fun i => 4*b*b'*zw b c b' c' * ![d*e,d+e,1,0,0] i) _ fun y => ?_).imp_right fun k => k.trans ?_
  --> y : ℝ
  --> ⊢ -2 * b * (y + zc b c b' c' - c) * zg b c (y + zc b c b' c') * (-2 * b' * (y + zc b c b' c' - c') * zg b' c' (y + zc b c b' c')) = ∑ i, 4 * b * b' * zw b c b' c' * ![d * e, d + e, 1, 0, 0] i * (y ^ ↑i * rexp (-(b + b') * y ^ 2))
  · rw [mul_mul_mul_comm, zg_mul h]; simp [Fin.sum_univ_five, zg, d, e]; /-> ⊢ 2 * b * (y + zc b c b' c' - c) * (2 * b' * (y + zc b c b' c' - c')) * (zw b c b' c' * rexp ((-b' + -b) * y ^ 2)) = 4 * b * b' * zw b c b' c' * ((zc b c b' c' - c) * (zc b c b' c' - c')) * rexp ((-b' + -b) * y ^ 2) + 4 * b * b' * zw b c b' c' * (zc b c b' c' - c + (zc b c b' c' - c')) * (y * rexp ((-b' + -b) * y ^ 2)) + 4 * b * b' * zw b c b' c' * (y ^ 2 * rexp ((-b' + -b) * y ^ 2)) -/ ring
  --> k : ∫ (y : ℝ), -2 * b * (y - c) * zg b c y * (-2 * b' * (y - c') * zg b' c' y) = √(π / (b + b')) * (4 * b * b' * zw b c b' c' * ![d * e, d + e, 1, 0, 0] 0 + 4 * b * b' * zw b c b' c' * ![d * e, d + e, 1, 0, 0] 2 / (2 * (b + b')) + 3 * (4 * b * b' * zw b c b' c' * ![d * e, d + e, 1, 0, 0] 4) / (4 * (b + b') ^ 2))
  --> ⊢ √(π / (b + b')) * (4 * b * b' * zw b c b' c' * ![d * e, d + e, 1, 0, 0] 0 + 4 * b * b' * zw b c b' c' * ![d * e, d + e, 1, 0, 0] 2 / (2 * (b + b')) + 3 * (4 * b * b' * zw b c b' c' * ![d * e, d + e, 1, 0, 0] 4) / (4 * (b + b') ^ 2)) = …
  · simp [zo, d, e, -sqrt_div, -sqrt_div']; /-> ⊢ √(π / (b + b')) * (4 * b * b' * zw b c b' c' * ((zc b c b' c' - c) * (zc b c b' c' - c')) + 4 * b * b' * zw b c b' c' / (2 * (b + b'))) = √(π / (b + b')) * zw b c b' c' * (4 * b * b' * (… + (b + b')⁻¹ * 2⁻¹)) -/ field_simp
def mono (a b : ℕ) (A : ℝ) (w : ℂ) : ℂ := w^a * conj w^b * (exp (-A*‖w‖^2) : ℝ)
def cm (a b : ℕ) (A : ℝ) : ℝ := if a = b then π * a.factorial / A^(a+1) else 0
lemma mono_int (a b) {A} (h : 0 < A) : ∫ w, mono a b A w = cm a b A := by
  rw [← Complex.integral_comp_polarCoord_symm]
  --> ⊢ ∫ (p : ℝ × ℝ) in polarCoord.target, p.1 • mono a b A (↑Complex.polarCoord.symm p) = ↑(cm a b A)
  have : ∀ p : ℝ × ℝ, p.1 • mono a b A (Complex.polarCoord.symm p) = ((p.1^(a+b+1) * exp (-A*p.1^2) : ℝ) : ℂ) * Complex.exp ((((a:ℂ)-b) * Complex.I) * p.2) := by
    intro p
    --> p : ℝ × ℝ
    rw [mono, Complex.norm_polarCoord_symm, sq_abs, Complex.polarCoord_symm_apply, Complex.ofReal_cos, Complex.ofReal_sin, ← Complex.exp_mul_I,
      show ((a:ℂ)-b) * Complex.I * p.2 = a * (p.2 * Complex.I) + b * conj (p.2 * Complex.I) by simp; ring, Complex.exp_add, Complex.exp_nat_mul, Complex.exp_nat_mul, Complex.exp_conj]
    --> ⊢ p.1 • ((↑p.1 * Complex.exp (↑p.2 * Complex.I)) ^ a * (starRingEnd ℂ) (↑p.1 * Complex.exp (↑p.2 * Complex.I)) ^ b * ↑(rexp (-A * p.1 ^ 2))) = … * (Complex.exp (↑p.2 * Complex.I) ^ a * (starRingEnd ℂ) (Complex.exp (↑p.2 * Complex.I)) ^ b)
    simp; /-> ⊢ ↑p.1 * (… * (↑p.1 * …) ^ b * Complex.exp (-(↑A * ↑p.1 ^ 2))) = ↑p.1 ^ (a + b + 1) * Complex.exp (-(↑A * ↑p.1 ^ 2)) * (Complex.exp (↑p.2 * Complex.I) ^ a * (starRingEnd ℂ) (Complex.exp (↑p.2 * Complex.I)) ^ b) -/ ring
  simp only [this]
  --> ⊢ ∫ (p : ℝ × ℝ) in polarCoord.target, ↑(p.1 ^ (a + b + 1) * rexp (-A * p.1 ^ 2)) * Complex.exp ((↑a - ↑b) * Complex.I * ↑p.2) = ↑(cm a b A)
  refine (setIntegral_prod_mul (fun r : ℝ => ((r^(a+b+1) * exp (-A*r^2) : ℝ) : ℂ)) (fun t : ℝ => Complex.exp ((((a:ℂ)-b) * Complex.I) * t)) (Set.Ioi 0) (Set.Ioo (-π) π)).trans ?_
  --> ⊢ (∫ (x : ℝ) in Set.Ioi 0, ↑(x ^ (a + b + 1) * rexp (-A * x ^ 2)) ∂volume) * ∫ (y : ℝ) in Set.Ioo (-π) π, Complex.exp ((↑a - ↑b) * Complex.I * ↑y) ∂volume = ↑(cm a b A)
  rw [integral_complex_ofReal, ← integral_Ioc_eq_integral_Ioo, ← intervalIntegral.integral_of_le (by linarith [pi_pos]), cm]
  --> ⊢ ↑(∫ (x : ℝ) in Set.Ioi 0, x ^ (a + b + 1) * rexp (-A * x ^ 2) ∂volume) * ∫ (x : ℝ) in -π..π, Complex.exp ((↑a - ↑b) * Complex.I * ↑x) = ↑(if a = b then π * ↑a.factorial / A ^ (a + 1) else 0)
  split_ifs with e
  --> e : a = b  ⊢ … = ↑(π * ↑a.factorial / A ^ (a + 1))
  · rw [e, ← two_mul, radi b h]; simp; /-> ⊢ ↑b.factorial / (2 * ↑A ^ (b + 1)) * (↑π + ↑π) = ↑π * ↑b.factorial / ↑A ^ (b + 1) -/ ring
  --> e : ¬a = b
  --> ⊢ ↑(∫ (x : ℝ) in Set.Ioi 0, x ^ (a + b + 1) * rexp (-A * x ^ 2) ∂volume) * ∫ (x : ℝ) in -π..π, Complex.exp ((↑a - ↑b) * Complex.I * ↑x) = ↑0
  · rw [integral_exp_mul_complex (by simp [sub_eq_zero, e]), (Complex.exp_eq_exp_iff_exists_int (x := _ * (π:ℂ)) (y := ((a:ℂ)-b) * Complex.I * (-π:ℝ))).2 ⟨(a:ℤ)-b, by push_cast; ring⟩]; /-> ⊢ … * ((Complex.exp ((↑a - ↑b) * Complex.I * ↑(-π)) - Complex.exp ((↑a - ↑b) * Complex.I * ↑(-π))) / ((↑a - ↑b) * Complex.I)) = ↑0 -/ simp
@[fun_prop] lemma mono_c (a b A) : Continuous (mono a b A) := by unfold mono; fun_prop
lemma mono_mul (a b c d A B w) : mono a b A w * mono c d B w = mono (a+c) (b+d) (A+B) w := by
  simp only [mono, neg_add, add_mul, exp_add, Complex.ofReal_mul]; ring
lemma mono_conj (a b A w) : conj (mono a b A w) = mono b a A w := by
  simp only [mono, map_mul, map_pow, Complex.conj_conj, Complex.conj_ofReal]; ring
lemma mono_2 (a b) {A} (h : 0 < A) : MemLp (mono a b A) 2 := by
  rw [memLp_two_iff_integrable_sq_norm (mono_c ..).aestronglyMeasurable]
  --> ⊢ Integrable (fun x => ‖mono a b A x‖ ^ 2) volume
  have : Integrable (fun w => conj (mono a b A w) * mono a b A w) := .of_integral_ne_zero (by
    --> ⊢ ∫ (a_1 : ℂ), (starRingEnd ℂ) (mono a b A a_1) * mono a b A a_1 ≠ 0
    simp only [mono_conj, mono_mul]; rw [mono_int _ _ (by positivity), cm, if_pos (add_comm ..), Complex.ofReal_ne_zero]; /-> ⊢ π * ↑(b + a).factorial / (A + A) ^ (b + a + 1) ≠ 0 -/ positivity)
  simpa [sq] using this.norm
lemma mono_I (a b) {A} (h : 0 < A) : Integrable (mono a b A) := by
  simpa [mono_conj, mono_mul] using l2mul (mono_2 0 0 (half_pos h)) (mono_2 a b (half_pos h))
lemma int_ss {α} [MeasurableSpace α] {μ : Measure α} {ι κ} (s : Finset ι) (t : Finset κ) (c : ι → κ → ℂ) (f : ι → κ → α → ℂ) (h : ∀ i j, Integrable (f i j) μ) :
    ∫ x, ∑ i ∈ s, ∑ j ∈ t, c i j * f i j x ∂μ = ∑ i ∈ s, ∑ j ∈ t, c i j * ∫ x, f i j x ∂μ := by
  simp only [← sum_product', ← integral_const_mul]; /-> ⊢ ∫ (x : α), ∑ x_1 ∈ s ×ˢ t, c x_1.1 x_1.2 * f x_1.1 x_1.2 x ∂μ = ∑ x ∈ s ×ˢ t, ∫ (a : α), c x.1 x.2 * f x.1 x.2 a ∂μ -/ exact integral_finset_sum _ fun _ _ => (h _ _).const_mul _
def TR (a b c d : ℕ) (A B t : ℝ) : ℝ := ∑ i ∈ range (c+1), ∑ j ∈ range (d+1), c.choose i * d.choose j * (t/(B+t))^((c-i)+(d-j)) * cm i j (B+t) * cm (a+(c-i)) (b+(d-j)) (A+B*(t/(B+t)))
lemma TR_int (a b c d) {A B t : ℝ} (hA : 0 < A) (hB : 0 < B) (ht : 0 ≤ t) :
    ∫ w, ∫ v, mono a b A w * mono c d B v * (exp (-t*‖w-v‖^2) : ℝ) = TR a b c d A B t := by
  unfold TR
  --> ⊢ … = ↑(∑ i ∈ range (c + 1), ∑ j ∈ range (d + 1), ↑(c.choose i) * ↑(d.choose j) * (t / (B + t)) ^ (c - i + (d - j)) * cm i j (B + t) * cm (a + (c - i)) (b + (d - j)) (A + B * (t / (B + t))))
  have hq : 0 < B + t := by positivity
  have hp : 0 < A+B*(t/(B+t)) := by positivity
  generalize hk : t/(B+t) = k at hp
  --> k : ℝ;  hk : t / (B + t) = k;  hp : 0 < A + B * k
  --> ⊢ … = ↑(∑ i ∈ range (c + 1), ∑ j ∈ range (d + 1), ↑(c.choose i) * ↑(d.choose j) * k ^ (c - i + (d - j)) * cm i j (B + t) * cm (a + (c - i)) (b + (d - j)) (A + B * k))
  have e : ∀ w v : ℂ, mono a b A w * mono c d B (v+k*w) * (exp (-t*‖w-(v+k*w)‖^2) : ℝ) = ∑ i ∈ range (c+1), ∑ j ∈ range (d+1), (c.choose i * d.choose j * (k:ℂ)^((c-i)+(d-j)) * mono (a+(c-i)) (b+(d-j)) (A+B*k) w) * mono i j (B+t) v := by
    intro w v
    --> w v : ℂ
    have : exp (-A*‖w‖^2) * exp (-B*‖v+k*w‖^2) * exp (-t*‖w-(v+k*w)‖^2) = exp (-(A+B*k)*‖w‖^2) * exp (-(B+t)*‖v‖^2) := by
      simp only [← exp_add]; congr 1; simp [Complex.sq_norm, Complex.normSq_apply]; subst hk; field_simp; /-> hp : 0 < A + B * (t / (B + t))  ⊢ -(A * (w.re ^ 2 + w.im ^ 2) * (B + t) ^ 2) + -(B * ((v.re * (B + t) + w.re * t) ^ 2 + ((B + t) * v.im + w.im * t) ^ 2)) + -(t * ((w.re * (B + t) - (v.re * (B + t) + w.re * t)) ^ 2 + (w.im * (B + t) - ((B + t) * v.im + w.im * t)) ^ 2)) = (B + t) * ((w.re ^ 2 + w.im ^ 2) * (-(B * t) + -(A * (B + t))) + (B + t) * (-t + -B) * (v.re ^ 2 + v.im ^ 2)) -/ ring
    trans (v+k*w)^c * ((conj v+k*conj w)^d * (w^a*conj w^b * (exp (-(A+B*k)*‖w‖^2) * exp (-(B+t)*‖v‖^2) : ℝ)))
    --> ⊢ … = (v + ↑k * w) ^ c * (((starRingEnd ℂ) v + ↑k * (starRingEnd ℂ) w) ^ d * (w ^ a * (starRingEnd ℂ) w ^ b * ↑(rexp (-(A + B * k) * ‖w‖ ^ 2) * rexp (-(B + t) * ‖v‖ ^ 2))))
    · rw [← this]; simp only [mono, map_add, map_mul, Complex.conj_ofReal, Complex.ofReal_mul]; /-> ⊢ w ^ a * (starRingEnd ℂ) w ^ b * ↑(rexp (-A * ‖w‖ ^ 2)) * ((v + ↑k * w) ^ c * … * ↑(rexp (-B * ‖v + ↑k * w‖ ^ 2))) * ↑(rexp (-t * ‖w - (v + ↑k * w)‖ ^ 2)) = (v + ↑k * w) ^ c * (((starRingEnd ℂ) v + ↑k * (starRingEnd ℂ) w) ^ d * (w ^ a * (starRingEnd ℂ) w ^ b * (↑(rexp (-A * ‖w‖ ^ 2)) * ↑(rexp (-B * ‖v + ↑k * w‖ ^ 2)) * ↑(rexp (-t * ‖w - (v + ↑k * w)‖ ^ 2))))) -/ ring
    --> ⊢ (v + ↑k * w) ^ c * (((starRingEnd ℂ) v + ↑k * (starRingEnd ℂ) w) ^ d * (w ^ a * (starRingEnd ℂ) w ^ b * ↑(rexp (-(A + B * k) * ‖w‖ ^ 2) * rexp (-(B + t) * ‖v‖ ^ 2)))) = …
    rw [add_pow, sum_mul]; refine sum_congr rfl fun i _ => ?_
    --> i : ℕ;  x✝ : i ∈ range (c + 1)  ⊢ v ^ i * (↑k * w) ^ (c - i) * ↑(c.choose i) * … = …
    rw [add_pow, sum_mul, mul_sum]; refine sum_congr rfl fun j _ => ?_
    --> j : ℕ;  x✝ : j ∈ range (d + 1)
    --> ⊢ … * ((starRingEnd ℂ) v ^ j * (↑k * (starRingEnd ℂ) w) ^ (d - j) * ↑(d.choose j) * …) = …
    simp only [mono, Complex.ofReal_mul]; /-> ⊢ … * (… * (w ^ a * (starRingEnd ℂ) w ^ b * (↑(rexp (-(A + B * k) * ‖w‖ ^ 2)) * ↑(rexp (-(B + t) * ‖v‖ ^ 2))))) = … * (w ^ (a + (c - i)) * (starRingEnd ℂ) w ^ (b + (d - j)) * ↑(rexp (-(A + B * k) * ‖w‖ ^ 2))) * (v ^ i * (starRingEnd ℂ) v ^ j * ↑(rexp (-(B + t) * ‖v‖ ^ 2))) -/ ring
  trans ∫ w, ∑ i ∈ range (c+1), ∑ j ∈ range (d+1), (c.choose i * d.choose j * (k:ℂ)^((c-i)+(d-j)) * cm i j (B+t)) * mono (a+(c-i)) (b+(d-j)) (A+B*k) w
  --> ⊢ … = ∫ (w : ℂ), ∑ i ∈ range (c + 1), ∑ j ∈ range (d + 1), ↑(c.choose i) * ↑(d.choose j) * ↑k ^ (c - i + (d - j)) * ↑(cm i j (B + t)) * mono (a + (c - i)) (b + (d - j)) (A + B * k) w
  · congr 1; ext w; rw [← integral_add_right_eq_self _ (k*w)]; simp only [e]
    --> w : ℂ
    --> ⊢ ∫ (x : ℂ), ∑ i ∈ range (c + 1), ∑ j ∈ range (d + 1), … * … * mono i j (B + t) x ∂volume = ∑ i ∈ range (c + 1), ∑ j ∈ range (d + 1), ↑(c.choose i) * ↑(d.choose j) * ↑k ^ (c - i + (d - j)) * ↑(cm i j (B + t)) * mono (a + (c - i)) (b + (d - j)) (A + B * k) w
    rw [int_ss _ _ _ _ fun _ _ => mono_I _ _ hq]; simp only [mono_int _ _ hq]
    --> ⊢ ∑ x ∈ range (c + 1), ∑ x_1 ∈ range (d + 1), ↑(c.choose x) * ↑(d.choose x_1) * ↑k ^ (c - x + (d - x_1)) * mono (a + (c - x)) (b + (d - x_1)) (A + B * k) w * ↑(cm x x_1 (B + t)) = …
    exact sum_congr rfl fun _ _ => sum_congr rfl fun _ _ => by ring
  --> ⊢ ∫ (w : ℂ), ∑ i ∈ range (c + 1), ∑ j ∈ range (d + 1), ↑(c.choose i) * ↑(d.choose j) * ↑k ^ (c - i + (d - j)) * ↑(cm i j (B + t)) * mono (a + (c - i)) (b + (d - j)) (A + B * k) w = …
  rw [int_ss _ _ _ _ fun _ _ => mono_I _ _ hp]; /-> ⊢ ∑ i ∈ range (c + 1), ∑ j ∈ range (d + 1), … * ∫ (x : ℂ), mono (a + (c - i)) (b + (d - j)) (A + B * k) x = … -/ simp [mono_int _ _ hp]
lemma cm_s (a b A) : cm a b A = cm b a A := by unfold cm; grind
lemma TR_conj (a b c d A B t) : TR a b c d A B t = TR b a d c A B t := by
  unfold TR; rw [sum_comm]; refine sum_congr rfl fun i _ => sum_congr rfl fun j _ => ?_
  --> i : ℕ;  x✝¹ : i ∈ range (d + 1);  j : ℕ;  x✝ : j ∈ range (c + 1)
  --> ⊢ ↑(c.choose j) * ↑(d.choose i) * (t / (B + t)) ^ (c - j + (d - i)) * cm j i (B + t) * cm (a + (c - j)) (b + (d - i)) (A + B * (t / (B + t))) = ↑(d.choose i) * ↑(c.choose j) * (t / (B + t)) ^ (d - i + (c - j)) * cm i j (B + t) * cm (b + (d - i)) (a + (c - j)) (A + B * (t / (B + t)))
  rw [cm_s j, cm_s (a+_)]; /-> ⊢ … * cm i j (B + t) * … = ↑(d.choose i) * ↑(c.choose j) * (t / (B + t)) ^ (d - i + (c - j)) * cm i j (B + t) * cm (b + (d - i)) (a + (c - j)) (A + B * (t / (B + t))) -/ ring
lemma TR_zero {a b c d} (h : a + c ≠ b + d) (A B t) : TR a b c d A B t = 0 := by
  refine sum_eq_zero fun i hi => sum_eq_zero fun j hj => ?_
  --> i : ℕ;  hi : i ∈ range (c + 1);  j : ℕ;  hj : j ∈ range (d + 1)
  --> ⊢ ↑(c.choose i) * ↑(d.choose j) * (t / (B + t)) ^ (c - i + (d - j)) * cm i j (B + t) * cm (a + (c - i)) (b + (d - j)) (A + B * (t / (B + t))) = 0
  simp only [mem_range] at hi hj; unfold cm; /-> hi : i < c + 1;  hj : j < d + 1  ⊢ ((… * if i = j then π * ↑i.factorial / (B + t) ^ (i + 1) else 0) * if a + (c - i) = b + (d - j) then π * ↑(a + (c - i)).factorial / (A + B * (t / (B + t))) ^ (a + (c - i) + 1) else 0) = 0 -/ split_ifs <;> first | omega | simp
lemma TR_swap (a b c d) {A B t : ℝ} (hA : 0 < A) (hB : 0 < B) (ht : 0 ≤ t) : TR a b c d A B t = TR c d a b B A t := by
  apply Complex.ofReal_injective
  --> ⊢ ↑(TR a b c d A B t) = ↑(TR c d a b B A t)
  rw [← TR_int _ _ _ _ hA hB ht, ← TR_int _ _ _ _ hB hA ht, integral_integral_swap]
  --> ⊢ ∫ (y : ℂ) (x : ℂ), mono a b A x * mono c d B y * ↑(rexp (-t * ‖x - y‖ ^ 2)) = ∫ (w : ℂ) (v : ℂ), mono c d B w * mono a b A v * ↑(rexp (-t * ‖w - v‖ ^ 2))
  · congr 1; ext w; congr 1; ext v; rw [norm_sub_rev]; /-> w v : ℂ  ⊢ mono a b A v * mono c d B w * ↑(rexp (-t * ‖w - v‖ ^ 2)) = … -/ ring
  --> ⊢ Integrable (uncurry fun w v => mono a b A w * mono c d B v * ↑(rexp (-t * ‖w - v‖ ^ 2))) (volume.prod volume)
  · refine ((mono_I a b hA).mul_prod (mono_I c d hB)).mul_bdd (c := 1) (Continuous.aestronglyMeasurable (by fun_prop)) (.of_forall fun z => ?_)
    --> z : ℂ × ℂ  ⊢ ‖↑(rexp (-t * ‖z.1 - z.2‖ ^ 2))‖ ≤ 1
    rw [Complex.norm_real]; simp; /-> ⊢ 0 ≤ t * ‖z.1 - z.2‖ ^ 2 -/ positivity
lemma TR_eq (m a c A B t) : TR (a+m) a c (c+m) A B t = π^2 * ((t/(B+t))^m / ((B+t)^(c+1) * (A+B*(t/(B+t)))^(a+m+1)) *
    ∑ j ∈ range (c+1), (c.choose j * (c+m).choose j * j.factorial * (a+m+(c-j)).factorial : ℝ) * (t*(t/(B+t))/(A+B*(t/(B+t))))^(c-j)) := by
  simp only [TR, mul_sum]; refine sum_congr rfl fun i hi => ?_
  --> i : ℕ;  hi : i ∈ range (c + 1)
  --> ⊢ ∑ j ∈ range (c + m + 1), ↑(c.choose i) * ↑((c + m).choose j) * (t / (B + t)) ^ (c - i + (c + m - j)) * cm i j (B + t) * cm (a + m + (c - i)) (a + (c + m - j)) (A + B * (t / (B + t))) = π ^ 2 * (… * (↑(c.choose i) * ↑((c + m).choose i) * ↑i.factorial * ↑(a + m + (c - i)).factorial * … ^ (c - i)))
  obtain ⟨l, rfl⟩ := Nat.exists_eq_add_of_le (mem_range_succ_iff.1 hi)
  --> l : ℕ;  hi : i ∈ range (i + l + 1)
  --> ⊢ ∑ j ∈ range (i + l + m + 1), ↑((i + l).choose i) * ↑((i + l + m).choose j) * (t / (B + t)) ^ (i + l - i + (i + l + m - j)) * cm i j (B + t) * cm (a + m + (i + l - i)) (a + (i + l + m - j)) (A + B * (t / (B + t))) = π ^ 2 * ((t / (B + t)) ^ m / ((B + t) ^ (i + l + 1) * …) * (↑((i + l).choose i) * ↑((i + l + m).choose i) * ↑i.factorial * ↑(a + m + (i + l - i)).factorial * … ^ (i + l - i)))
  rw [sum_eq_single_of_mem i (by simp; omega) (fun j _ h => by simp [cm, h.symm]), show i+l+m-i = m+l by omega]
  --> ⊢ … * (t / (B + t)) ^ (i + l - i + (m + l)) * cm i i (B + t) * cm (a + m + (i + l - i)) (a + (m + l)) (A + B * (t / (B + t))) = π ^ 2 * ((t / (B + t)) ^ m / ((B + t) ^ (i + l + 1) * (A + B * (t / (B + t))) ^ (a + m + 1)) * (↑((i + l).choose i) * ↑((i + l + m).choose i) * ↑i.factorial * ↑(a + m + (i + l - i)).factorial * …))
  simp only [Nat.add_sub_cancel_left, cm, add_assoc, if_true]
  --> ⊢ ↑((i + l).choose i) * ↑((i + (l + m)).choose i) * (t / (B + t)) ^ (l + (m + l)) * (π * ↑i.factorial / (B + t) ^ (i + 1)) * (π * ↑(a + (m + l)).factorial / (A + B * (t / (B + t))) ^ (a + (m + (l + 1)))) = π ^ 2 * ((t / (B + t)) ^ m / ((B + t) ^ (i + (l + 1)) * (A + B * (t / (B + t))) ^ (a + (m + 1))) * (↑((i + l).choose i) * ↑((i + (l + m)).choose i) * ↑i.factorial * ↑(a + (m + l)).factorial * … ^ l))
  generalize A+B*(t/(B+t)) = p; generalize B+t = q; /-> p q : ℝ  ⊢ … * (t / q) ^ (l + (m + l)) * (π * ↑i.factorial / q ^ (i + 1)) * (π * ↑(a + (m + l)).factorial / p ^ (a + (m + (l + 1)))) = π ^ 2 * ((t / q) ^ m / (q ^ (i + (l + 1)) * p ^ (a + (m + 1))) * (… * (t * (t / q) / p) ^ l)) -/ ring
def mk3 (p : ℂ × ℝ) : Space := !₂[p.1.re, p.1.im, p.2]
def ww (x : Space) : ℂ := x 0 + x 1 * Complex.I
@[simp] lemma ww_mk (p) : ww (mk3 p) = p.1 := by simp [ww, mk3]
@[simp] lemma z_mk (p) : mk3 p 2 = p.2 := rfl
def mkE : ℂ × ℝ ≃ᵐ Space := ((MeasurableEquiv.prodComm.trans ((MeasurableEquiv.refl ℝ).prodCongr Complex.measurableEquivPi)).trans (MeasurableEquiv.piFinSuccAbove (fun _ : Fin 3 => ℝ) 2).symm).trans (MeasurableEquiv.toLp 2 _)
lemma mkE_eq : ⇑mkE = mk3 := by ext p i; /-> p : ℂ × ℝ;  i : Fin 3  ⊢ (mkE p).ofLp i = (mk3 p).ofLp i -/ fin_cases i <;> rfl
lemma mk_mp : MeasurePreserving mkE := (PiLp.volume_preserving_toLp (Fin 3)).comp ((volume_preserving_piFinSuccAbove (fun _ : Fin 3 => ℝ) 2).symm.comp (((MeasurePreserving.id volume).prod Complex.volume_preserving_equiv_pi).comp Measure.measurePreserving_swap))
lemma int_mk {E} [NormedAddCommGroup E] [NormedSpace ℝ E] (F : Space → E) : ∫ x, F x = ∫ p, F (mk3 p) := by rw [← mkE_eq, mk_mp.integral_comp']
lemma I_mk {E} [NormedAddCommGroup E] (F : Space → E) : Integrable F ↔ Integrable fun p => F (mk3 p) := by
  rw [← mkE_eq]; /-> ⊢ Integrable F volume ↔ Integrable (fun p => F (mkE p)) volume -/ exact (mk_mp.integrable_comp_emb mkE.measurableEmbedding).symm
def sep (f : ℂ → ℂ) (g : ℝ → ℝ) (x : Space) : ℂ := f (ww x) * g (x 2)
lemma sep_int (f g) : ∫ x, sep f g x = (∫ w, f w) * (∫ z, g z : ℝ) := by
  rw [int_mk, ← integral_complex_ofReal]; simp only [sep, ww_mk, z_mk]; exact integral_prod_mul f fun z => (g z : ℂ)
lemma sep_I {f g} (hf : Integrable f) (hg : Integrable g) : Integrable (sep f g) := by
  rw [I_mk]; simp only [sep, ww_mk, z_mk]; /-> ⊢ Integrable (fun p => f p.1 * ↑(g p.2)) volume -/ exact hf.mul_prod hg.ofReal
lemma nsq (x y : Space) : ‖x-y‖^2 = ‖ww x - ww y‖^2 + (x 2 - y 2)^2 := …  -- left out, as it's much like another proof
def ZZ (B C D E t : ℝ) := π * (exp (-(t*(B*D*(C-E)^2)/(B*D+t*(B+D)))) / √(B*D+t*(B+D)))
lemma ZZ_int {B D t : ℝ} (hB : 0 < B) (hD : 0 < D) (ht : 0 ≤ t) (C E) : ∫ z, ∫ y, zg B C z * (zg D E y * zg t z y) = ZZ B C D E t := by
  have : ∀ z, zw D E t z = zg (D*t/(D+t)) E z := fun z => by unfold zw zg; congr 1; /-> z : ℝ  ⊢ -D * t / (D + t) * (E - z) ^ 2 = -(D * t / (D + t)) * (z - E) ^ 2 -/ ring
  simp only [integral_const_mul, zo_int (show 0 < D+t by positivity), zo, this, mul_left_comm (zg B C _) √_]
  --> ⊢ √(π / (D + t)) * ∫ (a : ℝ), zg B C a * zg (D * t / (D + t)) E a = ZZ B C D E t
  rw [zo_int (by positivity), zo, ← mul_assoc, ← sqrt_mul (by positivity), show π/(D+t) * (π/(B+D*t/(D+t))) = π^2/(B*D+t*(B+D)) by field_simp; ring, sqrt_div (by positivity), sqrt_sq pi_pos.le, ZZ, div_mul_eq_mul_div, mul_div_assoc, zw]
  --> ⊢ π * (rexp (-B * (D * t / (D + t)) / (B + D * t / (D + t)) * (C - E) ^ 2) / √(B * D + t * (B + D))) = π * (rexp (-(t * (B * D * (C - E) ^ 2) / (B * D + t * (B + D)))) / √(B * D + t * (B + D)))
  congr 3; field_simp; /-> ⊢ -(t * (C - E) ^ 2 * (B * D + t * (B + D))) = -(t * (B * (D + t) + D * t) * (C - E) ^ 2) -/ ring
lemma eri_sep (a b c d) {A A' B D t : ℝ} (hA : 0 < A) (hA' : 0 < A') (hB : 0 < B) (hD : 0 < D) (ht : 0 ≤ t) (C E) :
    ∫ z : Space × Space, sep (mono a b A) (zg B C) z.1 * sep (mono c d A') (zg D E) z.2 * (exp (-t*‖z.1-z.2‖^2) : ℝ) = TR a b c d A A' t * ZZ B C D E t := by
  rw [Measure.volume_eq_prod, integral_prod]
  --> ⊢ ∫ (x : Space) (y : Space), sep (mono a b A) (zg B C) (x, y).1 * sep (mono c d A') (zg D E) (x, y).2 * ↑(rexp (-t * ‖(x, y).1 - (x, y).2‖ ^ 2)) = …
  · rw [← TR_int _ _ _ _ hA hA' ht, ← ZZ_int hB hD ht, ← sep_int]
    --> ⊢ … = ∫ (x : Space), sep (fun w => ∫ (v : ℂ), mono a b A w * mono c d A' v * ↑(rexp (-t * ‖w - v‖ ^ 2))) (fun z => ∫ (y : ℝ), zg B C z * (zg D E y * zg t z y)) x
    congr 1; ext x; refine Eq.trans ?_ (sep_int _ _); congr 1; ext y
    --> x y : Space
    --> ⊢ … = sep (fun v => mono a b A (ww x) * mono c d A' v * ↑(rexp (-t * ‖ww x - v‖ ^ 2))) (fun y => zg B C (x.ofLp 2) * (zg D E y * zg t (x.ofLp 2) y)) y
    simp only [sep, nsq, mul_add, exp_add, zg, Complex.ofReal_mul, sub_sq_comm (y 2) (x 2)]; /-> ⊢ mono a b A (ww x) * ↑(rexp (-B * (x.ofLp 2 - C) ^ 2)) * (mono c d A' (ww y) * ↑(rexp (-D * (y.ofLp 2 - E) ^ 2))) * (↑(rexp (-t * ‖ww x - ww y‖ ^ 2)) * ↑(rexp (-t * (x.ofLp 2 - y.ofLp 2) ^ 2))) = mono a b A (ww x) * mono c d A' (ww y) * ↑(rexp (-t * ‖ww x - ww y‖ ^ 2)) * (↑(rexp (-B * (x.ofLp 2 - C) ^ 2)) * (↑(rexp (-D * (y.ofLp 2 - E) ^ 2)) * ↑(rexp (-t * (x.ofLp 2 - y.ofLp 2) ^ 2)))) -/ ring
  --> ⊢ Integrable (fun z => …) (volume.prod volume)
  · refine ((sep_I (mono_I a b hA) (zg_I hB C)).mul_prod (sep_I (mono_I c d hA') (zg_I hD E))).mul_bdd (c := 1) (Continuous.aestronglyMeasurable (by fun_prop)) (.of_forall fun z => ?_)
    --> z : Space × Space  ⊢ ‖↑(rexp (-t * ‖z.1 - z.2‖ ^ 2))‖ ≤ 1
    rw [Complex.norm_real]; simp; positivity
end
noncomputable section
open Finset MeasureTheory Real
def J (a b : ℝ) (f : ℝ → ℝ) := ∫ x in a..b, f x
section
variable {a b : ℝ} {f g : ℝ → ℝ}
lemma J_add (hf : Continuous f) (hg : Continuous g) : J a b (fun x => f x + g x) = J a b f + J a b g := intervalIntegral.integral_add (hf.intervalIntegrable ..) (hg.intervalIntegrable ..)
lemma J_sub (hf : Continuous f) (hg : Continuous g) : J a b (fun x => f x - g x) = J a b f - J a b g := intervalIntegral.integral_sub (hf.intervalIntegrable ..) (hg.intervalIntegrable ..)
lemma J_mul (c) : J a b (fun x => c * f x) = c * J a b f := intervalIntegral.integral_const_mul ..
lemma J_mul' (c) : J a b (fun x => f x * c) = J a b f * c := intervalIntegral.integral_mul_const ..
lemma J_c (c) : J a b (fun _ => c) = (b-a) * c := by simp [J]
lemma J_id : J a b (fun x => x) = (b^2-a^2)/2 := integral_id
lemma J_lin (c : ℝ) : J a b (HMul.hMul c) = c * ((b^2-a^2)/2) := by rw [← J_id, ← J_mul]
lemma J_pow (n : ℕ) : J a b (fun x => x^n) = (b^(n+1)-a^(n+1))/(n+1) := integral_pow n
lemma J_le (h : a ≤ b) (k : ∀ x, a < x → x < b → f x ≤ g x) (hf : Continuous f := by fun_prop) (hg : Continuous g := by fun_prop) : J a b f ≤ J a b g :=
  intervalIntegral.integral_mono_on_of_le_Ioo h (hf.intervalIntegrable ..) (hg.intervalIntegrable ..) fun x h => k x h.1 h.2
lemma J_sp (m) (hf : Continuous f := by fun_prop) : J a b f = J a m f + J m b f := (intervalIntegral.integral_add_adjacent_intervals (hf.intervalIntegrable ..) (hf.intervalIntegrable ..)).symm
lemma J_ftc {F F' : ℝ → ℝ} (h : a ≤ b) (d : ∀ x ∈ Set.Icc a b, HasDerivAt F (F' x) x) (hf : Continuous f) (k : ∀ x ∈ Set.Ioo a b, F' x ≤ f x) : F b - F a ≤ J a b f :=
  intervalIntegral.sub_le_integral_of_hasDeriv_right_of_le h (fun x h => (d x h).continuousAt.continuousWithinAt) (fun x h => (d x (Set.Ioo_subset_Icc_self h)).hasDerivWithinAt) hf.integrableOn_Icc k
@[fun_prop] lemma J_cont {X} [TopologicalSpace X] {F : X → ℝ → ℝ} (h : Continuous fun p : X × ℝ => F p.1 p.2) : Continuous fun x => J a b (F x) :=
  intervalIntegral.continuous_parametric_intervalIntegral_of_continuous' h a b
lemma J_swap {c d} (h : a ≤ b) (k : c ≤ d) (F : ℝ → ℝ → ℝ) (hF : Continuous fun p : ℝ × ℝ => F p.1 p.2) : J a b (fun x => J c d fun y => F x y) = J c d fun y => J a b fun x => F x y := by
  simp only [J, intervalIntegral.integral_of_le h, intervalIntegral.integral_of_le k, ← integral_Icc_eq_integral_Ioc]
  --> ⊢ ∫ (x : ℝ) in Set.Icc a b, ∫ (x_1 : ℝ) in Set.Icc c d, F x x_1 ∂volume ∂volume = ∫ (x : ℝ) in Set.Icc c d, ∫ (x_1 : ℝ) in Set.Icc a b, F x_1 x ∂volume ∂volume
  apply integral_integral_swap; rw [Measure.prod_restrict]
  --> ⊢ Integrable (Function.uncurry F) ((volume.prod volume).restrict (Set.Icc a b ×ˢ Set.Icc c d))
  exact hF.continuousOn.integrableOn_compact (isCompact_Icc.prod isCompact_Icc)
lemma ricc {α β k e : ℝ} (h : a ≤ b) (d : ∀ x, HasDerivAt f (g x) x) (hg : Continuous g) (u : ℝ)
    (H : ∀ x ∈ Set.Icc a b, |k*(x-e)| ≤ 3/2 ∧ 0 ≤ α+β*x ∧ 0 ≤ β*k*tan (k*(x-e))) :
    -((α+β*b)*(k*tan (k*(b-e)))*(f b-u)^2) - -((α+β*a)*(k*tan (k*(a-e)))*(f a-u)^2) ≤ J a b (fun x => (α+β*x)*g x^2) - k^2 * J a b fun x => (α+β*x)*(f x-u)^2 := by
  have hf : Continuous f := continuous_iff_continuousAt.2 fun x => (d x).continuousAt
  have c : ∀ x ∈ Set.Icc a b, cos (k*(x-e)) ≠ 0 := fun x h => (cos_pos_of_mem_Ioo (abs_lt.1 (by linarith [(H x h).1, pi_gt_three]))).ne'
  rw [← J_mul, ← J_sub (by fun_prop) (by fun_prop)]
  --> ⊢ … ≤ J a b fun x => (α + β * x) * g x ^ 2 - k ^ 2 * ((α + β * x) * (f x - u) ^ 2)
  refine J_ftc (F := fun x => -((α+β*x)*(k*tan (k*(x-e)))*(f x-u)^2)) h (fun x hx => (((((hasDerivAt_id' x).const_mul β).const_add α).fun_mul ((HasDerivAt.comp (h₂ := tan) (h := fun x => k*(x-e)) x (hasDerivAt_tan (c x hx)) (((hasDerivAt_id' x).sub_const e).const_mul k)).const_mul k)).fun_mul (((d x).sub_const u).fun_pow 2)).fun_neg) (by fun_prop) fun x hx => ?_
  --> x : ℝ;  hx : x ∈ Set.Ioo a b
  --> ⊢ -((β * 1 * (k * (tan ∘ fun x => k * (x - e)) x) + (α + β * x) * (k * (1 / cos (k * (x - e)) ^ 2 * (k * 1)))) * (f x - u) ^ 2 + (α + β * x) * (k * (tan ∘ fun x => k * (x - e)) x) * (↑2 * (f x - u) ^ (2 - 1) * g x)) ≤ …
  have hx := Set.Ioo_subset_Icc_self hx
  --> hx : x ∈ Set.Icc a b
  rw [← inv_one_add_tan_sq (c x hx)]; simp
  --> ⊢ -((α + β * x) * (k * tan (k * (x - e))) * (2 * (f x - u) * g x)) ≤ … + (β * (k * tan (k * (x - e))) + (α + β * x) * (k * ((1 + tan (k * (x - e)) ^ 2) * k))) * (f x - u) ^ 2
  nlinarith [mul_nonneg (H x hx).2.1 (sq_nonneg (g x + k*tan (k*(x-e))*(f x-u))), mul_nonneg (H x hx).2.2 (sq_nonneg (f x-u))]
def ms (α β a b : ℝ) := (b-a)*(α+β*((a+b)/2))
def pC (α β a b : ℝ) := (b-a)^2/9*((α+β*b)/(α+β*((a+b)/2)))
def rs (α β a b e : ℝ) := (b-a)/3*(1/(α+β*e)+1/(2*(α+β*((a+b)/2))))
structure Wt (α β a b : ℝ) : Prop where
  h : a < b
  b0 : 0 ≤ β
  a0 : 0 ≤ α+β*a
  p : ∀ x, a < x → 0 < α+β*x
variable {α β : ℝ}
lemma Wt.m (w : Wt α β a b) : 0 < α+β*((a+b)/2) := w.p _ (by linarith [w.h])
lemma Wt.ms0 (w : Wt α β a b) : 0 < ms α β a b := mul_pos (sub_pos.2 w.h) w.m
lemma Wt.C0 (w : Wt α β a b) : 0 ≤ pC α β a b := by have := w.m; have := w.p b w.h; unfold pC; /-> this✝ : 0 < α + β * ((a + b) / 2);  this : 0 < α + β * b  ⊢ 0 ≤ (b - a) ^ 2 / 9 * ((α + β * b) / (α + β * ((a + b) / 2))) -/ positivity
lemma J_var (hf : Continuous f) (u) : J a b (fun x => (α+β*x)*(f x-u)^2) = J a b (fun x => (α+β*x)*f x^2) - 2*u*J a b (fun x => (α+β*x)*f x) + u^2*ms α β a b := by
  have : ∀ x, (α+β*x)*(f x-u)^2 = (α+β*x)*f x^2 - 2*u*((α+β*x)*f x) + u^2*(α+β*x) := fun x => by ring
  simp only [this]; simp (disch := fun_prop) only [J_add, J_sub, J_mul, J_c, J_id, J_lin, ms]; /-> ⊢ … + u ^ 2 * ((b - a) * α + β * ((b ^ 2 - a ^ 2) / 2)) = ((J a b fun x => (α + β * x) * f x ^ 2) - 2 * u * J a b fun x => (α + β * x) * f x) + u ^ 2 * ((b - a) * (α + β * ((a + b) / 2))) -/ ring
lemma poin (w : Wt α β a b) (d : ∀ x, HasDerivAt f (g x) x) (hg : Continuous g) :
    J a b (fun x => (α+β*x)*(f x-f ((a+b)/2))^2) ≤ pC α β a b * J a b fun x => (α+β*x)*g x^2 := by
  have hf : Continuous f := continuous_iff_continuousAt.2 fun x => (d x).continuousAt
  have wm := w.m; have wb := w.p b w.h; have h := sub_pos.2 w.h; have b0 := w.b0
  --> wm : 0 < α + β * ((a + b) / 2);  wb : 0 < α + β * b;  h : 0 < b - a;  b0 : 0 ≤ β
  obtain ⟨k, k0, hk⟩ : ∃ k : ℝ, 0 < k ∧ k*(b-a) = 3 := ⟨3/(b-a), by positivity, by field_simp⟩
  unfold pC; generalize hm : (a+b)/2 = m at *
  --> m : ℝ;  hm : (a + b) / 2 = m;  wm : 0 < α + β * m
  --> ⊢ (J a b fun x => (α + β * x) * (f x - f m) ^ 2) ≤ (b - a) ^ 2 / 9 * ((α + β * b) / (α + β * m)) * …
  have am : a ≤ m := by linarith
  have mb : m ≤ b := by linarith
  have h1 := ricc (α := α) (β := β) (k := k) (e := a) am d hg (f m) fun x ⟨p, q⟩ => by
    --> x : ℝ;  x✝ : x ∈ Set.Icc a m;  p : a ≤ x;  q : x ≤ m
    --> ⊢ |k * (x - a)| ≤ 3 / 2 ∧ 0 ≤ α + β * x ∧ 0 ≤ β * k * tan (k * (x - a))
    have p1 : 0 ≤ k*(x-a) := by nlinarith
    have p2 : k*(x-a) ≤ 3/2 := by nlinarith
    exact ⟨by rwa [abs_of_nonneg p1], by nlinarith [w.a0], mul_nonneg (by positivity) (tan_nonneg_of_nonneg_of_le_pi_div_two p1 (by linarith [pi_gt_three]))⟩
  --> h1 : -((α + β * m) * (k * tan (k * (m - a))) * (f m - f m) ^ 2) - -((α + β * a) * (k * tan (k * (a - a))) * (f a - f m) ^ 2) ≤ (J a m fun x => (α + β * x) * g x ^ 2) - k ^ 2 * J a m fun x => (α + β * x) * (f x - f m) ^ 2
  have h2 := ricc (α := 1) (β := 0) (k := k) (e := b) mb d hg (f m) fun x ⟨p, q⟩ => ⟨abs_le.2 ⟨by nlinarith, by nlinarith⟩, by simp, by simp⟩
  --> h2 : -((1 + 0 * b) * (k * tan (k * (b - b))) * (f b - f m) ^ 2) - -((1 + 0 * m) * (k * tan (k * (m - b))) * (f m - f m) ^ 2) ≤ (J m b fun x => (1 + 0 * x) * g x ^ 2) - k ^ 2 * J m b fun x => (1 + 0 * x) * (f x - f m) ^ 2
  simp at h1 h2
  --> h1 : (k ^ 2 * J a m fun x => (α + β * x) * (f x - f m) ^ 2) ≤ J a m fun x => (α + β * x) * g x ^ 2
  --> h2 : (k ^ 2 * J m b fun x => (f x - f m) ^ 2) ≤ J m b fun x => g x ^ 2
  have h3 : J m b (fun x => (α+β*x)*(f x-f m)^2) ≤ J m b (fun x => (α+β*b)*(f x-f m)^2) := J_le mb fun x _ _ => by gcongr
  have h4 : J m b (fun x => (α+β*m)*g x^2) ≤ J m b (fun x => (α+β*x)*g x^2) := J_le mb fun x _ _ => by gcongr
  have h5 : J a m (fun x => 0) ≤ J a m (fun x => (α+β*x)*g x^2) := J_le am fun x p _ => by have := w.p x p; /-> x : ℝ;  p : a < x;  x✝ : x < m;  this : 0 < α + β * x  ⊢ 0 ≤ (α + β * x) * g x ^ 2 -/ positivity
  rw [J_mul] at h3 h4; rw [J_c, mul_zero] at h5
  --> h3 : (J m b fun x => (α + β * x) * (f x - f m) ^ 2) ≤ (α + β * b) * J m b fun x => (f x - f m) ^ 2
  --> h4 : ((α + β * m) * J m b fun x => g x ^ 2) ≤ J m b fun x => (α + β * x) * g x ^ 2
  --> h5 : 0 ≤ J a m fun x => (α + β * x) * g x ^ 2
  have r1 : 1 ≤ (α+β*b)/(α+β*m) := (one_le_div wm).2 (by gcongr)
  rw [← div_mul_cancel₀ (α+β*b) wm.ne'] at h3
  --> h3 : … ≤ (α + β * b) / (α + β * m) * (α + β * m) * J m b fun x => (f x - f m) ^ 2
  generalize (α+β*b)/(α+β*m) = r at *
  --> r : ℝ
  --> h3 : (J m b fun x => (α + β * x) * (f x - f m) ^ 2) ≤ r * (α + β * m) * J m b fun x => (f x - f m) ^ 2
  --> r1 : 1 ≤ r
  --> ⊢ (J a b fun x => (α + β * x) * (f x - f m) ^ 2) ≤ (b - a) ^ 2 / 9 * r * J a b fun x => (α + β * x) * g x ^ 2
  rw [show (b-a)^2/9 = (k^2)⁻¹ by field_simp; nlinarith only [hk], mul_assoc, le_inv_mul_iff₀ (by positivity), J_sp (a := a) (b := b) m, J_sp (a := a) (b := b) m]
  --> ⊢ k ^ 2 * ((J a m …) + J m b fun x => (α + β * x) * (f x - f m) ^ 2) ≤ r * ((J a m fun x => (α + β * x) * g x ^ 2) + J m b fun x => (α + β * x) * g x ^ 2)
  have r0 : 0 ≤ r := by linarith
  linarith [mul_le_mul_of_nonneg_left h3 (sq_nonneg k), mul_le_mul_of_nonneg_left h2 (mul_nonneg r0 wm.le), mul_le_mul_of_nonneg_left h4 r0, mul_le_mul_of_nonneg_left r1 h5]
lemma link (w : Wt α β a b) (d : ∀ x, HasDerivAt f (g x) x) (hg : Continuous g) (s t : ℝ) (hs : s = 0 ∨ 0 < α+β*a) :
    2*t*f b - 2*s*f a + 2*(s-t)/ms α β a b * J a b (fun x => (α+β*x)*f x) - (s^2*rs α β a b a + t^2*rs α β a b b) ≤ J a b fun x => (α+β*x)*g x^2 := by
  have hf : Continuous f := continuous_iff_continuousAt.2 fun x => (d x).continuousAt
  have wm := w.m; have wb := w.p b w.h; have h := sub_pos.2 w.h; have b0 := w.b0; have a0 := w.a0
  --> wm : 0 < α + β * ((a + b) / 2);  wb : 0 < α + β * b;  h : 0 < b - a;  b0 : 0 ≤ β;  a0 : 0 ≤ α + β * a
  unfold rs ms
  --> ⊢ (2 * t * f b - 2 * s * f a + 2 * (s - t) / ((b - a) * (α + β * ((a + b) / 2))) * J a b fun x => (α + β * x) * f x) - (s ^ 2 * ((b - a) / 3 * (1 / (α + β * a) + 1 / (2 * (α + β * ((a + b) / 2))))) + t ^ 2 * ((b - a) / 3 * (1 / (α + β * b) + 1 / (2 * (α + β * ((a + b) / 2)))))) ≤ …
  generalize hm : α+β*((a+b)/2) = m at *
  --> m : ℝ;  hm : α + β * ((a + b) / 2) = m;  wm : 0 < m
  --> ⊢ (2 * t * f b - 2 * s * f a + 2 * (s - t) / ((b - a) * m) * J a b fun x => (α + β * x) * f x) - (s ^ 2 * ((b - a) / 3 * (1 / (α + β * a) + 1 / (2 * m))) + t ^ 2 * ((b - a) / 3 * (1 / (α + β * b) + 1 / (2 * m)))) ≤ …
  have ea : α = m - β*((a+b)/2) := by linarith
  let H := fun x => (x-a)*(2*α+β*a+β*x)/(2*(b-a)*m)
  have dH : ∀ x, HasDerivAt H ((α+β*x)/((b-a)*m)) x := fun x => ((((hasDerivAt_id' x).sub_const a).fun_mul (((hasDerivAt_id' x).const_mul β).const_add _)).div_const _).congr_deriv (by field_simp; /-> x : ℝ  ⊢ 2 * α + β * a + β * x + β * (x - a) = 2 * (α + β * x) -/ ring)
  let R := fun x => s^2/(b-a)^2*((b-x)^2*(α+β*a)⁻¹+(b-x)*(x-a)*m⁻¹) + t^2/(b-a)^2*((x-a)^2*(α+β*b)⁻¹+(b-x)*(x-a)*m⁻¹)
  have Rc : Continuous R := by fun_prop
  have key := J_ftc (f := fun x => (α+β*x)*g x^2 - 2*(s-t)/((b-a)*m)*((α+β*x)*f x) + R x) w.h.le (fun x _ => ((((dH x).const_mul (t-s)).const_add s).fun_mul (d x)).const_mul 2) (by fun_prop) fun x ⟨p, q⟩ => by
    --> x : ℝ;  x✝ : x ∈ Set.Ioo a b;  p : a < x;  q : x < b
    --> ⊢ 2 * ((t - s) * ((α + β * x) / ((b - a) * m)) * f x + (s + (t - s) * H x) * g x) ≤ (α + β * x) * g x ^ 2 - 2 * (s - t) / ((b - a) * m) * ((α + β * x) * f x) + R x
    have wx := w.p x p; have p := sub_pos.2 p; have q := sub_pos.2 q
    --> wx : 0 < α + β * x;  p : 0 < x - a;  q : 0 < b - x
    have e1 : H x = (x-a)*((α+β*a)+(α+β*x))/(2*(b-a)*m) := by simp only [H]; /-> ⊢ (x - a) * (2 * α + β * a + β * x) / (2 * (b - a) * m) = … -/ ring
    have e2 : 1 - H x = (b-x)*((α+β*b)+(α+β*x))/(2*(b-a)*m) := by rw [e1]; field_simp; rw [ea]; /-> ⊢ 2 * (b - a) * m - (x - a) * (m - β * ((a + b) / 2) + a * β + (m - β * ((a + b) / 2) + x * β)) = (b - x) * (m - β * ((a + b) / 2) + β * b + (m - β * ((a + b) / 2) + x * β)) -/ ring
    have i0 : 0 ≤ (1-H x)*H x*(s-t)^2/(α+β*x) := by rw [e2, e1]; /-> ⊢ 0 ≤ (b - x) * (α + β * b + (α + β * x)) / (2 * (b - a) * m) * ((x - a) * (α + β * a + (α + β * x)) / (2 * (b - a) * m)) * (s - t) ^ 2 / (α + β * x) -/ positivity
    have i1 : 0 ≤ t^2/(b-a)^2*((x-a)^2*(α+β*b)⁻¹+(b-x)*(x-a)*m⁻¹) - t^2*H x/(α+β*x) := by
      refine le_of_le_of_eq (b := t^2*(x-a)^2*(b-x)*β^2*(α+β*a)/(2*(b-a)*m*(α+β*x)*(α+β*b)) * 0 + t^2*(x-a)^2*(b-x)*β*(b-a)*β/(2*(b-a)^2*m*(α+β*x)*(α+β*b))) (by positivity) ?_
      --> ⊢ t ^ 2 * (x - a) ^ 2 * (b - x) * β ^ 2 * (α + β * a) / (2 * (b - a) * m * (α + β * x) * (α + β * b)) * 0 + t ^ 2 * (x - a) ^ 2 * (b - x) * β * (b - a) * β / (2 * (b - a) ^ 2 * m * (α + β * x) * (α + β * b)) = …
      rw [e1]; generalize u1 : α+β*x = X at wx ⊢; generalize u2 : α+β*b = Y at wb ⊢; field_simp; rw [← u1, ← u2, ea]; /-> X : ℝ;  u1 : α + β * x = X;  wx : 0 < X;  Y : ℝ;  u2 : α + β * b = Y;  wb : 0 < Y  ⊢ t ^ 2 * (x - a) * (b - x) * β ^ 2 * (b - a) * ((m - β * ((a + b) / 2) + a * β) * 0 + 1) = t ^ 2 * (2 * (m - β * ((a + b) / 2) + β * x) * ((x - a) * m + (b - x) * (m - β * ((a + b) / 2) + β * b)) - (b - a) * (m - β * ((a + b) / 2) + β * b) * (m - β * ((a + b) / 2) + a * β + (m - β * ((a + b) / 2) + β * x))) -/ ring
    have i2 : 0 ≤ s^2/(b-a)^2*((b-x)^2*(α+β*a)⁻¹+(b-x)*(x-a)*m⁻¹) - s^2*(1-H x)/(α+β*x) := by
      rcases hs with hs | hs
      --> hs : s = 0
      · simp [hs]
      --> hs : 0 < α + β * a
      refine le_of_le_of_eq (b := s^2*(x-a)*(b-x)^2*β*(b-a)*β/(2*(b-a)^2*m*(α+β*x)*(α+β*a))) (by positivity) ?_
      --> ⊢ s ^ 2 * (x - a) * (b - x) ^ 2 * β * (b - a) * β / (2 * (b - a) ^ 2 * m * (α + β * x) * (α + β * a)) = …
      rw [e2]; generalize u1 : α+β*x = X at wx ⊢; generalize u2 : α+β*a = Y at hs ⊢; field_simp; rw [← u1, ← u2, ea]; /-> X : ℝ;  u1 : α + β * x = X;  wx : 0 < X;  Y : ℝ;  u2 : α + β * a = Y;  hs : 0 < Y  ⊢ s ^ 2 * (x - a) * (b - x) * β ^ 2 * (b - a) = s ^ 2 * (2 * (m - β * ((a + b) / 2) + β * x) * ((b - x) * m + (x - a) * (m - β * ((a + b) / 2) + β * a)) - (b - a) * (m - β * ((a + b) / 2) + β * a) * (m - β * ((a + b) / 2) + b * β + (m - β * ((a + b) / 2) + β * x))) -/ ring
    have i3 : 2*(s+(t-s)*H x)*g x - (α+β*x)*g x^2 ≤ (s+(t-s)*H x)^2/(α+β*x) := by
      rw [le_div_iff₀ wx]; /-> ⊢ (2 * (s + (t - s) * H x) * g x - (α + β * x) * g x ^ 2) * (α + β * x) ≤ (s + (t - s) * H x) ^ 2 -/ linarith [sq_nonneg (s+(t-s)*H x - (α+β*x)*g x)]
    simp only [R]; generalize H x = y at i0 i1 i2 i3 ⊢; linear_combination i0 + i1 + i2 + i3
  --> key : 2 * ((s + (t - s) * H b) * f b) - 2 * ((s + (t - s) * H a) * f a) ≤ J a b fun x => (α + β * x) * g x ^ 2 - 2 * (s - t) / ((b - a) * m) * ((α + β * x) * f x) + R x
  have JR : J a b R = s^2*((b-a)/3*(1/(α+β*a)+1/(2*m))) + t^2*((b-a)/3*(1/(α+β*b)+1/(2*m))) := by
    have : ∀ x, (b-x)*(x-a) = (a+b)*x - x^2 - a*b := fun x => by ring
    have e : ∀ x, (x-a)^2 = x^2 - 2*a*x + a^2 := fun x => by ring
    simp (disch := fun_prop) only [R, this, J_add, J_sub, J_mul, J_mul', J_c, J_id, J_lin, J_pow, one_div]
    have e1 : J a b (fun x => (x-a)^2) = (b-a)^3/3 := by rw [J, intervalIntegral.integral_comp_sub_right (fun x => x^2)]; /-> ⊢ ∫ (x : ℝ) in a - a..b - a, x ^ 2 = (b - a) ^ 3 / 3 -/ norm_num
    have e2 : J a b (fun x => (b-x)^2) = (b-a)^3/3 := by rw [J, intervalIntegral.integral_comp_sub_left (fun x => x^2)]; /-> ⊢ ∫ (x : ℝ) in b - b..b - a, x ^ 2 = (b - a) ^ 3 / 3 -/ norm_num
    rw [e1, e2]; generalize (α+β*a)⁻¹ = X; generalize (α+β*b)⁻¹ = Y; field_simp; /-> X Y : ℝ  ⊢ s ^ 2 * ((b - a) ^ 3 * X * 2 * (↑2 + 1) * m + 3 * ((a + b) * (b ^ 2 - a ^ 2) * (↑2 + 1) - 2 * (b ^ (2 + 1) - a ^ (2 + 1)) - b * a * (b - a) * 2 * (↑2 + 1))) + t ^ 2 * ((b - a) ^ 3 * 2 * (↑2 + 1) * m * Y + 3 * ((a + b) * (b ^ 2 - a ^ 2) * (↑2 + 1) - 2 * (b ^ (2 + 1) - a ^ (2 + 1)) - b * a * (b - a) * 2 * (↑2 + 1))) = (b - a) ^ 3 * (↑2 + 1) * (s ^ 2 * (X * 2 * m + 1) + t ^ 2 * (2 * m * Y + 1)) -/ ring
  rw [J_add (by fun_prop) Rc, J_sub (by fun_prop) (by fun_prop), J_mul, JR, show H a = 0 by simp [H], show H b = 1 by simp only [H]; field_simp; linarith] at key
  --> key : 2 * ((s + (t - s) * 1) * f b) - 2 * ((s + (t - s) * 0) * f a) ≤ ((J a b fun x => (α + β * x) * g x ^ 2) - 2 * (s - t) / ((b - a) * m) * J a b fun x => (α + β * x) * f x) + (s ^ 2 * ((b - a) / 3 * (1 / (α + β * a) + 1 / (2 * m))) + t ^ 2 * ((b - a) / 3 * (1 / (α + β * b) + 1 / (2 * m))))
  linarith
end
structure C1 (u ur uz : ℝ → ℝ → ℝ) : Prop where
  c : Continuous fun p : ℝ × ℝ => u p.1 p.2
  cr : Continuous fun p : ℝ × ℝ => ur p.1 p.2
  cz : Continuous fun p : ℝ × ℝ => uz p.1 p.2
  dr : ∀ z r, HasDerivAt (fun r => u r z) (ur r z) r
  dz : ∀ r z, HasDerivAt (fun z => u r z) (uz r z) z
def JJ (a b c d : ℝ) (F : ℝ → ℝ → ℝ) := J c d fun z => J a b fun r => r * F r z
lemma JJ_eq {a b c d} (h : a ≤ b) (k : c ≤ d) (F : ℝ → ℝ → ℝ) (hF : Continuous fun p : ℝ × ℝ => F p.1 p.2) : J a b (fun r => r * J c d fun z => F r z) = JJ a b c d F := by
  simp only [← J_mul]; /-> ⊢ (J a b fun r => J c d fun x => r * F r x) = JJ a b c d F -/ exact J_swap h k _ (by fun_prop)
lemma JJ_le {a b c d} {F G : ℝ → ℝ → ℝ} (a0 : 0 ≤ a) (h : a ≤ b) (k : c ≤ d) (H : ∀ r z, a < r → r < b → c < z → z < d → F r z ≤ G r z) (hF : Continuous fun p : ℝ × ℝ => F p.1 p.2) (hG : Continuous fun p : ℝ × ℝ => G p.1 p.2) : JJ a b c d F ≤ JJ a b c d G :=
  J_le k fun z p q => J_le h fun r p' q' => mul_le_mul_of_nonneg_left (H r z p' q' p q) (by linarith)
lemma JJ_add {a b c d} {F G : ℝ → ℝ → ℝ} (hF : Continuous fun p : ℝ × ℝ => F p.1 p.2) (hG : Continuous fun p : ℝ × ℝ => G p.1 p.2) : JJ a b c d (fun r z => F r z + G r z) = JJ a b c d F + JJ a b c d G := by
  simp (disch := fun_prop) only [JJ, mul_add, J_add]
lemma JJ_mul {a b c d} {F : ℝ → ℝ → ℝ} (k) : JJ a b c d (fun r z => k * F r z) = k * JJ a b c d F := by
  simp only [JJ, mul_left_comm _ k, J_mul]
lemma JJ_c {a b c d} (k) : JJ a b c d (fun _ _ => k) = k * ((b^2-a^2)/2*(d-c)) := by
  simp only [JJ, J_mul', J_c, J_id, J_lin]; /-> ⊢ (d - c) * ((b ^ 2 - a ^ 2) / 2) * k = k * ((b ^ 2 - a ^ 2) / 2 * (d - c)) -/ ring
section
variable {a b c d : ℝ} {u ur uz : ℝ → ℝ → ℝ} (U : C1 u ur uz) (a0 : 0 ≤ a) (h : a < b) (k : c < d)
include a0 h in lemma wtr : Wt 0 1 a b := ⟨h, zero_le_one, by simpa, fun x _ => by linarith⟩
include k in lemma wtz : Wt 1 0 c d := ⟨k, le_rfl, by simp, by simp⟩
include U a0 h k
lemma poin2 : ∃ v, JJ a b c d (fun r z => (u r z - v)^2) ≤ pC 0 1 a b * JJ a b c d (fun r z => ur r z^2) + pC 1 0 c d * JJ a b c d (fun r z => uz r z^2) := by
  obtain ⟨c0, c1, c2, dr, dz⟩ := U
  --> c0 : Continuous fun p => u p.1 p.2;  c1 : Continuous fun p => ur p.1 p.2
  --> c2 : Continuous fun p => uz p.1 p.2;  dr : ∀ (z r : ℝ), HasDerivAt (fun r => u r z) (ur r z) r
  --> dz : ∀ (r z : ℝ), HasDerivAt (fun z => u r z) (uz r z) z
  have m0 := (wtr a0 h).ms0
  --> m0 : 0 < ms 0 1 a b
  obtain ⟨A, Ac, hA⟩ : ∃ A : ℝ → ℝ, Continuous A ∧ ∀ z, J a b (fun r => r * u r z) = A z * ms 0 1 a b := ⟨fun z => J a b (fun r => r * u r z) / ms 0 1 a b, by fun_prop, fun z => by field_simp⟩
  have V := fun f hf v => J_var (a := a) (b := b) (α := 0) (β := 1) (f := f) hf v
  --> V : ∀ (f : ℝ → ℝ), Continuous f → ∀ (v : ℝ), (J a b fun x => (0 + 1 * x) * (f x - v) ^ 2) = ((J a b fun x => (0 + 1 * x) * f x ^ 2) - 2 * v * J a b fun x => (0 + 1 * x) * f x) + v ^ 2 * ms 0 1 a b
  simp only [zero_add, one_mul] at V
  --> V : ∀ (f : ℝ → ℝ), Continuous f → ∀ (v : ℝ), (J a b fun x => x * (f x - v) ^ 2) = ((J a b fun x => x * f x ^ 2) - 2 * v * J a b fun x => x * f x) + v ^ 2 * ms 0 1 a b
  use A ((c+d)/2)
  --> ⊢ (JJ a b c d fun r z => (u r z - A ((c + d) / 2)) ^ 2) ≤ …
  have h1 : JJ a b c d (fun r z => (u r z - u r ((c+d)/2))^2) ≤ JJ a b c d (fun r z => pC 1 0 c d * uz r z^2) := by
    rw [← JJ_eq h.le k.le _ (by fun_prop), ← JJ_eq h.le k.le _ (by fun_prop)]
    --> ⊢ (J a b fun r => r * J c d fun z => (u r z - u r ((c + d) / 2)) ^ 2) ≤ J a b fun r => r * J c d fun z => pC 1 0 c d * uz r z ^ 2
    refine J_le h.le fun r p _ => mul_le_mul_of_nonneg_left ?_ (by linarith)
    --> r : ℝ;  p : a < r;  x✝ : r < b
    --> ⊢ (J c d fun z => (u r z - u r ((c + d) / 2)) ^ 2) ≤ J c d fun z => pC 1 0 c d * uz r z ^ 2
    simpa [J_mul] using poin (wtz k) (dz r) (by fun_prop)
  rw [JJ_mul] at h1
  --> h1 : (JJ a b c d fun r z => (u r z - u r ((c + d) / 2)) ^ 2) ≤ pC 1 0 c d * JJ a b c d fun r z => uz r z ^ 2
  refine le_trans ?_ (add_le_add le_rfl h1)
  --> ⊢ … ≤ … + JJ a b c d fun r z => (u r z - u r ((c + d) / 2)) ^ 2
  unfold JJ; rw [← J_mul, ← J_add (by fun_prop) (by fun_prop)]
  --> ⊢ (J c d fun z => J a b fun r => r * (fun r z => (u r z - A ((c + d) / 2)) ^ 2) r z) ≤ J c d fun x => (pC 0 1 a b * J a b fun r => r * (fun r z => ur r z ^ 2) r x) + J a b fun r => r * (fun r z => (u r z - u r ((c + d) / 2)) ^ 2) r x
  refine J_le k.le fun z _ _ => ?_
  --> z : ℝ;  x✝¹ : c < z;  x✝ : z < d
  --> ⊢ (J a b …) ≤ (pC 0 1 a b * J a b fun r => r * (fun r z => ur r z ^ 2) r z) + J a b fun r => r * … r z
  generalize (c+d)/2 = m
  --> m : ℝ
  --> ⊢ (J a b fun r => r * (fun r z => (u r z - A m) ^ 2) r z) ≤ … + J a b fun r => r * (fun r z => (u r z - u r m) ^ 2) r z
  have p := poin (wtr a0 h) (dr z) (by fun_prop)
  --> p : (J a b fun x => (0 + 1 * x) * (u x z - u ((a + b) / 2) z) ^ 2) ≤ pC 0 1 a b * J a b fun x => (0 + 1 * x) * ur x z ^ 2
  simp only [zero_add, one_mul] at p
  --> p : (J a b fun x => x * (u x z - u ((a + b) / 2) z) ^ 2) ≤ pC 0 1 a b * J a b fun x => x * ur x z ^ 2
  have q : J a b (fun _ => 0) ≤ J a b fun r => r * (u r z - u r m - (A z - A m))^2 := J_le h.le fun r p _ => mul_nonneg (by linarith) (sq_nonneg _)
  --> q : (J a b fun x => 0) ≤ J a b fun r => r * (u r z - u r m - (A z - A m)) ^ 2
  rw [V _ (by fun_prop)] at p q ⊢
  --> p : ((J a b fun x => x * u x z ^ 2) - 2 * u ((a + b) / 2) z * J a b fun x => x * u x z) + u ((a + b) / 2) z ^ 2 * ms 0 1 a b ≤ …
  --> q : (J a b fun x => 0) ≤ ((J a b fun x => x * (u x z - u x m) ^ 2) - 2 * (A z - A m) * J a b fun x => x * (u x z - u x m)) + (A z - A m) ^ 2 * ms 0 1 a b
  --> ⊢ ((J a b fun x => x * u x z ^ 2) - 2 * A m * J a b fun x => x * u x z) + A m ^ 2 * ms 0 1 a b ≤ …
  have e : J a b (fun r => r * (u r z - u r m)) = A z * ms 0 1 a b - A m * ms 0 1 a b := by simp (disch := fun_prop) only [mul_sub, J_sub, hA]
  rw [e, J_c] at q; rw [hA] at p ⊢
  --> p : (J a b fun x => x * u x z ^ 2) - 2 * u ((a + b) / 2) z * (A z * ms 0 1 a b) + u ((a + b) / 2) z ^ 2 * ms 0 1 a b ≤ …
  --> q : (b - a) * 0 ≤ … - 2 * (A z - A m) * (A z * ms 0 1 a b - A m * ms 0 1 a b) + (A z - A m) ^ 2 * ms 0 1 a b
  --> ⊢ (J a b fun x => x * u x z ^ 2) - 2 * A m * (A z * ms 0 1 a b) + A m ^ 2 * ms 0 1 a b ≤ …
  linarith [mul_nonneg m0.le (sq_nonneg (A z - u ((a+b)/2) z))]
lemma cellpot {A : ℝ} (hA : JJ a b c d u = A * ((b^2-a^2)/2*(d-c))) (U0 α β D η G : ℝ) (η0 : 0 < η) (G0 : 0 ≤ G) (hG : U0 + D + D^2/η ≤ G) (hD : D = |α| * ((b^2-a^2)/2) + |β| * ((d-c)/2)) :
    JJ a b c d (fun r z => (U0 + (α*(r^2-(a^2+b^2)/2) + β*(z-(c+d)/2))) * u r z^2) ≤ (U0+η)*A^2*((b^2-a^2)/2*(d-c)) + G*(pC 0 1 a b * JJ a b c d (fun r z => ur r z^2) + pC 1 0 c d * JJ a b c d (fun r z => uz r z^2)) := by
  obtain ⟨v, hv⟩ := poin2 U a0 h k
  --> v : ℝ
  --> hv : (JJ a b c d fun r z => (u r z - v) ^ 2) ≤ (pC 0 1 a b * JJ a b c d fun r z => ur r z ^ 2) + pC 1 0 c d * JJ a b c d fun r z => uz r z ^ 2
  have c0 := U.c
  --> c0 : Continuous fun p => u p.1 p.2
  refine (JJ_le (G := fun r z => ((η-U0)*A^2 + G*(A^2-v^2)) + A^2*(α*(r^2-(a^2+b^2)/2) + β*(z-(c+d)/2)) + (2*U0*A+2*G*(v-A))*u r z + G*(u r z-v)^2) a0 h.le k.le (fun r z p q p' q' => ?_) (by fun_prop) (by fun_prop)).trans ?_
  --> r z : ℝ;  p : a < r;  q : r < b;  p' : c < z;  q' : z < d
  --> ⊢ … ≤ (η - U0) * A ^ 2 + G * (A ^ 2 - v ^ 2) + A ^ 2 * (α * (r ^ 2 - (a ^ 2 + b ^ 2) / 2) + β * (z - (c + d) / 2)) + (2 * U0 * A + 2 * G * (v - A)) * u r z + G * (u r z - v) ^ 2
  · have : |α*(r^2-(a^2+b^2)/2) + β*(z-(c+d)/2)| ≤ D := by
      refine (abs_add_le _ _).trans ?_
      --> ⊢ |α * (r ^ 2 - (a ^ 2 + b ^ 2) / 2)| + |β * (z - (c + d) / 2)| ≤ D
      rw [hD, abs_mul, abs_mul]; /-> ⊢ |α| * |r ^ 2 - (a ^ 2 + b ^ 2) / 2| + |β| * |z - (c + d) / 2| ≤ |α| * ((b ^ 2 - a ^ 2) / 2) + |β| * ((d - c) / 2) -/ gcongr <;> rw [abs_le] <;> constructor <;> nlinarith only [p, q, p', q', a0]
    generalize α*(r^2-(a^2+b^2)/2) + β*(z-(c+d)/2) = l at *
    --> l : ℝ;  this : |l| ≤ D  ⊢ (U0 + l) * u r z ^ 2 ≤ … + A ^ 2 * l + … + G * (u r z - v) ^ 2
    have l2 : l^2/η ≤ D^2/η := by rw [← sq_abs l]; /-> ⊢ |l| ^ 2 / η ≤ D ^ 2 / η -/ gcongr
    have i : 2*l*A*(u r z-A) - η*A^2 ≤ l^2/η*(u r z-A)^2 := by rw [div_mul_eq_mul_div, le_div_iff₀ η0]; /-> ⊢ (2 * l * A * (u r z - A) - η * A ^ 2) * η ≤ l ^ 2 * (u r z - A) ^ 2 -/ linarith [sq_nonneg (l*(u r z-A) - η*A)]
    linarith [mul_le_mul_of_nonneg_right (show U0+l+l^2/η ≤ G by linarith [le_abs_self l]) (sq_nonneg (u r z-A))]
  --> ⊢ (JJ a b c d fun r z => (η - U0) * A ^ 2 + G * (A ^ 2 - v ^ 2) + A ^ 2 * … + (2 * U0 * A + 2 * G * (v - A)) * u r z + G * (u r z - v) ^ 2) ≤ …
  · have e1 : JJ a b c d (fun r z => r^2-(a^2+b^2)/2) = 0 := by
      simp (disch := fun_prop) only [JJ, mul_sub, ← pow_succ', J_sub, J_mul', J_id, J_lin, J_pow, J_c]; push_cast; /-> ⊢ (d - c) * ((b ^ 4 - a ^ 4) / (3 + 1)) - (d - c) * ((b ^ 2 - a ^ 2) / 2) * ((a ^ 2 + b ^ 2) / 2) = 0 -/ ring
    have e2 : JJ a b c d (fun r z => z-(c+d)/2) = 0 := by
      simp (disch := fun_prop) only [JJ, J_sub, J_mul', J_mul, J_id, J_lin, J_c]; /-> ⊢ (b ^ 2 - a ^ 2) / 2 * ((d ^ 2 - c ^ 2) / 2 - (d - c) * ((c + d) / 2)) = 0 -/ ring
    simp (disch := fun_prop) only [JJ_add, JJ_mul, JJ_c, e1, e2, hA]
    --> ⊢ ((η - U0) * (A ^ 2 * ((b ^ 2 - a ^ 2) / 2 * (d - c))) + G * ((A ^ 2 - v ^ 2) * ((b ^ 2 - a ^ 2) / 2 * (d - c))) + A ^ 2 * (α * 0 + β * 0) + (2 * U0 * A + 2 * G * (v - A)) * (A * ((b ^ 2 - a ^ 2) / 2 * (d - c))) + G * JJ a b c d fun r z => (u r z - v) ^ 2) ≤ …
    have : 0 ≤ (b^2-a^2)/2*(d-c) := mul_nonneg (by nlinarith only [a0, h]) (by linarith)
    linarith [mul_le_mul_of_nonneg_left hv G0, mul_nonneg (mul_nonneg G0 this) (sq_nonneg (A-v))]
lemma linkr {A : ℝ} (hA : JJ a b c d u = A * ((b^2-a^2)/2*(d-c))) (s t) (hs : s = 0 ∨ 0 < a) :
    2*t*(J c d (u b) - (d-c)*A) - 2*s*(J c d (u a) - (d-c)*A) - (d-c)*(s^2*rs 0 1 a b a + t^2*rs 0 1 a b b) ≤ JJ a b c d (fun r z => ur r z^2) := by
  obtain ⟨c0, c1, c2, dr, dz⟩ := U
  --> c0 : Continuous fun p => u p.1 p.2;  c1 : Continuous fun p => ur p.1 p.2
  --> c2 : Continuous fun p => uz p.1 p.2;  dr : ∀ (z r : ℝ), HasDerivAt (fun r => u r z) (ur r z) r
  --> dz : ∀ (r z : ℝ), HasDerivAt (fun z => u r z) (uz r z) z
  have l := fun z => link (wtr a0 h) (dr z) (by fun_prop) s t (by simpa using hs)
  --> l : ∀ (z : ℝ), (2 * t * u b z - 2 * s * u a z + 2 * (s - t) / ms 0 1 a b * J a b fun x => (0 + 1 * x) * u x z) - (s ^ 2 * rs 0 1 a b a + t ^ 2 * rs 0 1 a b b) ≤ J a b fun x => (0 + 1 * x) * ur x z ^ 2
  simp only [zero_add, one_mul] at l
  --> l : ∀ (z : ℝ), (2 * t * u b z - 2 * s * u a z + 2 * (s - t) / ms 0 1 a b * J a b fun x => x * u x z) - … ≤ J a b fun x => x * ur x z ^ 2
  refine le_trans (le_of_eq ?_) (J_le k.le fun z _ _ => l z)
  --> ⊢ … = J c d fun z => (2 * t * u b z - 2 * s * u a z + 2 * (s - t) / ms 0 1 a b * J a b fun x => x * u x z) - (s ^ 2 * rs 0 1 a b a + t ^ 2 * rs 0 1 a b b)
  have m0 := (wtr a0 h).ms0
  --> m0 : 0 < ms 0 1 a b
  rw [JJ, show (b^2-a^2)/2 = ms 0 1 a b by unfold ms; ring] at hA
  --> hA : (J c d fun z => J a b fun r => r * u r z) = A * (ms 0 1 a b * (d - c))
  simp (disch := fun_prop) only [J_add, J_sub, J_mul, J_c]; rw [hA]; field_simp; /-> ⊢ 2 * (t * (J c d (u b) - (d - c) * A) - s * (J c d (u a) - (d - c) * A)) - … = 2 * (t * J c d (u b) - s * J c d (u a) + (d - c) * A * (s - t)) - (d - c) * … -/ ring
lemma linkz {A : ℝ} (hA : JJ a b c d u = A * ((b^2-a^2)/2*(d-c))) (s t) :
    2*t*(J a b (fun r => r*u r d) - (b^2-a^2)/2*A) - 2*s*(J a b (fun r => r*u r c) - (b^2-a^2)/2*A) - (b^2-a^2)/2*(s^2*((d-c)/2) + t^2*((d-c)/2)) ≤ JJ a b c d (fun r z => uz r z^2) := by
  obtain ⟨c0, c1, c2, dr, dz⟩ := U
  --> c0 : Continuous fun p => u p.1 p.2;  c1 : Continuous fun p => ur p.1 p.2
  --> c2 : Continuous fun p => uz p.1 p.2;  dr : ∀ (z r : ℝ), HasDerivAt (fun r => u r z) (ur r z) r
  --> dz : ∀ (r z : ℝ), HasDerivAt (fun z => u r z) (uz r z) z
  have l := fun r => link (wtz k) (dz r) (by fun_prop) s t (by simp)
  --> l : ∀ (r : ℝ), (2 * t * u r d - 2 * s * u r c + 2 * (s - t) / ms 1 0 c d * J c d fun x => (1 + 0 * x) * u r x) - (s ^ 2 * rs 1 0 c d c + t ^ 2 * rs 1 0 c d d) ≤ J c d fun x => (1 + 0 * x) * uz r x ^ 2
  simp only [zero_mul, add_zero, one_mul, ms, rs] at l
  --> l : ∀ (r : ℝ), (2 * t * u r d - 2 * s * u r c + 2 * (s - t) / ((d - c) * 1) * J c d fun x => u r x) - (s ^ 2 * ((d - c) / 3 * (1 / 1 + 1 / (2 * 1))) + t ^ 2 * ((d - c) / 3 * (1 / 1 + 1 / (2 * 1)))) ≤ J c d fun x => uz r x ^ 2
  rw [← JJ_eq h.le k.le _ (by fun_prop)] at hA ⊢
  --> hA : (J a b fun r => r * J c d fun z => u r z) = A * ((b ^ 2 - a ^ 2) / 2 * (d - c))
  --> ⊢ … ≤ J a b fun r => r * J c d fun z => uz r z ^ 2
  refine le_trans (le_of_eq ?_) (J_le h.le fun r p _ => mul_le_mul_of_nonneg_left (l r) (a0.trans p.le))
  --> ⊢ … = J a b fun r => r * ((2 * t * u r d - 2 * s * u r c + 2 * (s - t) / ((d - c) * 1) * J c d fun x => u r x) - (s ^ 2 * ((d - c) / 3 * (1 / 1 + 1 / (2 * 1))) + t ^ 2 * ((d - c) / 3 * (1 / 1 + 1 / (2 * 1)))))
  have m0 := sub_pos.2 k
  --> m0 : 0 < d - c
  have : ∀ r a b c d e f g : ℝ, r*(a*b-c*d+e*f-g) = a*(r*b)-c*(r*d)+e*(r*f)-g*r := by intros; /-> ⊢ r✝ * (a✝ * b✝ - c✝ * d✝ + e✝ * f✝ - g✝) = a✝ * (r✝ * b✝) - c✝ * (r✝ * d✝) + e✝ * (r✝ * f✝) - g✝ * r✝ -/ ring
  simp only [this]
  --> ⊢ … = J a b fun r => 2 * t * (r * u r d) - 2 * s * (r * u r c) + 2 * (s - t) / ((d - c) * 1) * (r * J c d fun x => u r x) - … * r
  simp (disch := fun_prop) only [J_add, J_sub, J_mul, J_id, J_lin]; rw [hA]; field_simp; /-> ⊢ (2 ^ 2 * (t * ((2 * J a b fun r => r * u r d) - (b ^ 2 - a ^ 2) * A) - s * ((2 * J a b fun r => r * u r c) - (b ^ 2 - a ^ 2) * A)) - (b ^ 2 - a ^ 2) * (d - c) * (s ^ 2 + t ^ 2)) * 3 = 2 ^ 2 * (2 * ((t * J a b fun r => r * u r d) - s * J a b fun r => r * u r c) + (b ^ 2 - a ^ 2) * A * (s - t)) * 3 - (b ^ 2 - a ^ 2) * (d - c) * (s ^ 2 + t ^ 2) * (2 + 1) -/ ring
end
lemma scl {θ T X Y m R S s t : ℝ} (h : 0 < θ) (k : 2*(t/θ)*X - 2*(s/θ)*Y - m*((s/θ)^2*R+(t/θ)^2*S) ≤ T) : 2*t*X - 2*s*Y - m*(s^2*(R/θ)+t^2*(S/θ)) ≤ θ*T :=
  le_trans (le_of_eq (by field_simp)) (mul_le_mul_of_nonneg_left k h.le)
lemma chain (n : ℕ) (m : ℝ) (T E A R S : ℕ → ℝ)
    (h : ∀ i ≤ n, ∀ s t, (s = 0 ∨ 0 < i) → 2*t*(E (i+1) - m*A i) - 2*s*(E i - m*A i) - m*(s^2*R i+t^2*S i) ≤ T i) :
    ∑ i ∈ range n, m/(S i+R (i+1))*(A (i+1) - A i)^2 ≤ ∑ i ∈ range (n+1), T i := by
  suffices ∀ t, ∑ i ∈ range n, m/(S i+R (i+1))*(A (i+1) - A i)^2 + 2*t*(E (n+1) - m*A n) - m*(t^2*S n) ≤ ∑ i ∈ range (n+1), T i by simpa using this 0
  induction n with
  --> h : ∀ i ≤ 0, ∀ (s t : ℝ), s = 0 ∨ 0 < i → 2 * t * (E (i + 1) - m * A i) - 2 * s * (E i - m * A i) - m * (s ^ 2 * R i + t ^ 2 * S i) ≤ T i
  --> ⊢ ∀ (t : ℝ), ∑ i ∈ range 0, … + 2 * t * (E (0 + 1) - m * A 0) - m * (t ^ 2 * S 0) ≤ ∑ i ∈ range (0 + 1), T i
  | zero => intro t; /-> t : ℝ -/ simpa using h 0 le_rfl 0 t (by simp)
  | succ n ih =>
    --> ih : (∀ i ≤ n, ∀ (s t : ℝ), s = 0 ∨ 0 < i → 2 * t * (E (i + 1) - m * A i) - 2 * s * (E i - m * A i) - m * (s ^ 2 * R i + t ^ 2 * S i) ≤ T i) → ∀ (t : ℝ), ∑ i ∈ range n, m / (S i + R (i + 1)) * (A (i + 1) - A i) ^ 2 + 2 * t * (E (n + 1) - m * A n) - m * (t ^ 2 * S n) ≤ ∑ i ∈ range (n + 1), T i
    --> h : ∀ i ≤ n + 1, …
    --> ⊢ ∀ (t : ℝ), ∑ i ∈ range (n + 1), … + 2 * t * (E (n + 1 + 1) - m * A (n + 1)) - m * (t ^ 2 * S (n + 1)) ≤ ∑ i ∈ range (n + 1 + 1), T i
    intro t
    --> t : ℝ
    have a := ih (fun i hi => h i (by omega)) ((A (n+1) - A n)/(S n+R (n+1)))
    --> a : ∑ i ∈ range n, m / (S i + R (i + 1)) * (A (i + 1) - A i) ^ 2 + 2 * ((A (n + 1) - A n) / (S n + R (n + 1))) * (E (n + 1) - m * A n) - m * (((A (n + 1) - A n) / (S n + R (n + 1))) ^ 2 * S n) ≤ ∑ i ∈ range (n + 1), T i
    have b := h (n+1) le_rfl ((A (n+1) - A n)/(S n+R (n+1))) t (by simp)
    --> b : 2 * t * (E (n + 1 + 1) - m * A (n + 1)) - 2 * ((A (n + 1) - A n) / (S n + R (n + 1))) * (E (n + 1) - m * A (n + 1)) - m * (((A (n + 1) - A n) / (S n + R (n + 1))) ^ 2 * R (n + 1) + t ^ 2 * S (n + 1)) ≤ T (n + 1)
    have c : ∀ x y : ℝ, (x/y)^2*y = x^2/y := fun x y => by by_cases y = 0; simp [*]; /-> x y : ℝ;  h✝ : ¬y = 0  ⊢ (x / y) ^ 2 * y = x ^ 2 / y -/ field_simp
    rw [sum_range_succ, sum_range_succ T]; /-> ⊢ ∑ x ∈ range n, m / (S x + R (x + 1)) * (A (x + 1) - A x) ^ 2 + m / (S n + R (n + 1)) * (A (n + 1) - A n) ^ 2 + … - m * (t ^ 2 * S (n + 1)) ≤ ∑ x ∈ range (n + 1), T x + T (n + 1) -/ linear_combination a + b + m * c (A (n+1) - A n) (S n+R (n+1))
end
noncomputable section
open Finset Real Numerics
lemma cover (g : ℕ → ℝ) (n) {r} (a : g 0 ≤ r) (b : r < g n) : ∃ j < n, g j ≤ r ∧ r < g (j+1) := by
  induction n with
  | zero => linarith
  | succ n ih =>
    by_cases h : r < g n
    · obtain ⟨j, p, q⟩ := ih h; exact ⟨j, by omega, q⟩
    · exact ⟨n, by omega, not_lt.1 h, b⟩
@[fun_prop] lemma gs_c (k) : Continuous (gs k) := by unfold gs; /-> ⊢ Continuous fun s => ∑ i ∈ range (nt k), tc k i * rexp (-tt k i * s) -/ fun_prop
lemma tayl (x : ℝ) : |exp x - ∑ m ∈ range 10, x^m / m.factorial| ≤ |x|^10 * exp |x| := by
  have := Complex.norm_exp_sub_sum_le_norm_mul_exp x 10
  --> this : ‖Complex.exp ↑x - ∑ m ∈ range 10, ↑x ^ m / ↑m.factorial‖ ≤ ‖↑x‖ ^ 10 * rexp ‖↑x‖
  rw [show Complex.exp x - ∑ m ∈ range 10, (x:ℂ)^m / m.factorial = (exp x - ∑ m ∈ range 10, x^m / m.factorial : ℝ) by push_cast; rfl] at this
  --> this : ‖↑(rexp x - ∑ m ∈ range 10, x ^ m / ↑m.factorial)‖ ≤ ‖↑x‖ ^ 10 * rexp ‖↑x‖
  simpa only [Complex.norm_real, norm_eq_abs] using this
variable (H : Facts)
include H
lemma tt0 {k i} (h : i ∈ range (nt k)) (hk : k < 4 := by omega) : 0 ≤ tt k i := (H.tpos k hk i (mem_range.1 h)).1
lemma tc0 {k i} (h : i ∈ range (nt k)) (hk : k < 4 ∧ ¬ k < 2 := by omega) : 0 ≤ tc k i := (H.tpos k hk.1 i (mem_range.1 h)).2.resolve_left hk.2
lemma gs_b {k} (hk : k < 4) {s} (h : 0 ≤ s) : ‖gs k s‖ ≤ ∑ i ∈ range (nt k), ‖tc k i‖ * 1 :=
  norm_sum_le_of_le _ fun i hi => norm_mul_le_of_le le_rfl (by have := tt0 H hi; simp; /-> this : 0 ≤ tt k i  ⊢ 0 ≤ tt k i * s -/ positivity)
lemma gs_m {k s t} (h : s ≤ t) (hk : k < 4 ∧ ¬ k < 2 := by omega) : gs k t ≤ gs k s :=
  sum_le_sum fun i hi => mul_le_mul_of_nonneg_left (exp_le_exp.2 (by nlinarith [tt0 H hi])) (tc0 H hi)
lemma gs_0 (k s) (hk : k < 4 ∧ ¬ k < 2 := by omega) : 0 ≤ gs k s := sum_nonneg fun i hi => mul_nonneg (tc0 H hi) (exp_pos _).le
lemma gs_chord {a b s} (p : a ≤ s) (q : s ≤ b) : gs 2 s ≤ gs 2 a - (gs 2 a - gs 2 b)/(b-a)*(s-a) := by
  rcases p.eq_or_lt with rfl | p
  --> p : a ≤ a;  q : a ≤ b  ⊢ gs 2 a ≤ gs 2 a - (gs 2 a - gs 2 b) / (b - a) * (a - a)
  · simp
  --> p : a < s
  have d : 0 < b-a := by linarith
  simp only [gs, ← sum_sub_distrib, sum_div, sum_mul]
  --> ⊢ ∑ i ∈ range (nt 2), tc 2 i * rexp (-tt 2 i * s) ≤ ∑ x ∈ range (nt 2), (tc 2 x * rexp (-tt 2 x * a) - (tc 2 x * rexp (-tt 2 x * a) - tc 2 x * rexp (-tt 2 x * b)) / (b - a) * (s - a))
  refine sum_le_sum fun i hi => ?_
  --> i : ℕ;  hi : i ∈ range (nt 2)
  --> ⊢ tc 2 i * rexp (-tt 2 i * s) ≤ tc 2 i * rexp (-tt 2 i * a) - (tc 2 i * rexp (-tt 2 i * a) - tc 2 i * rexp (-tt 2 i * b)) / (b - a) * (s - a)
  have := convexOn_exp.2 (Set.mem_univ (-tt 2 i*a)) (Set.mem_univ (-tt 2 i*b)) (div_nonneg (sub_nonneg.2 q) d.le) (div_nonneg (sub_nonneg.2 p.le) d.le) (by field_simp; /-> ⊢ b - s + (s - a) = b - a -/ ring)
  --> this : rexp (((b - s) / (b - a)) • (-tt 2 i * a) + ((s - a) / (b - a)) • (-tt 2 i * b)) ≤ ((b - s) / (b - a)) • rexp (-tt 2 i * a) + ((s - a) / (b - a)) • rexp (-tt 2 i * b)
  simp only [smul_eq_mul] at this
  --> this : rexp ((b - s) / (b - a) * (-tt 2 i * a) + (s - a) / (b - a) * (-tt 2 i * b)) ≤ (b - s) / (b - a) * rexp (-tt 2 i * a) + (s - a) / (b - a) * rexp (-tt 2 i * b)
  refine le_trans (le_of_eq ?_) ((mul_le_mul_of_nonneg_left this (tc0 H hi)).trans_eq ?_)
  --> ⊢ tc 2 i * rexp (-tt 2 i * s) = tc 2 i * rexp ((b - s) / (b - a) * (-tt 2 i * a) + (s - a) / (b - a) * (-tt 2 i * b))
  · congr 2; field_simp; /-> ⊢ -(tt 2 i * s * (b - a)) = tt 2 i * (-((b - s) * a) + -(b * (s - a))) -/ ring
  --> ⊢ tc 2 i * ((b - s) / (b - a) * rexp (-tt 2 i * a) + (s - a) / (b - a) * rexp (-tt 2 i * b)) = …
  · field_simp; /-> ⊢ tc 2 i * ((b - s) * rexp (-(a * tt 2 i)) + (s - a) * rexp (-(b * tt 2 i))) = tc 2 i * ((b - a) * rexp (-(a * tt 2 i)) - (s - a) * (rexp (-(a * tt 2 i)) - rexp (-(b * tt 2 i)))) -/ ring
lemma v_up {r : ℝ} (h : 0 < r) : 1/r ≤ gs 2 (r^2) + eta/r^2 := by
  obtain ⟨a, b, c, d, e⟩ := H.vup
  --> a : rg 2 0 ≤ eta;  b : 0 < nt 2;  c : tt 2 0 = 0;  d : 1 ≤ rg 2 (nk 2) * tc 2 0
  --> e : ∀ j < nk 2, 1 ≤ rg 2 j * (gs 2 (rg 2 (j + 1) ^ 2) + eta / rg 2 (j + 1) ^ 2)
  have e0 := H.cst.1
  --> e0 : 0 < eta
  have g0 := fun s => gs_0 H 2 s
  --> g0 : ∀ (s : ℝ), 0 ≤ gs 2 s
  by_cases h1 : r < rg 2 0
  --> h1 : r < rg 2 0
  · refine le_add_of_nonneg_of_le (g0 _) ?_; rw [div_le_div_iff₀ h (by positivity)]; /-> ⊢ 1 * r ^ 2 ≤ eta * r -/ nlinarith
  --> h1 : ¬r < rg 2 0
  rw [div_le_iff₀' h]
  --> ⊢ 1 ≤ r * (gs 2 (r ^ 2) + eta / r ^ 2)
  by_cases h2 : r < rg 2 (nk 2)
  --> h2 : r < rg 2 (nk 2)
  · obtain ⟨j, p, q, s⟩ := cover (rg 2) _ (not_lt.1 h1) h2
    --> j : ℕ;  p : j < nk 2;  q : rg 2 j ≤ r;  s : r < rg 2 (j + 1)
    exact (e j p).trans (mul_le_mul q (add_le_add (gs_m H (by gcongr)) (by gcongr)) (add_nonneg (g0 _) (by positivity)) h.le)
  --> h2 : ¬r < rg 2 (nk 2)
  · refine d.trans (mul_le_mul (not_lt.1 h2) (le_add_of_le_of_nonneg ?_ (by positivity)) (tc0 H (mem_range.2 b)) h.le)
    --> ⊢ tc 2 0 ≤ gs 2 (r ^ 2)
    refine le_trans ?_ (single_le_sum (fun i hi => mul_nonneg (tc0 H hi) (exp_pos _).le) (mem_range.2 b)); /-> ⊢ tc 2 0 ≤ tc 2 0 * rexp (-tt 2 0 * r ^ 2) -/ simp [c]
lemma v_lo {r : ℝ} (h : 0 < r) : gs 3 (r^2) ≤ 1/r := by
  obtain ⟨a, b, c, e⟩ := H.vlo
  --> a : rg 3 0 = 0;  b : ∀ i < nt 3, 0 < tt 3 i;  c : ∑ i ∈ range (nt 3), tc 3 i / tt 3 i ≤ rg 3 (nk 3)
  --> e : ∀ j < nk 3, 0 ≤ rg 3 j ∧ rg 3 (j + 1) * gs 3 (rg 3 j ^ 2) ≤ 1
  rw [le_div_iff₀' h]
  --> ⊢ r * gs 3 (r ^ 2) ≤ 1
  by_cases h2 : r < rg 3 (nk 3)
  --> h2 : r < rg 3 (nk 3)
  · obtain ⟨j, p, q, s⟩ := cover (rg 3) _ (a.trans_le h.le) h2
    --> j : ℕ;  p : j < nk 3;  q : rg 3 j ≤ r;  s : r < rg 3 (j + 1)
    have := (e j p).1
    --> this : 0 ≤ rg 3 j
    exact (mul_le_mul s.le (gs_m H (by gcongr)) (gs_0 H 3 _) (by linarith)).trans (e j p).2
  --> h2 : ¬r < rg 3 (nk 3)
  · have : r^2 * gs 3 (r^2) ≤ rg 3 (nk 3) := by
      rw [gs, mul_sum]; refine (sum_le_sum fun i hi => ?_).trans c
      --> i : ℕ;  hi : i ∈ range (nt 3)  ⊢ r ^ 2 * (tc 3 i * rexp (-tt 3 i * r ^ 2)) ≤ tc 3 i / tt 3 i
      rw [le_div_iff₀ (b i (mem_range.1 hi)), neg_mul, exp_neg]
      --> ⊢ r ^ 2 * (tc 3 i * (rexp (tt 3 i * r ^ 2))⁻¹) * tt 3 i ≤ tc 3 i
      have : tt 3 i*r^2 / exp (tt 3 i*r^2) ≤ 1 := (div_le_one (exp_pos _)).2 (by linarith [add_one_le_exp (tt 3 i*r^2)])
      linear_combination mul_le_mul_of_nonneg_left this (tc0 H hi)
    nlinarith
lemma v_far {s} (h : 49 ≤ s) : 13 * gs 2 s + eC ≤ 0 := by linarith [H.far.1, gs_m H (k := 2) h]
lemma v_cent {r : ℝ} (h : 0 < r) : r^2*(13*gs 2 (r^2)+eQ) ≤ 36*tau := by
  obtain ⟨_, t0, ee, _⟩ := H.cst
  --> left✝ : 0 < eta;  t0 : 0 < tau;  ee : eQ ≤ eC;  right✝ : 0 < cS
  by_cases n : 13*gs 2 (r^2)+eQ ≤ 0
  --> n : 13 * gs 2 (r ^ 2) + eQ ≤ 0
  · nlinarith [sq_nonneg r]
  --> n : ¬13 * gs 2 (r ^ 2) + eQ ≤ 0
  have : r < 7 := by by_contra c; /-> c : ¬r < 7  ⊢ False -/ linarith [v_far H (s := r^2) (by nlinarith)]
  obtain ⟨j, p, q, s⟩ := cover (fun j => ((j:ℝ)/1000)^2) 2700 (r := r) (by simp [h.le]) (by norm_num; /-> ⊢ r < 729 / 100 -/ linarith)
  --> j : ℕ;  p : j < 2700;  q : (↑j / 1000) ^ 2 ≤ r;  s : r < (↑(j + 1) / 1000) ^ 2
  refine le_trans ?_ (H.far.2 j p)
  --> ⊢ r ^ 2 * (13 * gs 2 (r ^ 2) + eQ) ≤ ((↑(j + 1) / 1000) ^ 2) ^ 2 * (13 * gs 2 (((↑j / 1000) ^ 2) ^ 2) + eQ)
  exact mul_le_mul (by gcongr) (by linarith [gs_m H (k := 2) (show (((j:ℝ)/1000)^2)^2 ≤ r^2 by gcongr)]) (by linarith) (by positivity)
lemma gs_err {k} (hk : k < 4) (s) {d h} (p : 0 ≤ d) (q : d ≤ h) : gs k s - err k s h ≤ gs k (s+d) := by
  simp only [err, gs, mul_add, exp_add, ← mul_assoc (tc _ _)]
  --> ⊢ ∑ i ∈ range (nt k), tc k i * rexp (-tt k i * s) - (∑ x ∈ range 9, |∑ x_1 ∈ range (nt k), tc k x_1 * rexp (-tt k x_1 * s) * (-tt k x_1) ^ (x + 1)| * (h ^ (x + 1) / ↑(x + 1).factorial) + ∑ x ∈ range (nt k), |tc k x * rexp (-tt k x * s)| * ((tt k x * h) ^ 10 * rexp (tt k x * h))) ≤ ∑ x ∈ range (nt k), tc k x * rexp (-tt k x * s) * rexp (-tt k x * d)
  obtain ⟨w, hw⟩ : ∃ w : ℕ → ℝ, ∀ i, tc k i * exp (-tt k i*s) = w i := ⟨_, fun _ => rfl⟩
  simp only [hw]
  --> ⊢ ∑ x ∈ range (nt k), w x - (∑ x ∈ range 9, |∑ x_1 ∈ range (nt k), w x_1 * (-tt k x_1) ^ (x + 1)| * (h ^ (x + 1) / ↑(x + 1).factorial) + ∑ x ∈ range (nt k), |w x| * …) ≤ ∑ x ∈ range (nt k), w x * rexp (-tt k x * d)
  have a : ‖∑ n ∈ range 9, (∑ i ∈ range (nt k), w i*(-tt k i)^(n+1))*(d^(n+1)/(n+1).factorial)‖ ≤ ∑ n ∈ range 9, |∑ i ∈ range (nt k), w i*(-tt k i)^(n+1)| * (h^(n+1)/(n+1).factorial) :=
    norm_sum_le_of_le _ fun n _ => norm_mul_le_of_le le_rfl (by rw [norm_of_nonneg (by positivity)]; /-> n : ℕ;  x✝ : n ∈ range 9  ⊢ d ^ (n + 1) / ↑(n + 1).factorial ≤ h ^ (n + 1) / ↑(n + 1).factorial -/ gcongr)
  have b : ‖∑ i ∈ range (nt k), w i*(exp (-tt k i*d) - ∑ m ∈ range 10, (-tt k i*d)^m / m.factorial)‖ ≤ ∑ i ∈ range (nt k), |w i| * ((tt k i*h)^10*exp (tt k i*h)) :=
    norm_sum_le_of_le _ fun i hi => norm_mul_le_of_le le_rfl ((tayl _).trans (by have := tt0 H hi; rw [neg_mul, abs_neg, abs_of_nonneg (by positivity)]; /-> i : ℕ;  hi : i ∈ range (nt k);  this : 0 ≤ tt k i  ⊢ (tt k i * d) ^ 10 * rexp (tt k i * d) ≤ (tt k i * h) ^ 10 * rexp (tt k i * h) -/ gcongr))
  have c := (abs_le.1 (norm_add_le_of_le a b)).1
  --> c : -(∑ n ∈ range 9, |∑ i ∈ range (nt k), w i * (-tt k i) ^ (n + 1)| * (h ^ (n + 1) / ↑(n + 1).factorial) + ∑ i ∈ range (nt k), |w i| * ((tt k i * h) ^ 10 * rexp (tt k i * h))) ≤ ∑ n ∈ range 9, (∑ i ∈ range (nt k), w i * (-tt k i) ^ (n + 1)) * (d ^ (n + 1) / ↑(n + 1).factorial) + ∑ i ∈ range (nt k), w i * (rexp (-tt k i * d) - ∑ m ∈ range 10, (-tt k i * d) ^ m / ↑m.factorial)
  rw [sub_eq_add_neg]; refine (add_le_add le_rfl c).trans_eq ?_
  --> ⊢ ∑ x ∈ range (nt k), w x + (∑ n ∈ range 9, (∑ i ∈ range (nt k), w i * (-tt k i) ^ (n + 1)) * (d ^ (n + 1) / ↑(n + 1).factorial) + ∑ i ∈ range (nt k), w i * (rexp (-tt k i * d) - ∑ m ∈ range 10, (-tt k i * d) ^ m / ↑m.factorial)) = …
  simp only [sum_mul]; rw [sum_comm]; simp only [← sum_add_distrib]
  --> ⊢ ∑ x ∈ range (nt k), (w x + (∑ x_1 ∈ range 9, w x * (-tt k x) ^ (x_1 + 1) * (d ^ (x_1 + 1) / ↑(x_1 + 1).factorial) + w x * (rexp (-tt k x * d) - ∑ m ∈ range 10, (-tt k x * d) ^ m / ↑m.factorial))) = …
  refine sum_congr rfl fun i _ => ?_
  --> i : ℕ;  x✝ : i ∈ range (nt k)
  --> ⊢ w i + (∑ x ∈ range 9, w i * (-tt k i) ^ (x + 1) * (d ^ (x + 1) / ↑(x + 1).factorial) + w i * (rexp (-tt k i * d) - ∑ m ∈ range 10, (-tt k i * d) ^ m / ↑m.factorial)) = w i * rexp (-tt k i * d)
  simp only [sum_range_succ, sum_range_zero, Nat.factorial]; push_cast; ring
lemma ker_ok {k} (hk : k < 2) {r : ℝ} (h : 0 ≤ r) : 0.00001 ≤ gs k (r^2) ∧ r ≤ gs k (r^2) * (1+cS*r+lam k/2.1*sin (4.2*r)) := by
  obtain ⟨a, b, c, d, e, f⟩ := H.ker k hk
  --> a : rg k 0 = 0;  b : 0 ≤ rg k (nk k);  c : |lam k| ≤ 2;  d : 1 ≤ ktail k;  e : 1 ≤ cS * ktail k
  --> f : ∀ j < nk k, 0 ≤ rg k j ∧ 0 ≤ kchk k (rg k j) (rg k (j + 1))
  have c0 := H.cst.2.2.2
  --> c0 : 0 < cS
  have l : ∀ x y, |x| ≤ y → -(|lam k| * y) ≤ lam k*x := fun x y h => (abs_le.1 (by rw [abs_mul]; gcongr)).1
  have p : cS*r ≤ 1+cS*r+lam k/2.1*sin (4.2*r) := by have := l _ _ (abs_sin_le_one (4.2*r)); generalize sin _ = S at this ⊢; norm_num; /-> S : ℝ;  this : -(|lam k| * 1) ≤ lam k * S  ⊢ cS * r ≤ 1 + cS * r + lam k / (21 / 10) * S -/ linarith
  by_cases h2 : r < rg k (nk k)
  --> h2 : r < rg k (nk k)
  · obtain ⟨j, p', q, s⟩ := cover (rg k) _ (a.trans_le h) h2
    --> j : ℕ;  p' : j < nk k;  q : rg k j ≤ r;  s : r < rg k (j + 1)
    obtain ⟨r0, g⟩ := f j p'
    --> r0 : 0 ≤ rg k j;  g : 0 ≤ kchk k (rg k j) (rg k (j + 1))
    obtain ⟨g1, g2⟩ := le_min_iff.1 g
    --> g1 : 0 ≤ gs k (rg k j ^ 2) - err k (rg k j ^ 2) (rg k (j + 1) ^ 2 - rg k j ^ 2) - 1e-5
    --> g2 : 0 ≤ (gs k (rg k j ^ 2) - err k (rg k j ^ 2) (rg k (j + 1) ^ 2 - rg k j ^ 2)) * (1 + cS * rg k j + lam k / 2.1 * sin (4.2 * rg k j) - 2 * |lam k| * (rg k (j + 1) - rg k j)) - rg k (j + 1)
    have := gs_err H (k := k) (by omega) (rg k j^2) (d := r^2-rg k j^2) (h := rg k (j+1)^2-rg k j^2) (sub_nonneg.2 (by gcongr)) (by gcongr)
    --> this : gs k (rg k j ^ 2) - err k (rg k j ^ 2) (rg k (j + 1) ^ 2 - rg k j ^ 2) ≤ gs k (rg k j ^ 2 + (r ^ 2 - rg k j ^ 2))
    rw [add_sub_cancel] at this
    --> this : gs k (rg k j ^ 2) - err k (rg k j ^ 2) (rg k (j + 1) ^ 2 - rg k j ^ 2) ≤ gs k (r ^ 2)
    refine ⟨by linarith, s.le.trans ((sub_nonneg.1 g2).trans (mul_le_mul_of_nonneg this ?_ (by linarith) (le_trans (by positivity) p)))⟩
    --> ⊢ 1 + cS * rg k j + lam k / 2.1 * sin (4.2 * rg k j) - 2 * |lam k| * (rg k (j + 1) - rg k j) ≤ 1 + cS * r + lam k / 2.1 * sin (4.2 * r)
    have := l _ (4.2*(rg k (j+1)-rg k j)) ((abs_sin_sub_sin_le (4.2*r) (4.2*rg k j)).trans (abs_le.2 ⟨by linarith, by linarith⟩))
    --> this : -(|lam k| * (4.2 * (rg k (j + 1) - rg k j))) ≤ lam k * (sin (4.2 * r) - sin (4.2 * rg k j))
    generalize sin (4.2*r) = S at this ⊢; generalize sin _ = S' at this ⊢; norm_num at this ⊢; /-> S S' : ℝ;  this : -(|lam k| * (21 / 5 * (rg k (j + 1) - rg k j))) ≤ lam k * (S - S')  ⊢ 1 + cS * rg k j + lam k / (21 / 10) * S' ≤ 1 + cS * r + lam k / (21 / 10) * S + … -/ linarith [mul_le_mul_of_nonneg_left q c0.le]
  --> h2 : ¬r < rg k (nk k)
  · have : ktail k ≤ gs k (r^2) := sum_le_sum fun i hi => by
      --> i : ℕ;  hi : i ∈ range (nt k)
      --> ⊢ (if tt k i = 0 then tc k i else -|tc k i| * rexp (-tt k i * rg k (nk k) ^ 2)) ≤ tc k i * rexp (-tt k i * r ^ 2)
      split_ifs with z
      --> z : tt k i = 0  ⊢ tc k i ≤ tc k i * rexp (-tt k i * r ^ 2)
      · simp [z]
      --> z : ¬tt k i = 0  ⊢ -|tc k i| * rexp (-tt k i * rg k (nk k) ^ 2) ≤ tc k i * rexp (-tt k i * r ^ 2)
      have := tt0 H hi
      --> this : 0 ≤ tt k i
      refine le_trans ?_ (mul_le_mul_of_nonneg_right (neg_abs_le _) (exp_pos _).le)
      --> ⊢ -|tc k i| * rexp (-tt k i * rg k (nk k) ^ 2) ≤ -|tc k i| * rexp (-tt k i * r ^ 2)
      simp only [neg_mul]; gcongr; /-> ⊢ rg k (nk k) ≤ r -/ linarith
    refine ⟨by linarith, le_trans ?_ (mul_le_mul this p (by positivity) (by linarith))⟩
    --> ⊢ r ≤ ktail k * (cS * r)
    nlinarith only [e, h]
end
noncomputable section
open Finset Real Numerics MeasureTheory
lemma sh (N e : ℕ) (F : ℕ → ℕ → ℝ) (h : ∀ k l, N ≤ l → F k l = 0) : ∑ k ∈ range N, F k (k+e) = ∑ k ∈ range N, if e ≤ k then F (k-e) k else 0 := by
  have a := sum_range_add (fun k => if e ≤ k then F (k-e) k else 0) e N
  --> a : (∑ x ∈ range (e + N), if e ≤ x then F (x - e) x else 0) = (∑ x ∈ range e, if e ≤ x then F (x - e) x else 0) + ∑ x ∈ range N, if e ≤ e + x then F (e + x - e) (e + x) else 0
  rw [add_comm e N, sum_range_add, sum_eq_zero (s := range e) (fun k _ => by simp [h]), sum_eq_zero (s := range e) (fun k hk => if_neg (by simpa using hk))] at a
  --> a : (∑ x ∈ range N, if e ≤ x then F (x - e) x else 0) + 0 = 0 + …
  simpa [add_comm e] using a.symm
lemma sqs (B : ℕ) (x : ℕ → ℝ) : (∑ e ∈ range (B+1), x e)^2 = ∑ d ∈ range (B+1), ∑ e ∈ range (B+1), if e+d < B+1 then (if d = 0 then 1 else 2) * (x e * x (e+d)) else 0 := by
  rw [sum_comm]
  --> ⊢ (∑ e ∈ range (B + 1), x e) ^ 2 = ∑ y ∈ range (B + 1), ∑ x_1 ∈ range (B + 1), if y + x_1 < B + 1 then (if x_1 = 0 then 1 else 2) * (x y * x (y + x_1)) else 0
  have := fun e => sh (B+1) e (fun d l => if l < B+1 then (if d = 0 then 1 else 2) * (x e * x l) else 0) (fun _ _ h => if_neg (by omega))
  --> this : ∀ (e : ℕ), (∑ k ∈ range (B + 1), if k + e < B + 1 then (if k = 0 then 1 else 2) * (x e * x (k + e)) else 0) = ∑ k ∈ range (B + 1), if e ≤ k then if k < B + 1 then (if k - e = 0 then 1 else 2) * (x e * x k) else 0 else 0
  rw [sum_congr rfl fun e _ => (sum_congr rfl fun d _ => by rw [add_comm e d]).trans (this e)]
  --> ⊢ (∑ e ∈ range (B + 1), x e) ^ 2 = ∑ e ∈ range (B + 1), ∑ k ∈ range (B + 1), if e ≤ k then if k < B + 1 then (if k - e = 0 then 1 else 2) * (x e * x k) else 0 else 0
  apply mul_left_cancel₀ (two_ne_zero); conv_rhs => rw [two_mul]; arg 2; rw [sum_comm]
  --> ⊢ 2 * (∑ e ∈ range (B + 1), x e) ^ 2 = (∑ e ∈ range (B + 1), …) + ∑ y ∈ range (B + 1), ∑ x_1 ∈ range (B + 1), if x_1 ≤ y then if y < B + 1 then (if y - x_1 = 0 then 1 else 2) * (x x_1 * x y) else 0 else 0
  rw [sq, sum_mul_sum]; simp only [← sum_add_distrib, mul_sum]
  --> ⊢ ∑ x_1 ∈ range (B + 1), ∑ i ∈ range (B + 1), 2 * (x x_1 * x i) = ∑ x_1 ∈ range (B + 1), ∑ x_2 ∈ range (B + 1), ((if x_1 ≤ x_2 then if x_2 < B + 1 then (if x_2 - x_1 = 0 then 1 else 2) * (x x_1 * x x_2) else 0 else 0) + if x_2 ≤ x_1 then if x_1 < B + 1 then (if x_1 - x_2 = 0 then 1 else 2) * (x x_2 * x x_1) else 0 else 0)
  refine sum_congr rfl fun i hi => sum_congr rfl fun j hj => ?_
  --> i : ℕ;  hi : i ∈ range (B + 1);  j : ℕ;  hj : j ∈ range (B + 1)
  --> ⊢ 2 * (x i * x j) = (if i ≤ j then if j < B + 1 then (if j - i = 0 then 1 else 2) * (x i * x j) else 0 else 0) + if j ≤ i then if i < B + 1 then (if i - j = 0 then 1 else 2) * (x j * x i) else 0 else 0
  simp only [mem_range] at hi hj; /-> hi : i < B + 1;  hj : j < B + 1 -/ split_ifs <;> first | omega | ring
lemma smul2 (a b : ℕ) (F : ℕ → ℝ) : ∑ k ∈ range (a*b), F k = ∑ j ∈ range a, ∑ i ∈ range b, F (j*b+i) := by
  induction a with
  | zero => simp
  | succ a ih => rw [Nat.succ_mul, sum_range_add, ih, sum_range_succ]
lemma banded (H : Facts) {m} (hm : m < 6) (a : ℕ → ℝ) (h : ∀ l, nc m ≤ l → a l = 0) : 0 ≤ ∑ f ∈ range 4, ∑ k ∈ range (nc m), lwt m f k * (∑ d ∈ range (nr m+1+1), lv m f k d * a (k+d))^2 := by
  refine le_of_le_of_eq (b := ∑ d ∈ range (nr m+1+1), ∑ k ∈ range (nc m), band m k d * ((if d = 0 then 1 else 2) * (a k * a (k+d)))) ?_ ?_
  --> ⊢ 0 ≤ ∑ d ∈ range (nr m + 1 + 1), ∑ k ∈ range (nc m), band m k d * ((if d = 0 then 1 else 2) * (a k * a (k + d)))
  · have D := sum_le_sum fun k hk => mul_le_mul_of_nonneg_right (H.dom m hm k (mem_range.1 hk)) (mul_self_nonneg (a k))
    --> D : ∑ i ∈ range (nc m), (∑ d ∈ range (nr m + 1), (|band m i (d + 1)| + if d + 1 ≤ i then |band m (i - (d + 1)) (d + 1)| else 0)) * (a i * a i) ≤ ∑ i ∈ range (nc m), band m i 0 * (a i * a i)
    simp only [sum_mul] at D; rw [sum_comm] at D
    --> D : ∑ y ∈ range (nr m + 1), ∑ x ∈ range (nc m), (|band m x (y + 1)| + if y + 1 ≤ x then |band m (x - (y + 1)) (y + 1)| else 0) * (a x * a x) ≤ …
    rw [sum_range_succ']; simp only [if_true, one_mul, add_zero, Nat.succ_ne_zero, if_false]
    --> ⊢ 0 ≤ ∑ x ∈ range (nr m + 1), ∑ x_1 ∈ range (nc m), band m x_1 (x + 1) * (2 * (a x_1 * a (x_1 + (x + 1)))) + ∑ x ∈ range (nc m), band m x 0 * (a x * a x)
    refine le_trans ?_ (add_le_add le_rfl D)
    --> ⊢ 0 ≤ … + ∑ y ∈ range (nr m + 1), ∑ x ∈ range (nc m), (|band m x (y + 1)| + if y + 1 ≤ x then |band m (x - (y + 1)) (y + 1)| else 0) * (a x * a x)
    rw [← sum_add_distrib]; refine sum_nonneg fun d _ => ?_
    --> d : ℕ;  x✝ : d ∈ range (nr m + 1)
    --> ⊢ 0 ≤ ∑ x ∈ range (nc m), band m x (d + 1) * (2 * (a x * a (x + (d + 1)))) + ∑ x ∈ range (nc m), (|band m x (d + 1)| + if d + 1 ≤ x then |band m (x - (d + 1)) (d + 1)| else 0) * (a x * a x)
    simp only [add_mul, sum_add_distrib, ite_mul, zero_mul]
    --> ⊢ 0 ≤ … + (∑ x ∈ range (nc m), |band m x (d + 1)| * (a x * a x) + ∑ x ∈ range (nc m), if d + 1 ≤ x then |band m (x - (d + 1)) (d + 1)| * (a x * a x) else 0)
    rw [← sh _ (d+1) (fun k l => |band m k (d+1)| * (a l * a l)) (fun _ l k => by simp [h l k])]
    --> ⊢ 0 ≤ … + (… + ∑ k ∈ range (nc m), |band m k (d + 1)| * (a (k + (d + 1)) * a (k + (d + 1))))
    simp only [← sum_add_distrib]; refine sum_nonneg fun k _ => ?_
    --> k : ℕ;  x✝ : k ∈ range (nc m)
    --> ⊢ 0 ≤ band m k (d + 1) * (2 * (a k * a (k + (d + 1)))) + (|band m k (d + 1)| * (a k * a k) + …)
    nlinarith [mul_le_mul_of_nonneg_right (le_abs_self (band m k (d+1))) (sq_nonneg (a k - a (k+(d+1)))), mul_le_mul_of_nonneg_right (neg_abs_le (band m k (d+1))) (sq_nonneg (a k + a (k+(d+1))))]
  --> ⊢ ∑ d ∈ range (nr m + 1 + 1), ∑ k ∈ range (nc m), band m k d * ((if d = 0 then 1 else 2) * (a k * a (k + d))) = …
  · simp only [sqs, mul_sum]
    --> ⊢ … = ∑ x ∈ range 4, ∑ x_1 ∈ range (nc m), ∑ x_2 ∈ range (nr m + 1 + 1), ∑ i ∈ range (nr m + 1 + 1), lwt m x x_1 * if i + x_2 < nr m + 1 + 1 then (if x_2 = 0 then 1 else 2) * (lv m x x_1 i * a (x_1 + i) * (lv m x x_1 (i + x_2) * a (x_1 + (i + x_2)))) else 0
    conv_rhs => arg 2; ext; rw [sum_comm]
    --> ⊢ … = ∑ x ∈ range 4, ∑ y ∈ range (nr m + 1 + 1), ∑ x_1 ∈ range (nc m), ∑ i ∈ range (nr m + 1 + 1), lwt m x x_1 * if i + y < nr m + 1 + 1 then (if y = 0 then 1 else 2) * (lv m x x_1 i * a (x_1 + i) * (lv m x x_1 (i + y) * a (x_1 + (i + y)))) else 0
    conv_rhs => rw [sum_comm]
    --> ⊢ … = ∑ y ∈ range (nr m + 1 + 1), ∑ x ∈ range 4, …
    refine sum_congr rfl fun d _ => ?_
    --> d : ℕ;  x✝ : d ∈ range (nr m + 1 + 1)
    --> ⊢ … = ∑ x ∈ range 4, ∑ x_1 ∈ range (nc m), ∑ i ∈ range (nr m + 1 + 1), lwt m x x_1 * if i + d < nr m + 1 + 1 then (if d = 0 then 1 else 2) * (lv m x x_1 i * a (x_1 + i) * (lv m x x_1 (i + d) * a (x_1 + (i + d)))) else 0
    rw [sum_congr rfl fun k hk => by rw [band, if_pos (mem_range.1 hk)]]
    --> ⊢ ∑ k ∈ range (nc m), (∑ f ∈ range 4, ∑ e ∈ range (nr m + 2), if e ≤ k ∧ e + d < nr m + 2 then lwt m f (k - e) * lv m f (k - e) e * lv m f (k - e) (e + d) else 0) * … = …
    simp only [sum_mul]; rw [sum_comm]; refine sum_congr rfl fun f _ => ?_
    --> f : ℕ;  x✝ : f ∈ range 4
    --> ⊢ ∑ x ∈ range (nc m), ∑ i ∈ range (nr m + 2), (if i ≤ x ∧ i + d < nr m + 2 then lwt m f (x - i) * lv m f (x - i) i * lv m f (x - i) (i + d) else 0) * ((if d = 0 then 1 else 2) * (a x * a (x + d))) = ∑ x ∈ range (nc m), ∑ i ∈ range (nr m + 1 + 1), lwt m f x * if i + d < nr m + 1 + 1 then (if d = 0 then 1 else 2) * (lv m f x i * a (x + i) * (lv m f x (i + d) * a (x + (i + d)))) else 0
    rw [sum_comm, sum_comm (s := range (nc m))]; refine sum_congr rfl fun e _ => ?_
    --> e : ℕ;  x✝ : e ∈ range (nr m + 1 + 1)
    --> ⊢ ∑ x ∈ range (nc m), (if e ≤ x ∧ e + d < nr m + 2 then lwt m f (x - e) * lv m f (x - e) e * lv m f (x - e) (e + d) else 0) * … = ∑ x ∈ range (nc m), lwt m f x * if e + d < nr m + 1 + 1 then (if d = 0 then 1 else 2) * (lv m f x e * a (x + e) * (lv m f x (e + d) * a (x + (e + d)))) else 0
    refine Eq.trans ?_ ((sh (nc m) e (fun k l => if e+d < nr m+2 then lwt m f k * lv m f k e * lv m f k (e+d) * ((if d = 0 then 1 else 2) * (a l * a (l+d))) else 0) (fun _ l k => by simp [h l k])).symm.trans ?_) <;> refine sum_congr rfl fun k _ => ?_
    --> k : ℕ;  x✝ : k ∈ range (nc m)
    --> ⊢ (if e ≤ k ∧ e + d < nr m + 2 then lwt m f (k - e) * lv m f (k - e) e * lv m f (k - e) (e + d) else 0) * ((if d = 0 then 1 else 2) * (a k * a (k + d))) = if e ≤ k then if e + d < nr m + 2 then lwt m f (k - e) * lv m f (k - e) e * lv m f (k - e) (e + d) * ((if d = 0 then 1 else 2) * (a k * a (k + d))) else 0 else 0
    · simp only [ite_and, ite_mul, zero_mul]
    --> k : ℕ;  x✝ : k ∈ range (nc m)
    --> ⊢ (if e + d < nr m + 2 then lwt m f k * lv m f k e * lv m f k (e + d) * ((if d = 0 then 1 else 2) * (a (k + e) * a (k + e + d))) else 0) = lwt m f k * if e + d < nr m + 1 + 1 then (if d = 0 then 1 else 2) * (lv m f k e * a (k + e) * (lv m f k (e + d) * a (k + (e + d)))) else 0
    · simp only [add_assoc, Nat.reduceAdd]; /-> ⊢ (if e + d < nr m + 2 then … * ((if d = 0 then 1 else 2) * (a (k + e) * a (k + (e + d)))) else 0) = lwt m f k * if e + d < nr m + 2 then … else 0 -/ split_ifs <;> ring
def VV (r z : ℝ) := ∑ A ∈ range 3, nZ A * gs 2 (r^2+(z-nR A)^2)
@[fun_prop] lemma VV_c {X} [TopologicalSpace X] {f g : X → ℝ} (hf : Continuous f) (hg : Continuous g) : Continuous fun x => VV (f x) (g x) := by unfold VV; /-> ⊢ Continuous fun x => ∑ A ∈ range 3, nZ A * gs 2 (f x ^ 2 + (g x - nR A) ^ 2) -/ fun_prop
lemma nZ0 (A) : 0 ≤ nZ A := by unfold nZ; positivity
lemma VV_le (H : Facts) {r z s} (h : ∀ A, s ≤ r^2+(z-nR A)^2) : VV r z ≤ 13 * gs 2 s :=
  (sum_le_sum fun A _ => mul_le_mul_of_nonneg_left (gs_m H (h A)) (nZ0 A)).trans_eq (by simp [sum_range_succ, nZ]; /-> ⊢ 6 * gs 2 s + 6 * gs 2 s + gs 2 s = 13 * gs 2 s -/ ring)
lemma VV_b (H : Facts) (r z e) : ‖VV r z + e‖ ≤ 13 * gs 2 0 + ‖e‖ := norm_add_le_of_le (by
  --> ⊢ ‖VV r z‖ ≤ 13 * gs 2 0
  rw [norm_of_nonneg (show 0 ≤ VV r z from sum_nonneg fun A _ => mul_nonneg (nZ0 A) (gs_0 H 2 _))]; exact VV_le H fun _ => by positivity) le_rfl
lemma major (H : Facts) {m i j} (hi : i ≤ nr m) (hj : j ≤ nz m) (a0 : 0 ≤ xr m i) {r z} (p : xr m i < r) (q : r < xr m (i+1)) (p' : xz m j < z) (q' : z < xz m (j+1)) :
    VV r z + eC - tau*(m/r)^2 ≤ cU m i j + (cA m i j*(r^2-sb m i) + cB m i j*(z-zb m j)) := by
  have k : ∀ A, gs 2 (r^2+(z-nR A)^2) ≤ cv m i j A - ck m i j A*(r^2+(z-nR A)^2-(z-zb m j)^2-cs0 A (xr m i) (xz m j) (xz m (j+1))) := by
    intro A
    --> A : ℕ
    have a : cs0 A (xr m i) (xz m j) (xz m (j+1)) ≤ r^2+(z-nR A)^2 := by
      refine add_le_add (by gcongr) ?_
      --> ⊢ max 0 (max (xz m j - nR A) (nR A - xz m (j + 1))) ^ 2 ≤ (z - nR A) ^ 2
      rw [← sq_abs (z-_)]; /-> ⊢ max 0 (max (xz m j - nR A) (nR A - xz m (j + 1))) ^ 2 ≤ |z - nR A| ^ 2 -/ exact pow_le_pow_left₀ (le_max_left ..) (max_le (abs_nonneg _) (max_le (by linarith [le_abs_self (z-nR A)]) (by linarith [neg_abs_le (z-nR A)]))) 2
    have b : r^2+(z-nR A)^2 ≤ cs1 A (xr m (i+1)) (xz m j) (xz m (j+1)) :=
      add_le_add (by gcongr; linarith) (sq_le_sq' (neg_le.1 (le_max_of_le_right (by linarith))) (le_max_of_le_left (by linarith)))
    have c := mul_nonneg (div_nonneg (sub_nonneg.2 (gs_m H (k := 2) (a.trans b))) (sub_nonneg.2 (a.trans b))) (sq_nonneg (z-zb m j))
    --> c : 0 ≤ (gs 2 (cs0 A (xr m i) (xz m j) (xz m (j + 1))) - gs 2 (cs1 A (xr m (i + 1)) (xz m j) (xz m (j + 1)))) / (cs1 A (xr m (i + 1)) (xz m j) (xz m (j + 1)) - cs0 A (xr m i) (xz m j) (xz m (j + 1))) * (z - zb m j) ^ 2
    simp only [ck, cv, hi, hj, and_self, if_true]; /-> ⊢ gs 2 (r ^ 2 + (z - nR A) ^ 2) ≤ gs 2 (cs0 A (xr m i) (xz m j) (xz m (j + 1))) - (gs 2 (cs0 A (xr m i) (xz m j) (xz m (j + 1))) - gs 2 (cs1 A (xr m (i + 1)) (xz m j) (xz m (j + 1)))) / (cs1 A (xr m (i + 1)) (xz m j) (xz m (j + 1)) - …) * (r ^ 2 + (z - nR A) ^ 2 - (z - zb m j) ^ 2 - cs0 A (xr m i) (xz m j) (xz m (j + 1))) -/ linarith [gs_chord H a b]
  have k := fun A => mul_le_mul_of_nonneg_left (k A) (nZ0 A)
  --> k : ∀ (A : ℕ), nZ A * gs 2 (r ^ 2 + (z - nR A) ^ 2) ≤ nZ A * (cv m i j A - …)
  have r0 : 0 < r := by linarith
  have e : (m/r)^2 = (m/r - m*xs m i*r)^2 + m^2*(2*xs m i - xs m i^2*r^2) := by field_simp; /-> ⊢ ↑m ^ 2 = ↑m ^ 2 * ((1 - r ^ 2 * xs m i) ^ 2 + r ^ 2 * xs m i * (2 - r ^ 2 * xs m i)) -/ ring
  have := mul_nonneg H.cst.2.1.le (sq_nonneg (m/r - m*xs m i*r))
  --> this : 0 ≤ tau * (↑m / r - ↑m * xs m i * r) ^ 2
  rw [e]; simp only [VV, cU, cA, cB, sum_range_succ, sum_range_zero]
  linarith [k 0, k 1, k 2]
def JC (m i j) := JJ (xr m i) (xr m (i+1)) (xz m j) (xz m (j+1))
def av (m) (u : ℝ → ℝ → ℝ) (k : ℕ) := if k < nc m then JC m (k%(nr m+1)) (k/(nr m+1)) u / (mr m (k%(nr m+1)) * mz m (k/(nr m+1))) else 0
lemma JC_sum (m a b) (F : ℝ → ℝ → ℝ) (hF : Continuous fun p : ℝ × ℝ => F p.1 p.2) : JJ (xr m 0) (xr m a) (xz m 0) (xz m b) F = ∑ j ∈ range b, ∑ i ∈ range a, JC m i j F := by
  have s : ∀ (x : ℕ → ℝ) n f, Continuous f → J (x 0) (x n) f = ∑ j ∈ range n, J (x j) (x (j+1)) f := fun x n f h => (intervalIntegral.sum_integral_adjacent_intervals fun _ _ => h.intervalIntegrable ..).symm
  rw [JJ, s _ _ _ (by fun_prop)]; refine sum_congr rfl fun j _ => ?_
  --> j : ℕ;  x✝ : j ∈ range b
  --> ⊢ (J (xz m j) (xz m (j + 1)) fun z => J (xr m 0) (xr m a) fun r => r * F r z) = ∑ i ∈ range a, JC m i j F
  simp (disch := fun_prop) only [s (xr m)]
  --> ⊢ (J (xz m j) (xz m (j + 1)) fun z => ∑ j ∈ range a, J (xr m j) (xr m (j + 1)) fun r => r * F r z) = ∑ i ∈ range a, JC m i j F
  exact intervalIntegral.integral_finset_sum fun _ _ => Continuous.intervalIntegrable (by fun_prop) ..
lemma boxpos (H : Facts) {m : ℕ} (hm : m < 6) {u ur uz ua : ℝ → ℝ → ℝ} (U : C1 u ur uz) (ca : Continuous fun p : ℝ × ℝ => ua p.1 p.2) (ha : ∀ r z, r * ua r z = m * u r z)
    (K : ∀ k < nc m, lneg m k = 1 → ∑ d ∈ range (nr m+1+1), ll m k d * av m u (k+d) = 0) :
    0 ≤ JJ (xr m 0) (xr m (nr m+1)) (xz m 0) (xz m (nz m+1)) fun r z => tau*(ur r z^2+uz r z^2+ua r z^2) - (VV r z+eC)*u r z^2 := by
  obtain ⟨-, -, -, -, gr, gz⟩ := H.grid m hm
  --> gr : ∀ i < nr m + 1, 0 ≤ xr m i ∧ xr m i < xr m (i + 1);  gz : ∀ j < nz m + 1, xz m j < xz m (j + 1)
  have ce := H.cells m hm
  --> ce : ∀ i < nr m + 1, ∀ j < nz m + 1, 0 < cE m i j ∧ 0 < thr m i j ∧ 0 < thz m i j
  have ⟨c0, c1, c2, _, _⟩ := U
  --> c0 : Continuous fun p => u p.1 p.2;  c1 : Continuous fun p => ur p.1 p.2
  --> c2 : Continuous fun p => uz p.1 p.2;  dr✝ : ∀ (z r : ℝ), HasDerivAt (fun r => u r z) (ur r z) r
  --> dz✝ : ∀ (r z : ℝ), HasDerivAt (fun z => u r z) (uz r z) z
  let A := fun i j => JC m i j u / (mr m i * mz m j)
  have hA : ∀ i < nr m+1, ∀ j < nz m+1, JC m i j u = A i j * (mr m i * mz m j) := fun i hi j hj =>
    (div_mul_cancel₀ _ (mul_pos (by unfold mr; nlinarith only [gr i hi]) (sub_pos.2 (gz j hj))).ne').symm
  have R := fun j (hj : j ∈ range (nz m+1)) => chain (nr m) (mz m j) (fun i => thr m i j * JC m i j fun r z => ur r z^2) (fun i => J (xz m j) (xz m (j+1)) (u (xr m i))) (A · j)
    (fun i => res (xr m i) (xr m (i+1)) (xr m i) / thr m i j) (fun i => res (xr m i) (xr m (i+1)) (xr m (i+1)) / thr m i j) fun i hi s t hs => by
      --> j : ℕ;  hj : j ∈ range (nz m + 1);  i : ℕ;  hi : i ≤ nr m;  s t : ℝ;  hs : s = 0 ∨ 0 < i
      --> ⊢ 2 * t * (J (xz m j) (xz m (j + 1)) (u (xr m (i + 1))) - mz m j * A i j) - 2 * s * (J (xz m j) (xz m (j + 1)) (u (xr m i)) - mz m j * A i j) - mz m j * (s ^ 2 * (res (xr m i) (xr m (i + 1)) (xr m i) / thr m i j) + t ^ 2 * (res (xr m i) (xr m (i + 1)) (xr m (i + 1)) / thr m i j)) ≤ thr m i j * JC m i j fun r z => ur r z ^ 2
      have hi := Nat.lt_succ_of_le hi; have hj := mem_range.1 hj
      --> hi : i < (nr m).succ;  hj : j < nz m + 1
      refine scl (ce i hi j hj).2.1 ?_
      --> ⊢ 2 * (t / thr m i j) * … - 2 * (s / thr m i j) * … - mz m j * ((s / thr m i j) ^ 2 * … + (t / thr m i j) ^ 2 * …) ≤ JC m i j fun r z => ur r z ^ 2
      have := linkr U (gr i hi).1 (gr i hi).2 (gz j hj) (hA i hi j hj) (s/thr m i j) (t/thr m i j) (hs.imp (fun h => by simp [h]) fun h => by
        --> h : 0 < i  ⊢ 0 < xr m i
        obtain ⟨i, rfl⟩ := Nat.exists_eq_add_one.2 h
        --> hi✝ : i + 1 ≤ nr m;  hs : s = 0 ∨ 0 < i + 1;  hi : i + 1 < (nr m).succ;  h : 0 < i + 1
        --> ⊢ 0 < xr m (i + 1)
        linarith [gr i (by omega)])
      simp only [rs, zero_add, one_mul] at this; exact this
  --> R : ∀ j ∈ range (nz m + 1), ∑ i ∈ range (nr m), mz m j / (res (xr m i) (xr m (i + 1)) (xr m (i + 1)) / thr m i j + res (xr m (i + 1)) (xr m (i + 1 + 1)) (xr m (i + 1)) / thr m (i + 1) j) * (A (i + 1) j - A i j) ^ 2 ≤ ∑ i ∈ range (nr m + 1), thr m i j * JC m i j fun r z => ur r z ^ 2
  have Z := fun i (hi : i ∈ range (nr m+1)) => chain (nz m) (mr m i) (fun j => thz m i j * JC m i j fun r z => uz r z^2) (fun j => J (xr m i) (xr m (i+1)) fun r => r * u r (xz m j)) (A i)
    (fun j => mz m j/2/thz m i j) (fun j => mz m j/2/thz m i j) fun j hj s t _ => by
      --> i : ℕ;  hi : i ∈ range (nr m + 1);  j : ℕ;  hj : j ≤ nz m;  s t : ℝ;  x✝ : s = 0 ∨ 0 < j
      --> ⊢ 2 * t * ((J (xr m i) (xr m (i + 1)) fun r => r * u r (xz m (j + 1))) - mr m i * A i j) - 2 * s * ((J (xr m i) (xr m (i + 1)) fun r => r * u r (xz m j)) - mr m i * A i j) - mr m i * (s ^ 2 * (mz m j / 2 / thz m i j) + t ^ 2 * (mz m j / 2 / thz m i j)) ≤ thz m i j * JC m i j fun r z => uz r z ^ 2
      have hj := Nat.lt_succ_of_le hj; have hi := mem_range.1 hi
      --> hj : j < (nz m).succ;  hi : i < nr m + 1
      exact scl (ce i hi j hj).2.2 (linkz U (gr i hi).1 (gr i hi).2 (gz j hj) (hA i hi j hj) _ _)
  --> Z : ∀ i ∈ range (nr m + 1), ∑ i_1 ∈ range (nz m), mr m i / (mz m i_1 / 2 / thz m i i_1 + mz m (i_1 + 1) / 2 / thz m i (i_1 + 1)) * (A i (i_1 + 1) - A i i_1) ^ 2 ≤ ∑ i_1 ∈ range (nz m + 1), thz m i i_1 * JC m i i_1 fun r z => uz r z ^ 2
  have R := sum_le_sum R; have Z := sum_le_sum Z
  --> R : ∑ i ∈ range (nz m + 1), ∑ i_1 ∈ range (nr m), mz m i / (res (xr m i_1) (xr m (i_1 + 1)) (xr m (i_1 + 1)) / thr m i_1 i + res (xr m (i_1 + 1)) (xr m (i_1 + 1 + 1)) (xr m (i_1 + 1)) / thr m (i_1 + 1) i) * (A (i_1 + 1) i - A i_1 i) ^ 2 ≤ ∑ i ∈ range (nz m + 1), ∑ i_1 ∈ range (nr m + 1), thr m i_1 i * JC m i_1 i fun r z => ur r z ^ 2
  --> Z : ∑ i ∈ range (nr m + 1), … ≤ ∑ i ∈ range (nr m + 1), …
  rw [sum_comm, sum_comm (s := range (nr m+1))] at Z
  --> Z : ∑ y ∈ range (nz m), ∑ x ∈ range (nr m + 1), mr m x / (mz m y / 2 / thz m x y + mz m (y + 1) / 2 / thz m x (y + 1)) * (A x (y + 1) - A x y) ^ 2 ≤ ∑ y ∈ range (nz m + 1), ∑ x ∈ range (nr m + 1), thz m x y * JC m x y fun r z => uz r z ^ 2
  rw [JC_sum _ _ _ _ (by fun_prop)]
  --> ⊢ 0 ≤ ∑ j ∈ range (nz m + 1), ∑ i ∈ range (nr m + 1), JC m i j …
  refine le_trans (b := ∑ j ∈ range (nz m+1), ∑ i ∈ range (nr m+1), (thr m i j * JC m i j (fun r z => ur r z^2) + thz m i j * JC m i j (fun r z => uz r z^2) + -cW m i j * A i j^2)) ?_ (sum_le_sum fun j hj => sum_le_sum fun i hi => ?_)
  --> ⊢ 0 ≤ ∑ j ∈ range (nz m + 1), ∑ i ∈ range (nr m + 1), (((thr m i j * JC m i j fun r z => ur r z ^ 2) + thz m i j * JC m i j fun r z => uz r z ^ 2) + -cW m i j * A i j ^ 2)
  · have md : ∀ j, ∀ i < nr m+1, (j*(nr m+1)+i)%(nr m+1) = i ∧ (j*(nr m+1)+i)/(nr m+1) = j := fun j i h => ((Nat.div_mod_unique (by omega)).2 ⟨by ring, h⟩).symm
    have lt : ∀ j < nz m+1, ∀ i < nr m+1, j*(nr m+1)+i < nc m := fun j hj i hi => by unfold nc; /-> j : ℕ;  hj : j < nz m + 1;  i : ℕ;  hi : i < nr m + 1  ⊢ j * (nr m + 1) + i < (nz m + 1) * (nr m + 1) -/ nlinarith only [hi, hj]
    have aa : ∀ j < nz m+1, ∀ i < nr m+1, av m u (j*(nr m+1)+i) = A i j := fun j hj i hi => by simp only [av, lt j hj i hi, md j i hi, if_true, A]
    refine (banded H hm (av m u) fun l h => if_neg (by omega)).trans ?_
    --> ⊢ ∑ f ∈ range 4, ∑ k ∈ range (nc m), lwt m f k * (∑ d ∈ range (nr m + 1 + 1), lv m f k d * av m u (k + d)) ^ 2 ≤ …
    rw [sum_range_succ _ 3, sum_range_succ _ 2, sum_range_succ _ 1, sum_range_one]; simp only [sum_add_distrib]
    refine add_le_add (add_le_add (add_le_of_nonpos_of_le (sum_nonpos fun k hk => ?_) (le_trans (le_of_eq ?_) R)) (le_trans (le_of_eq ?_) Z)) (le_of_eq ?_)
    --> k : ℕ;  hk : k ∈ range (nc m)
    --> ⊢ lwt m 0 k * (∑ d ∈ range (nr m + 1 + 1), lv m 0 k d * av m u (k + d)) ^ 2 ≤ 0
    · have hk := mem_range.1 hk
      --> hk : k < nc m
      simp only [lwt, hk, lw, lv, if_true]; split_ifs with e
      --> e : lneg m k = 1  ⊢ 1 * (∑ x ∈ range (nr m + 1 + 1), ll m k x * av m u (k + x)) ^ 2 ≤ 0
      · rw [K k hk e]; /-> ⊢ 1 * 0 ^ 2 ≤ 0 -/ simp
      --> e : ¬lneg m k = 1  ⊢ -1 * (∑ x ∈ range (nr m + 1 + 1), ll m k x * av m u (k + x)) ^ 2 ≤ 0
      · simp [sq_nonneg]
    --> ⊢ ∑ k ∈ range (nc m), lwt m 1 k * (∑ d ∈ range (nr m + 1 + 1), lv m 1 k d * av m u (k + d)) ^ 2 = ∑ i ∈ range (nz m + 1), ∑ i_1 ∈ range (nr m), mz m i / (res (xr m i_1) (xr m (i_1 + 1)) (xr m (i_1 + 1)) / thr m i_1 i + res (xr m (i_1 + 1)) (xr m (i_1 + 1 + 1)) (xr m (i_1 + 1)) / thr m (i_1 + 1) i) * (A (i_1 + 1) i - A i_1 i) ^ 2
    all_goals conv_lhs => rw [nc, smul2]
    --> ⊢ ∑ j ∈ range (nz m + 1), ∑ i ∈ range (nr m + 1), lwt m 1 (j * (nr m + 1) + i) * (∑ d ∈ range (nr m + 1 + 1), lv m 1 (j * (nr m + 1) + i) d * av m u (j * (nr m + 1) + i + d)) ^ 2 = …
    · refine sum_congr rfl fun j hj => ?_
      --> j : ℕ;  hj : j ∈ range (nz m + 1)
      --> ⊢ … = ∑ i ∈ range (nr m), mz m j / (res (xr m i) (xr m (i + 1)) (xr m (i + 1)) / thr m i j + res (xr m (i + 1)) (xr m (i + 1 + 1)) (xr m (i + 1)) / thr m (i + 1) j) * (A (i + 1) j - A i j) ^ 2
      have hj := mem_range.1 hj
      --> hj : j < nz m + 1
      rw [sum_range_succ, show lwt m 1 (j*(nr m+1)+nr m) = 0 by simp [lwt, lw, kr], zero_mul, add_zero]
      --> ⊢ ∑ x ∈ range (nr m), lwt m 1 (j * (nr m + 1) + x) * (∑ d ∈ range (nr m + 1 + 1), lv m 1 (j * (nr m + 1) + x) d * av m u (j * (nr m + 1) + x + d)) ^ 2 = …
      refine sum_congr rfl fun i hi => ?_
      --> i : ℕ;  hi : i ∈ range (nr m)
      --> ⊢ lwt m 1 (j * (nr m + 1) + i) * (∑ d ∈ range (nr m + 1 + 1), lv m 1 (j * (nr m + 1) + i) d * av m u (j * (nr m + 1) + i + d)) ^ 2 = …
      have hi := mem_range.1 hi; have hi' : i < nr m+1 := by omega
      --> hi : i < nr m
      rw [← aa j hj i hi', ← aa j hj (i+1) (by omega), sub_sq_comm]
      --> ⊢ … = … * (av m u (j * (nr m + 1) + i) - av m u (j * (nr m + 1) + (i + 1))) ^ 2
      simp only [lwt, lw, kr, md j i hi', lt j hj i hi', hi]; /-> ⊢ (if True then if 1 = 0 then if lneg m (j * (nr m + 1) + i) = 1 then 1 else -1 else if True then if True then … else 0 else if 1 = 2 then kz m i j else -cW m i j else 0) * (∑ d ∈ range (nr m + 1 + 1), lv m 1 (j * (nr m + 1) + i) d * av m u (j * (nr m + 1) + i + d)) ^ 2 = mz m j / (res (xr m i) (xr m (i + 1)) (xr m (i + 1)) / thr m i j + res (xr m (i + 1)) (xr m (i + 1 + 1)) (xr m (i + 1)) / thr m (i + 1) j) * … -/ simp [lv, sub_mul, add_assoc]
    --> ⊢ ∑ j ∈ range (nz m + 1), ∑ i ∈ range (nr m + 1), lwt m 2 (j * (nr m + 1) + i) * (∑ d ∈ range (nr m + 1 + 1), lv m 2 (j * (nr m + 1) + i) d * av m u (j * (nr m + 1) + i + d)) ^ 2 = ∑ y ∈ range (nz m), ∑ x ∈ range (nr m + 1), mr m x / (mz m y / 2 / thz m x y + mz m (y + 1) / 2 / thz m x (y + 1)) * (A x (y + 1) - A x y) ^ 2
    · rw [sum_range_succ, sum_eq_zero (s := range (nr m+1)) fun i hi => by simp only [lwt, lw, kz, md _ i (mem_range.1 hi)]; simp, add_zero]
      --> ⊢ ∑ x ∈ range (nz m), ∑ i ∈ range (nr m + 1), lwt m 2 (x * (nr m + 1) + i) * (∑ d ∈ range (nr m + 1 + 1), lv m 2 (x * (nr m + 1) + i) d * av m u (x * (nr m + 1) + i + d)) ^ 2 = …
      refine sum_congr rfl fun j hj => sum_congr rfl fun i hi => ?_
      --> j : ℕ;  hj : j ∈ range (nz m);  i : ℕ;  hi : i ∈ range (nr m + 1)
      --> ⊢ lwt m 2 (j * (nr m + 1) + i) * (∑ d ∈ range (nr m + 1 + 1), lv m 2 (j * (nr m + 1) + i) d * av m u (j * (nr m + 1) + i + d)) ^ 2 = mr m i / (mz m j / 2 / thz m i j + mz m (j + 1) / 2 / thz m i (j + 1)) * (A i (j + 1) - A i j) ^ 2
      have hi := mem_range.1 hi; have hj := mem_range.1 hj; have hj' : j < nz m+1 := by omega
      --> hi : i < nr m + 1;  hj : j < nz m
      rw [← aa j hj' i hi, ← aa (j+1) (by omega) i hi, sub_sq_comm, show (j+1)*(nr m+1)+i = j*(nr m+1)+i+(nr m+1) by ring]
      --> ⊢ … = … * (av m u (j * (nr m + 1) + i) - av m u (j * (nr m + 1) + i + (nr m + 1))) ^ 2
      simp only [lwt, lw, kz, md j i hi, lt j hj' i hi, hj]; /-> ⊢ (if True then if 2 = 0 then if lneg m (j * (nr m + 1) + i) = 1 then 1 else -1 else if 2 = 1 then kr m i j else if True then if True then … else 0 else -cW m i j else 0) * (∑ d ∈ range (nr m + 1 + 1), lv m 2 (j * (nr m + 1) + i) d * av m u (j * (nr m + 1) + i + d)) ^ 2 = mr m i / (mz m j / 2 / thz m i j + mz m (j + 1) / 2 / thz m i (j + 1)) * … -/ simp [lv, sub_mul]
    --> ⊢ ∑ j ∈ range (nz m + 1), ∑ i ∈ range (nr m + 1), lwt m 3 (j * (nr m + 1) + i) * (∑ d ∈ range (nr m + 1 + 1), lv m 3 (j * (nr m + 1) + i) d * av m u (j * (nr m + 1) + i + d)) ^ 2 = ∑ x ∈ range (nz m + 1), ∑ x_1 ∈ range (nr m + 1), -cW m x_1 x * A x_1 x ^ 2
    · refine sum_congr rfl fun j hj => sum_congr rfl fun i hi => ?_
      --> j : ℕ;  hj : j ∈ range (nz m + 1);  i : ℕ;  hi : i ∈ range (nr m + 1)  ⊢ … = -cW m i j * A i j ^ 2
      have hi := mem_range.1 hi; have hj := mem_range.1 hj
      --> hi : i < nr m + 1;  hj : j < nz m + 1
      rw [← aa j hj i hi]
      --> ⊢ … = -cW m i j * av m u (j * (nr m + 1) + i) ^ 2
      simp only [lwt, lw, md j i hi, lt j hj i hi]; /-> ⊢ (if True then if 3 = 0 then if lneg m (j * (nr m + 1) + i) = 1 then 1 else -1 else if 3 = 1 then kr m i j else if 3 = 2 then kz m i j else -cW m i j else 0) * … = … -/ simp [lv]
  --> j : ℕ;  hj : j ∈ range (nz m + 1);  i : ℕ;  hi : i ∈ range (nr m + 1)
  --> ⊢ ((thr m i j * JC m i j fun r z => ur r z ^ 2) + thz m i j * JC m i j fun r z => uz r z ^ 2) + -cW m i j * A i j ^ 2 ≤ …
  · have hi := mem_range.1 hi; have hj := mem_range.1 hj
    --> hi : i < nr m + 1;  hj : j < nz m + 1
    obtain ⟨a0, h⟩ := gr i hi
    --> a0 : 0 ≤ xr m i;  h : xr m i < xr m (i + 1)
    have P := cellpot U a0 h (gz j hj) (hA i hi j hj) (cU m i j) (cA m i j) (cB m i j) (cD m i j) (cE m i j) (cG m i j) (ce i hi j hj).1 (le_max_left ..) (le_max_right ..) rfl
    refine le_trans ?_ (JJ_le (F := fun r z => tau*ur r z^2 + tau*uz r z^2 + (-1)*((cU m i j + (cA m i j*(r^2-sb m i) + cB m i j*(z-zb m j)))*u r z^2)) a0 h.le (gz j hj).le (fun r z p q p' q' => ?_) (by fun_prop) (by fun_prop))
    --> ⊢ … ≤ JJ (xr m i) (xr m (i + 1)) (xz m j) (xz m (j + 1)) fun r z => tau * ur r z ^ 2 + tau * uz r z ^ 2 + -1 * ((cU m i j + (cA m i j * (r ^ 2 - sb m i) + cB m i j * (z - zb m j))) * u r z ^ 2)
    · simp (disch := fun_prop) only [JJ_add, JJ_mul]
      --> ⊢ … ≤ ((tau * JJ (xr m i) (xr m (i + 1)) (xz m j) (xz m (j + 1)) fun r z => ur r z ^ 2) + tau * JJ (xr m i) (xr m (i + 1)) (xz m j) (xz m (j + 1)) fun r z => uz r z ^ 2) + -1 * JJ (xr m i) (xr m (i + 1)) (xz m j) (xz m (j + 1)) fun r z => … * u r z ^ 2
      simp only [thr, thz, cW, JC, sb, zb, mr, mz, Cr, Cz, pC, zero_add, one_mul, zero_mul, add_zero, div_one] at P ⊢; linarith only [P]
    --> r z : ℝ;  p : xr m i < r;  q : r < xr m (i + 1);  p' : xz m j < z;  q' : z < xz m (j + 1)
    --> ⊢ tau * ur r z ^ 2 + tau * uz r z ^ 2 + -1 * ((cU m i j + (cA m i j * (r ^ 2 - sb m i) + cB m i j * (z - zb m j))) * u r z ^ 2) ≤ …
    · have := mul_le_mul_of_nonneg_right (major H (by omega) (by omega) a0 p q p' q') (sq_nonneg (u r z))
      --> this : (VV r z + eC - tau * (↑m / r) ^ 2) * u r z ^ 2 ≤ (cU m i j + (cA m i j * (r ^ 2 - sb m i) + cB m i j * (z - zb m j))) * u r z ^ 2
      have r0 : 0 < r := by linarith
      rw [show ua r z = m/r*u r z by field_simp; linarith only [ha r z]]; /-> ⊢ … ≤ tau * (ur r z ^ 2 + uz r z ^ 2 + (↑m / r * u r z) ^ 2) - (VV r z + eC) * u r z ^ 2 -/ linarith only [this]
end
noncomputable section
open Finset Real Numerics MeasureTheory
lemma psd_fin {n M} (h : psd n M) (x : Fin n → ℝ) : 0 ≤ ∑ i : Fin n, ∑ j : Fin n, x i * M i j * x j := by
  simpa [sum_range] using h fun i => if h : i < n then x ⟨i, h⟩ else 0
lemma psd_eps {n} {M : ℕ → ℕ → ℝ} {e : ℝ} (h : psd n fun i j => M i j - if i = j then e else 0) (e0 : 0 < e) (x : ℕ → ℝ) (k : ∑ i ∈ range n, ∑ j ∈ range n, x i * M i j * x j ≤ 0) : ∀ i < n, x i = 0 := by
  have := h x
  simp only [mul_sub, sub_mul, sum_sub_distrib, mul_ite, ite_mul, mul_zero, zero_mul, sum_ite_eq, sum_ite_mem, inter_self] at this
  intro i hi
  --> i : ℕ;  hi : i < n
  have s := single_le_sum (f := fun i => x i * e * x i) (fun i _ => by nlinarith only [e0, sq_nonneg (x i)]) (mem_range.2 hi)
  --> s : x i * e * x i ≤ ∑ x_1 ∈ range n, x x_1 * e * x x_1
  by_contra c; /-> c : ¬x i = 0  ⊢ False -/ linarith [mul_pos e0 (mul_self_pos.2 c)]
lemma solv {n} {κ : Type} [Fintype κ] (hc : Fintype.card κ = n) (M : κ → ℕ → ℝ) (h : ∀ x : ℕ → ℝ, (∀ k, ∑ j ∈ range n, M k j * x j = 0) → ∀ i < n, x i = 0) (b : κ → ℝ) : ∃ x : ℕ → ℝ, ∀ k, ∑ j ∈ range n, M k j * x j = b k := by
  let L := Matrix.mulVecLin (Matrix.of fun k (j : Fin n) => M k j)
  have e : ∀ x k, ∑ j ∈ range n, M k j * (if h : j < n then x ⟨j, h⟩ else 0) = L x k := fun x k => by simp [L, sum_range, Matrix.mulVec, dotProduct]
  obtain ⟨x, rfl⟩ := (LinearMap.injective_iff_surjective_of_finrank_eq_finrank (f := L) (by simp [hc])).1 ((injective_iff_map_eq_zero L).2 fun x hx => funext fun i => by
    --> x : Fin n → ℝ;  hx : L x = 0;  i : Fin n  ⊢ x i = 0 i
    simpa using h _ (fun k => (e x k).trans (congrFun hx k)) i i.2) b
  --> x : Fin n → ℝ  ⊢ ∃ x_1, ∀ (k : κ), ∑ j ∈ range n, M k j * x_1 j = L x k
  exact ⟨_, e x⟩
lemma solv' {n} (M : ℕ → ℕ → ℝ) (h : ∀ x : ℕ → ℝ, (∀ k < n, ∑ j ∈ range n, M k j * x j = 0) → ∀ i < n, x i = 0) (b : ℕ → ℝ) : ∃ x : ℕ → ℝ, ∀ k < n, ∑ j ∈ range n, M k j * x j = b k :=
  (solv (Fintype.card_fin n) (fun k => M k) (fun x k => h x fun i hi => k ⟨i, hi⟩) fun k => b k).imp fun _ k i hi => k ⟨i, hi⟩
def nu : Measure (ℝ × ℝ) := volume.withDensity fun p => p.1.toNNReal
lemma nu_int {E} [NormedAddCommGroup E] [NormedSpace ℝ E] (F : ℝ × ℝ → E) : ∫ p, F p ∂nu = ∫ p, max p.1 0 • F p ∂(volume.prod volume) := integral_withDensity_eq_integral_smul (by fun_prop) F
lemma nu_I (F : ℝ × ℝ → ℝ) : Integrable F nu ↔ Integrable (fun p => max p.1 0 • F p) (volume.prod volume) := integrable_withDensity_iff_integrable_smul (by fun_prop)
lemma mx_eq {E} [NormedAddCommGroup E] [NormedSpace ℝ E] (f : ℝ → E) : (fun r => max r 0 • f r) = (Set.Ioi 0).indicator fun r => r • f r := by
  ext r; by_cases h : 0 < r; simp [h, h.le]; /-> r : ℝ;  h : ¬0 < r  ⊢ max r 0 • f r = (Set.Ioi 0).indicator (fun r => r • f r) r -/ simp [h, not_lt.1 h]
lemma mx_int {E} [NormedAddCommGroup E] [NormedSpace ℝ E] (f : ℝ → E) : ∫ r : ℝ, max r 0 • f r = ∫ r in Set.Ioi (0:ℝ), r • f r := by rw [mx_eq, integral_indicator measurableSet_Ioi]
lemma nu_prod (f g : ℝ → ℝ) : ∫ p, f p.1 * g p.2 ∂nu = (∫ r in Set.Ioi 0, r * f r) * ∫ z, g z := by
  rw [nu_int]; simp only [← smul_mul_assoc]; rw [integral_prod_mul (fun r => max r 0 • f r), mx_int]; /-> ⊢ (∫ (r : ℝ) in Set.Ioi 0, r • f r) * ∫ (y : ℝ), g y = (∫ (r : ℝ) in Set.Ioi 0, r * f r) * ∫ (z : ℝ), g z -/ rfl
def LL : Submodule ℝ (ℝ × ℝ → ℝ) where
  carrier := {f | Continuous f ∧ MemLp f 2 nu}
  zero_mem' := ⟨continuous_const, .zero⟩
  add_mem' a b := ⟨a.1.add b.1, a.2.add b.2⟩
  smul_mem' c _ a := ⟨a.1.const_smul c, a.2.const_smul c⟩
lemma LI (a b : LL) : Integrable (fun p => a.1 p * b.1 p) nu := a.2.2.integrable_mul b.2.2
def bil {V : Type} [AddCommGroup V] [Module ℝ V] (d : V → V → ℝ × ℝ → ℝ) (I : ∀ a b, Integrable (d a b) nu) (s : ∀ a b p, d a b p = d b a p)
    (ad : ∀ a b c p, d (a+b) c p = d a c p + d b c p) (sm : ∀ (c : ℝ) a b p, d (c • a) b p = c * d a b p) : V →ₗ[ℝ] V →ₗ[ℝ] ℝ :=
  LinearMap.mk₂ ℝ (fun a b => ∫ p, d a b p ∂nu) (fun a b c => by simp only [ad, integral_add (I ..) (I ..)]) (fun a b c => by simp [sm, integral_const_mul])
    (fun a b c => by simp only [s a, ad, integral_add (I b a) (I c a)]) (fun a b c => by simp [s b, sm, integral_const_mul])
def ip := bil (fun a b : LL => fun p => a.1 p * b.1 p) LI (fun _ _ _ => mul_comm ..) (by intros; simp [add_mul]) (by intros; /-> c✝ : ℝ;  a✝ b✝ : ↥LL;  p✝ : ℝ × ℝ  ⊢ ↑(c✝ • a✝) p✝ * ↑b✝ p✝ = c✝ * (↑a✝ p✝ * ↑b✝ p✝) -/ simp [mul_assoc])
lemma ip_ap (a b) : ip a b = ∫ p, a.1 p * b.1 p ∂nu := rfl
lemma ip_s (a b) : ip a b = ip b a := by simp [ip_ap, mul_comm]
def TT (m : ℕ) : Submodule ℝ (Fin 4 → LL) where
  carrier := {u | ∀ r z, HasDerivAt (fun r => (u 0).1 (r, z)) ((u 1).1 (r, z)) r ∧ HasDerivAt (fun z => (u 0).1 (r, z)) ((u 2).1 (r, z)) z ∧ r * (u 3).1 (r, z) = m * (u 0).1 (r, z)}
  zero_mem' r z := by simp [hasDerivAt_const]
  add_mem' a b r z := ⟨(a r z).1.add (b r z).1, (a r z).2.1.add (b r z).2.1, by simp [mul_add, (a r z).2.2, (b r z).2.2]⟩
  smul_mem' c _ a r z := ⟨(a r z).1.const_mul c, (a r z).2.1.const_mul c, by simp [mul_left_comm _ c, (a r z).2.2]⟩
def ad (e : ℝ) (u v : Fin 4 → LL) (p : ℝ × ℝ) := tau*((u 1).1 p*(v 1).1 p+(u 2).1 p*(v 2).1 p+(u 3).1 p*(v 3).1 p) - (VV p.1 p.2+e)*((u 0).1 p*(v 0).1 p)
lemma ad_I (H : Facts) (e u v) : Integrable (ad e u v) nu := ((((LI _ _).add (LI _ _)).add (LI _ _)).const_mul _).sub ((LI _ _).bdd_mul (Continuous.aestronglyMeasurable (by fun_prop)) (.of_forall fun _ => VV_b H ..))
def AF (H : Facts) := bil (ad eC) (ad_I H eC) (by intros; unfold ad; ring) (by intros; simp [ad]; ring) (by intros; simp [ad]; /-> c✝ : ℝ;  a✝ b✝ : Fin 4 → ↥LL;  p✝ : ℝ × ℝ  ⊢ tau * (c✝ * ↑(a✝ 1) p✝ * ↑(b✝ 1) p✝ + c✝ * ↑(a✝ 2) p✝ * ↑(b✝ 2) p✝ + c✝ * ↑(a✝ 3) p✝ * ↑(b✝ 3) p✝) - (VV p✝.1 p✝.2 + eC) * (c✝ * ↑(a✝ 0) p✝ * ↑(b✝ 0) p✝) = c✝ * (tau * (↑(a✝ 1) p✝ * ↑(b✝ 1) p✝ + ↑(a✝ 2) p✝ * ↑(b✝ 2) p✝ + ↑(a✝ 3) p✝ * ↑(b✝ 3) p✝) - (VV p✝.1 p✝.2 + eC) * (↑(a✝ 0) p✝ * ↑(b✝ 0) p✝)) -/ ring)
lemma AF_ap (H a b) : AF H a b = ∫ p, ad eC a b p ∂nu := rfl
lemma AF_s (H a b) : AF H a b = AF H b a := by simp only [AF_ap]; congr 1; ext; unfold ad; /-> x✝ : ℝ × ℝ  ⊢ tau * (↑(a 1) x✝ * ↑(b 1) x✝ + ↑(a 2) x✝ * ↑(b 2) x✝ + ↑(a 3) x✝ * ↑(b 3) x✝) - (VV x✝.1 x✝.2 + eC) * (↑(a 0) x✝ * ↑(b 0) x✝) = tau * (↑(b 1) x✝ * ↑(a 1) x✝ + ↑(b 2) x✝ * ↑(a 2) x✝ + ↑(b 3) x✝ * ↑(a 3) x✝) - (VV x✝.1 x✝.2 + eC) * (↑(b 0) x✝ * ↑(a 0) x✝) -/ ring
def avL (m k : ℕ) : (Fin 4 → LL) →ₗ[ℝ] ℝ where
  toFun u := av m (fun r z => (u 0).1 (r, z)) k
  map_add' a b := by
    --> ⊢ av m (fun r z => ↑((a + b) 0) (r, z)) k = av m (fun r z => ↑(a 0) (r, z)) k + av m (fun r z => ↑(b 0) (r, z)) k
    unfold av; split_ifs
    --> h✝ : k < nc m
    --> ⊢ (JC m (k % (nr m + 1)) (k / (nr m + 1)) fun r z => ↑((a + b) 0) (r, z)) / (mr m (k % (nr m + 1)) * mz m (k / (nr m + 1))) = (JC m (k % (nr m + 1)) (k / (nr m + 1)) fun r z => ↑(a 0) (r, z)) / (mr m (k % (nr m + 1)) * mz m (k / (nr m + 1))) + (JC m (k % (nr m + 1)) (k / (nr m + 1)) fun r z => ↑(b 0) (r, z)) / (mr m (k % (nr m + 1)) * mz m (k / (nr m + 1)))
    · rw [← add_div]; congr 1; /-> ⊢ … = … + JC m (k % (nr m + 1)) (k / (nr m + 1)) fun r z => ↑(b 0) (r, z) -/ exact JJ_add (a 0).2.1 (b 0).2.1
    --> h✝ : ¬k < nc m  ⊢ 0 = 0 + 0
    · simp
  map_smul' c a := by simp [av, JC, JJ_mul, mul_div_assoc]
lemma count (H : Facts) {m : ℕ} (hm : m < 6) {u} (hu : u ∈ TT m) (K : ∀ k < nc m, lneg m k = 1 → (∑ d ∈ range (nr m+1+1), ll m k d • avL m (k+d)) u = 0) : 0 ≤ AF H u u := by
  have B := boxpos H hm (u := fun r z => (u 0).1 (r, z)) (ur := fun r z => (u 1).1 (r, z)) (uz := fun r z => (u 2).1 (r, z)) (ua := fun r z => (u 3).1 (r, z))
    ⟨(u 0).2.1, (u 1).2.1, (u 2).2.1, fun z r => (hu r z).1, fun r z => (hu r z).2.1⟩ (u 3).2.1 (fun r z => (hu r z).2.2) (by simpa [avL] using K)
  --> B : 0 ≤ JJ (xr m 0) (xr m (nr m + 1)) (xz m 0) (xz m (nz m + 1)) fun r z => tau * (↑(u 1) (r, z) ^ 2 + ↑(u 2) (r, z) ^ 2 + ↑(u 3) (r, z) ^ 2) - (VV r z + eC) * ↑(u 0) (r, z) ^ 2
  obtain ⟨g0, g1, g2, g3, -⟩ := H.grid m hm
  --> g0 : xr m 0 = 0;  g1 : 7 ≤ xr m (nr m + 1);  g2 : xz m 0 ≤ -11;  g3 : 9 ≤ xz m (nz m + 1)
  have I := (nu_I _).1 (ad_I H eC u u)
  --> I : Integrable (fun p => max p.1 0 • ad eC u u p) (volume.prod volume)
  have ms : MeasurableSet (Set.Ioc 0 (xr m (nr m+1)) ×ˢ Set.Ioc (xz m 0) (xz m (nz m+1))) := measurableSet_Ioc.prod measurableSet_Ioc
  rw [AF_ap, nu_int, ← integral_add_compl ms I]
  --> ⊢ 0 ≤ ∫ (x : ℝ × ℝ) in Set.Ioc 0 (xr m (nr m + 1)) ×ˢ Set.Ioc (xz m 0) (xz m (nz m + 1)), max x.1 0 • ad eC u u x ∂volume.prod volume + ∫ (x : ℝ × ℝ) in (Set.Ioc 0 (xr m (nr m + 1)) ×ˢ Set.Ioc (xz m 0) (xz m (nz m + 1)))ᶜ, max x.1 0 • ad eC u u x ∂volume.prod volume
  refine add_nonneg (B.trans_eq ?_) (setIntegral_nonneg ms.compl fun p hp => ?_)
  --> ⊢ (JJ (xr m 0) (xr m (nr m + 1)) (xz m 0) (xz m (nz m + 1)) fun r z => tau * (↑(u 1) (r, z) ^ 2 + ↑(u 2) (r, z) ^ 2 + ↑(u 3) (r, z) ^ 2) - (VV r z + eC) * ↑(u 0) (r, z) ^ 2) = …
  · have c := fun i => (u i).2.1
    --> c : ∀ (i : Fin 4), Continuous ↑(u i)
    have a : 0 ≤ xr m (nr m+1) := by linarith
    have b : xz m 0 ≤ xz m (nz m+1) := by linarith
    have c0 := c 0; have c1 := c 1; have c2 := c 2; have c3 := c 3
    --> c0 : Continuous ↑(u 0);  c1 : Continuous ↑(u 1);  c2 : Continuous ↑(u 2);  c3 : Continuous ↑(u 3)
    rw [setIntegral_prod _ I.integrableOn, g0, ← JJ_eq a b _ (by fun_prop)]
    --> ⊢ (J 0 (xr m (nr m + 1)) fun r => r * J (xz m 0) (xz m (nz m + 1)) fun z => …) = ∫ (x : ℝ) in Set.Ioc 0 (xr m (nr m + 1)), ∫ (y : ℝ) in Set.Ioc (xz m 0) (xz m (nz m + 1)), max (x, y).1 0 • ad eC u u (x, y)
    simp only [J, intervalIntegral.integral_of_le a, intervalIntegral.integral_of_le b]
    --> ⊢ ∫ (x : ℝ) in Set.Ioc 0 (xr m (nr m + 1)), x * ∫ (x_1 : ℝ) in Set.Ioc (xz m 0) (xz m (nz m + 1)), tau * (↑(u 1) (x, x_1) ^ 2 + ↑(u 2) (x, x_1) ^ 2 + ↑(u 3) (x, x_1) ^ 2) - (VV x x_1 + eC) * ↑(u 0) (x, x_1) ^ 2 ∂volume ∂volume = ∫ (x : ℝ) in Set.Ioc 0 (xr m (nr m + 1)), ∫ (y : ℝ) in Set.Ioc (xz m 0) (xz m (nz m + 1)), max x 0 • ad eC u u (x, y)
    refine setIntegral_congr_fun measurableSet_Ioc fun r hr => ?_
    --> r : ℝ;  hr : r ∈ Set.Ioc 0 (xr m (nr m + 1))
    --> ⊢ r * ∫ (x : ℝ) in Set.Ioc (xz m 0) (xz m (nz m + 1)), tau * (↑(u 1) (r, x) ^ 2 + ↑(u 2) (r, x) ^ 2 + ↑(u 3) (r, x) ^ 2) - (VV r x + eC) * ↑(u 0) (r, x) ^ 2 ∂volume = ∫ (y : ℝ) in Set.Ioc (xz m 0) (xz m (nz m + 1)), max r 0 • ad eC u u (r, y)
    simp only [max_eq_left hr.1.le, smul_eq_mul, integral_const_mul, ad, sq]
  --> p : ℝ × ℝ;  hp : p ∈ (Set.Ioc 0 (xr m (nr m + 1)) ×ˢ Set.Ioc (xz m 0) (xz m (nz m + 1)))ᶜ
  --> ⊢ 0 ≤ max p.1 0 • ad eC u u p
  · by_cases r0 : p.1 ≤ 0
    --> r0 : p.1 ≤ 0
    · simp [r0]
    --> r0 : ¬p.1 ≤ 0
    have : VV p.1 p.2 ≤ 13 * gs 2 49 := VV_le H fun A => by
      --> A : ℕ  ⊢ 49 ≤ p.1 ^ 2 + (p.2 - nR A) ^ 2
      have : -4 < nR A ∧ nR A < 2 := by unfold nR; /-> ⊢ (-4 < if A = 0 then -1.286 else if A = 1 then 1.889 else -3.621) ∧ (if A = 0 then -1.286 else if A = 1 then 1.889 else -3.621) < 2 -/ split_ifs <;> norm_num
      by_contra c
      --> c : ¬49 ≤ p.1 ^ 2 + (p.2 - nR A) ^ 2  ⊢ False
      have a := abs_lt_of_sq_lt_sq' (a := p.1) (b := 7) (by nlinarith only [c, sq_nonneg (p.2-nR A)]) (by norm_num)
      --> a : -7 < p.1 ∧ p.1 < 7
      have b := abs_lt_of_sq_lt_sq' (a := p.2-nR A) (b := 7) (by nlinarith only [c, sq_nonneg p.1]) (by norm_num)
      --> b : -7 < p.2 - nR A ∧ p.2 - nR A < 7
      exact hp ⟨⟨by linarith, by linarith⟩, by linarith, by linarith⟩
    have t := H.cst.2.1
    --> t : 0 < tau
    refine mul_nonneg (le_max_right ..) (sub_nonneg.2 ((mul_nonpos_of_nonpos_of_nonneg (by linarith [H.far.1]) (mul_self_nonneg _)).trans ?_))
    --> ⊢ 0 ≤ tau * (↑(u 1) p * ↑(u 1) p + ↑(u 2) p * ↑(u 2) p + ↑(u 3) p * ↑(u 3) p)
    simp only [← sq]; /-> ⊢ 0 ≤ tau * (↑(u 1) p ^ 2 + ↑(u 2) p ^ 2 + ↑(u 3) p ^ 2) -/ positivity
def RL (f : ℝ → ℝ) := Continuous f ∧ Integrable fun r => r * f r^2
def ZL (f : ℝ → ℝ) := Continuous f ∧ Integrable fun r => f r * f r
open Classical in def pr (f g : ℝ → ℝ) : LL := if h : (fun p : ℝ × ℝ => f p.1 * g p.2) ∈ LL then ⟨_, h⟩ else 0
lemma pr_ap {f g} (hf : RL f) (hg : ZL g) (p) : (pr f g).1 p = f p.1 * g p.2 := by
  have c : Continuous fun p : ℝ × ℝ => f p.1 * g p.2 := hf.1.fst'.mul hg.1.snd'
  rw [pr, dif_pos]
  --> ⊢ (fun p => f p.1 * g p.2) ∈ LL
  refine ⟨c, (memLp_two_iff_integrable_sq c.aestronglyMeasurable).2 ((nu_I _).2 ?_)⟩
  --> ⊢ Integrable (fun p => max p.1 0 • (f p.1 * g p.2) ^ 2) (volume.prod volume)
  have : Integrable fun r => max r 0 • f r^2 := by rw [mx_eq]; /-> ⊢ Integrable ((Set.Ioi 0).indicator fun r => r • f r ^ 2) volume -/ exact hf.2.indicator measurableSet_Ioi
  exact (this.mul_prod hg.2).congr (.of_forall fun p => by simp; /-> ⊢ max p.1 0 * f p.1 ^ 2 * (g p.2 * g p.2) = max p.1 0 * (f p.1 * g p.2) ^ 2 -/ ring)
def Rf (m : ℕ) (a p q r : ℝ) := (p+q*r^2) * (r^m * exp (-a*r^2))
lemma Rf_mul (m a p q A P Q r) : r * (Rf m a p q r * Rf m A P Q r) = ∑ i : Fin 3, ![p*P, p*Q+q*P, q*Q] i * (r^(2*(m+i.val)+1) * exp (-(a+A)*r^2)) := by
  rw [neg_add, add_mul (-a), exp_add]; simp [Fin.sum_univ_three, Rf]; /-> ⊢ r * ((p + q * r ^ 2) * (r ^ m * rexp (-(a * r ^ 2))) * ((P + Q * r ^ 2) * (r ^ m * rexp (-(A * r ^ 2))))) = p * P * (r ^ (2 * m + 1) * (rexp (-(a * r ^ 2)) * rexp (-(A * r ^ 2)))) + (p * Q + q * P) * (r ^ (2 * (m + 1) + 1) * (rexp (-(a * r ^ 2)) * rexp (-(A * r ^ 2)))) + q * Q * (r ^ (2 * (m + 2) + 1) * (rexp (-(a * r ^ 2)) * rexp (-(A * r ^ 2)))) -/ ring
lemma Rf_L {a} (h : 0 < a) {m p q} : RL (Rf m a p q) := ⟨by unfold Rf; fun_prop, by
  --> ⊢ Integrable (fun r => r * Rf m a p q r ^ 2) volume
  simp only [sq (Rf ..), Rf_mul]; /-> ⊢ Integrable (fun r => ∑ i, ![p * p, p * q + q * p, q * q] i * (r ^ (2 * (m + ↑i) + 1) * rexp (-(a + a) * r ^ 2))) volume -/ exact integrable_finset_sum _ fun _ _ => (gi _ (by positivity)).const_mul _⟩
lemma Zf_L {b} (h : 0 < b) {c p q} : ZL (Zf b c p q) := ⟨by unfold Zf zg; fun_prop, (zi_int (by positivity) ..).1⟩
lemma zJ_eq (b c p q B C P Q) : zJ b c p q B C P Q = zi b c p q B C P Q := by
  show _ = zI b c p q B C P Q
  --> ⊢ zJ b c p q B C P Q = zI b c p q B C P Q
  unfold zJ; split_ifs with h; simp [zI, h]; /-> h : ¬(q = 0 ∧ Q = 0)  ⊢ zI b c p q B C P Q = zI b c p q B C P Q -/ rfl
lemma pr_RZ {a b} (ha : 0 < a) (hb : 0 < b) (m p q c u v x) : (pr (Rf m a p q) (Zf b c u v)).1 x = Rf m a p q x.1 * Zf b c u v x.2 := pr_ap (Rf_L ha) (Zf_L hb) x
lemma ip_pr {a b A B} (ha : 0 < a) (hb : 0 < b) (hA : 0 < A) (hB : 0 < B) (m p q c u v P Q C U V) :
    ip (pr (Rf m a p q) (Zf b c u v)) (pr (Rf m A P Q) (Zf B C U V)) = rI m a p q A P Q * zJ b c u v B C U V := by
  simp only [ip_ap, pr_RZ ha hb, pr_RZ hA hB, mul_mul_mul_comm _ (Zf b c u v _) (Rf m A P Q _)]
  --> ⊢ ∫ (p_1 : ℝ × ℝ), Rf m a p q p_1.1 * Rf m A P Q p_1.1 * (Zf b c u v p_1.2 * Zf B C U V p_1.2) ∂nu = …
  rw [nu_prod (fun r => Rf m a p q r * Rf m A P Q r) (fun z => Zf b c u v z * Zf B C U V z), (zi_int (add_pos hb hB) ..).2, zJ_eq]; congr 1
  --> ⊢ ∫ (r : ℝ) in Set.Ioi 0, r * (Rf m a p q r * Rf m A P Q r) = rI m a p q A P Q
  have h := add_pos ha hA
  --> h : 0 < a + A
  simp only [Rf_mul]; rw [integral_finset_sum _ fun _ _ => ((gi _ h).const_mul _).integrableOn]
  --> ⊢ ∑ i, ∫ (a_1 : ℝ) in Set.Ioi 0, ![p * P, p * Q + q * P, q * Q] i * (a_1 ^ (2 * (m + ↑i) + 1) * rexp (-(a + A) * a_1 ^ 2)) = rI m a p q A P Q
  simp only [integral_const_mul, radi _ h]; simp [Fin.sum_univ_three, rI, Nat.factorial_succ, pow_succ]; field_simp; /-> ⊢ (a + A) * (p * P * (a + A) + (p * Q + P * q) * (↑m + 1)) + Q * q * (↑m + 1) * (↑m + 1 + 1) = p * P * (a + A) ^ 2 + (↑m + 1) * ((a + A) * (p * Q + P * q) + Q * q * (↑m + 2)) -/ ring
def pv (m : ℕ) (a b c : ℝ) : Fin 4 → LL := ![pr (Rf m a 1 0) (Zf b c 1 0), pr (Rf (m-1) a m 0) (Zf b c 1 0) - pr (Rf (m+1) a (2*a) 0) (Zf b c 1 0),
  pr (Rf m a 1 0) (fun z => -2*b*(z-c)*zg b c z), pr (Rf (m-1) a m 0) (Zf b c 1 0)]
lemma zg_d (b c z) : HasDerivAt (zg b c) (-2*b*(z-c)*zg b c z) z := ((((hasDerivAt_id' z).sub_const c).fun_pow 2).const_mul (-b)).exp.congr_deriv (by simp [zg]; ring)
lemma mpow (m : ℕ) (r : ℝ) : r * (m * r^(m-1)) = m * r^m := by cases m <;> simp; ring
section
variable {a b : ℝ} (ha : 0 < a) (hb : 0 < b) (m : ℕ) (c : ℝ)
include ha hb
lemma pv_ap (r z) : (pv m a b c 0).1 (r, z) = r^m * exp (-a*r^2) * zg b c z ∧ (pv m a b c 1).1 (r, z) = (m * (r^(m-1) * exp (-a*r^2)) - 2*a*(r^(m+1) * exp (-a*r^2))) * zg b c z ∧
    (pv m a b c 2).1 (r, z) = r^m * exp (-a*r^2) * (-2*b*(z-c)*zg b c z) ∧ (pv m a b c 3).1 (r, z) = m * (r^(m-1) * exp (-a*r^2)) * zg b c z := by
  refine ⟨?_, ?_, (pr_ap (Rf_L ha) ⟨by unfold zg; fun_prop, (z1_int (by positivity) ..).1⟩ _).trans ?_, ?_⟩ <;> simp [pv, pr_RZ ha hb, Rf, Zf, sub_mul]
lemma pv_mem : pv m a b c ∈ TT m := fun r z => by
  --> ⊢ HasDerivAt (fun r => ↑(pv m a b c 0) (r, z)) (↑(pv m a b c 1) (r, z)) r ∧ HasDerivAt (fun z => ↑(pv m a b c 0) (r, z)) (↑(pv m a b c 2) (r, z)) z ∧ r * ↑(pv m a b c 3) (r, z) = ↑m * ↑(pv m a b c 0) (r, z)
  simp only [pv_ap ha hb]
  --> ⊢ HasDerivAt (fun r => r ^ m * rexp (-a * r ^ 2) * zg b c z) ((↑m * (r ^ (m - 1) * rexp (-a * r ^ 2)) - 2 * a * (r ^ (m + 1) * rexp (-a * r ^ 2))) * zg b c z) r ∧ HasDerivAt (fun z => r ^ m * rexp (-a * r ^ 2) * zg b c z) (r ^ m * rexp (-a * r ^ 2) * (-2 * b * (z - c) * zg b c z)) z ∧ r * (↑m * (r ^ (m - 1) * rexp (-a * r ^ 2)) * zg b c z) = ↑m * (r ^ m * rexp (-a * r ^ 2) * zg b c z)
  exact ⟨(gd m a r).mul_const _, (zg_d ..).const_mul _, by linear_combination exp (-a*r^2) * zg b c z * mpow m r⟩
lemma pv_r {u} (hu : u ∈ TT m) : ip (pv m a b c 1) (u 1) + ip (pv m a b c 3) (u 3) = ip (pr (Rf m a (4*a*(m+1)) (-4*a^2)) (Zf b c 1 0)) (u 0) := by
  simp only [ip_ap]
  --> ⊢ ∫ (p : ℝ × ℝ), ↑(pv m a b c 1) p * ↑(u 1) p ∂nu + ∫ (p : ℝ × ℝ), ↑(pv m a b c 3) p * ↑(u 3) p ∂nu = ∫ (p : ℝ × ℝ), ↑… p * ↑(u 0) p ∂nu
  have I1 := (LI (pv m a b c 1) (u 1)).add (LI (pv m a b c 3) (u 3))
  --> I1 : Integrable ((fun p => ↑(pv m a b c 1) p * ↑(u 1) p) + fun p => ↑(pv m a b c 3) p * ↑(u 3) p) nu
  have I := (nu_I _).1 (I1.sub (LI (pr (Rf m a (4*a*(m+1)) (-4*a^2)) (Zf b c 1 0)) (u 0)))
  --> I : Integrable (fun p => max p.1 0 • (((fun p => ↑(pv m a b c 1) p * ↑(u 1) p) + fun p => ↑(pv m a b c 3) p * ↑(u 3) p) - fun p => ↑(pr (Rf m a (4 * a * (↑m + 1)) (-4 * a ^ 2)) (Zf b c 1 0)) p * ↑(u 0) p) p) (volume.prod volume)
  rw [← sub_eq_zero, ← integral_add' (LI _ _) (LI _ _), ← integral_sub' I1 (LI _ _), nu_int, integral_prod_symm _ I]
  --> ⊢ ∫ (y : ℝ) (x : ℝ), max (x, y).1 0 • (((fun p => ↑(pv m a b c 1) p * ↑(u 1) p) + fun p => ↑(pv m a b c 3) p * ↑(u 3) p) - fun p => …) (x, y) = 0
  apply integral_eq_zero_of_ae
  --> ⊢ (fun a_1 => ∫ (x : ℝ), max (x, a_1).1 0 • … (x, a_1)) =ᵐ[volume] 0
  filter_upwards [I.prod_left_ae, ((nu_I _).1 (LI (pv m a b c 1) (u 0))).prod_left_ae] with z h k
  --> z : ℝ
  --> h : Integrable (fun x => max x 0 • (((fun p => ↑(pv m a b c 1) p * ↑(u 1) p) + fun p => ↑(pv m a b c 3) p * ↑(u 3) p) - fun p => ↑(pr (Rf m a (4 * a * (↑m + 1)) (-4 * a ^ 2)) (Zf b c 1 0)) p * ↑(u 0) p) (x, z)) volume
  --> k : Integrable (fun x => max x 0 • (↑(pv m a b c 1) (x, z) * ↑(u 0) (x, z))) volume
  --> ⊢ ∫ (x : ℝ), max x 0 • … (x, z) = 0 z
  rw [mx_eq, integrable_indicator_iff measurableSet_Ioi] at h k
  --> h : IntegrableOn (fun r => r • … (r, z)) (Set.Ioi 0) volume
  --> k : IntegrableOn (fun r => r • (↑(pv m a b c 1) (r, z) * ↑(u 0) (r, z))) (Set.Ioi 0) volume
  rw [mx_int]
  --> ⊢ ∫ (r : ℝ) in Set.Ioi 0, r • … (r, z) = 0 z
  refine (fun d : ∀ r, HasDerivAt _ _ r => (integral_Ioi_of_hasDerivAt_of_tendsto' (fun r _ => d r) h (tendsto_zero_of_hasDerivAt_of_integrableOn_Ioi (fun r _ => d r) h k)).trans (by simp)) fun r => ?_
  --> r : ℝ  ⊢ HasDerivAt (fun r => r • (↑(pv m a b c 1) (r, z) * ↑(u 0) (r, z))) (r • …) r
  simp only [Pi.sub_apply, Pi.add_apply, pv_ap ha hb, pr_RZ ha hb, smul_eq_mul]
  --> ⊢ HasDerivAt (fun r => r * ((↑m * (r ^ (m - 1) * rexp (-a * r ^ 2)) - 2 * a * (r ^ (m + 1) * rexp (-a * r ^ 2))) * zg b c z * ↑(u 0) (r, z))) (r * ((↑m * (r ^ (m - 1) * rexp (-a * r ^ 2)) - 2 * a * (r ^ (m + 1) * rexp (-a * r ^ 2))) * zg b c z * ↑(u 1) (r, z) + ↑m * (r ^ (m - 1) * rexp (-a * r ^ 2)) * zg b c z * ↑(u 3) (r, z) - Rf m a (4 * a * (↑m + 1)) (-4 * a ^ 2) r * Zf b c 1 0 z * ↑(u 0) (r, z))) r
  refine ((((((gd m a r).const_mul (m:ℝ)).fun_sub ((gd (m+1+1) a r).const_mul (2*a))).mul_const (zg b c z)).fun_mul (hu r z).1).congr_deriv ?_).congr_of_eventuallyEq (.of_forall fun r => ?_)
  --> ⊢ (↑m * … - 2 * a * (↑(m + 1 + 1) * (r ^ (m + 1 + 1 - 1) * rexp (-a * r ^ 2)) - 2 * a * (r ^ (m + 1 + 1 + 1) * rexp (-a * r ^ 2)))) * zg b c z * ↑(u 0) (r, z) + (↑m * (r ^ m * rexp (-a * r ^ 2)) - 2 * a * (r ^ (m + 1 + 1) * rexp (-a * r ^ 2))) * zg b c z * ↑(u 1) (r, z) = r * …
  · simp only [Rf, Zf, Nat.add_sub_cancel]; push_cast
    --> ⊢ (… - 2 * a * ((↑m + 1 + 1) * (r ^ (m + 1) * rexp (-a * r ^ 2)) - …)) * zg b c z * ↑(u 0) (r, z) + … = r * (… - (4 * a * (↑m + 1) + -4 * a ^ 2 * r ^ 2) * (r ^ m * rexp (-a * r ^ 2)) * ((1 + 0 * (z - c) ^ 2) * zg b c z) * ↑(u 0) (r, z))
    linear_combination -exp (-a*r^2) * zg b c z * ((u 1).1 (r, z) * mpow m r + m * r^(m-1) * (hu r z).2.2)
  --> ⊢ … r = (fun i => (↑m * (i ^ m * rexp (-a * i ^ 2)) - 2 * a * (i ^ (m + 1 + 1) * rexp (-a * i ^ 2))) * zg b c z * ↑(u 0) (i, z)) r
  · linear_combination exp (-a*r^2) * zg b c z * (u 0).1 (r, z) * mpow m r
lemma pv_z {u} (hu : u ∈ TT m) : ip (pv m a b c 2) (u 2) = ip (pr (Rf m a 1 0) (Zf b c (2*b) (-4*b^2))) (u 0) := by
  simp only [ip_ap]
  --> ⊢ ∫ (p : ℝ × ℝ), ↑(pv m a b c 2) p * ↑(u 2) p ∂nu = ∫ (p : ℝ × ℝ), ↑… p * ↑(u 0) p ∂nu
  have I := (nu_I _).1 ((LI (pv m a b c 2) (u 2)).sub (LI (pr (Rf m a 1 0) (Zf b c (2*b) (-4*b^2))) (u 0)))
  --> I : Integrable (fun p => max p.1 0 • ((fun p => ↑(pv m a b c 2) p * ↑(u 2) p) - fun p => ↑(pr (Rf m a 1 0) (Zf b c (2 * b) (-4 * b ^ 2))) p * ↑(u 0) p) p) (volume.prod volume)
  rw [← sub_eq_zero, ← integral_sub' (LI _ _) (LI _ _), nu_int, integral_prod _ I]
  --> ⊢ ∫ (x : ℝ) (y : ℝ), max (x, y).1 0 • ((fun p => ↑(pv m a b c 2) p * ↑(u 2) p) - fun p => …) (x, y) = 0
  apply integral_eq_zero_of_ae
  --> ⊢ (fun a_1 => ∫ (y : ℝ), max (a_1, y).1 0 • … (a_1, y)) =ᵐ[volume] 0
  filter_upwards [I.prod_right_ae, ((nu_I _).1 (LI (pv m a b c 2) (u 0))).prod_right_ae] with r h k
  --> r : ℝ
  --> h : Integrable (fun y => max r 0 • ((fun p => ↑(pv m a b c 2) p * ↑(u 2) p) - fun p => ↑(pr (Rf m a 1 0) (Zf b c (2 * b) (-4 * b ^ 2))) p * ↑(u 0) p) (r, y)) volume
  --> k : Integrable (fun y => max r 0 • (↑(pv m a b c 2) (r, y) * ↑(u 0) (r, y))) volume
  --> ⊢ ∫ (y : ℝ), max r 0 • … (r, y) = 0 r
  refine integral_eq_zero_of_hasDerivAt_of_integrable (fun z => ?_) h k
  --> z : ℝ
  --> ⊢ HasDerivAt (fun y => max r 0 • (↑(pv m a b c 2) (r, y) * ↑(u 0) (r, y))) (max r 0 • … (r, z)) z
  simp only [Pi.sub_apply, pv_ap ha hb, pr_RZ ha hb, smul_eq_mul]
  --> ⊢ HasDerivAt (fun y => max r 0 * (r ^ m * rexp (-a * r ^ 2) * (-2 * b * (y - c) * zg b c y) * ↑(u 0) (r, y))) (max r 0 * (r ^ m * rexp (-a * r ^ 2) * (-2 * b * (z - c) * zg b c z) * ↑(u 2) (r, z) - Rf m a 1 0 r * Zf b c (2 * b) (-4 * b ^ 2) z * ↑(u 0) (r, z))) z
  refine (((((((hasDerivAt_id' z).sub_const c).const_mul _).fun_mul (zg_d b c z)).const_mul _).fun_mul (hu r z).2.1).const_mul _).congr_deriv ?_
  --> ⊢ max r 0 * (r ^ m * rexp (-a * r ^ 2) * (-2 * b * 1 * zg b c z + -2 * b * (z - c) * (-2 * b * (z - c) * zg b c z)) * ↑(u 0) (r, z) + …) = max r 0 * (r ^ m * rexp (-a * r ^ 2) * (-2 * b * (z - c) * zg b c z) * ↑(u 2) (r, z) - …)
  simp only [Rf, Zf]; /-> ⊢ … = max r 0 * (… - (1 + 0 * r ^ 2) * (r ^ m * rexp (-a * r ^ 2)) * ((2 * b + -4 * b ^ 2 * (z - c) ^ 2) * zg b c z) * ↑(u 0) (r, z)) -/ ring
end
def Ap (m r z : ℕ) : LL := ∑ i ∈ range NT, ∑ A ∈ range 3, pr (Rf m (rA r i) (rP m r i) (rQ r i)) (Zf (zB z i) (zC z i A) (zP z i A) (zQ z i))
lemma rA0 (H : Facts) {r i} (h : 0 < ga r) (hi : i ∈ range NT) : 0 < rA r i := by
  unfold rA; split_ifs; exact h; /-> h✝ : ¬i < 2  ⊢ 0 < ga r + tt 2 (i - 2) -/ exact add_pos_of_pos_of_nonneg h (tt0 H (by simp [NT] at *; /-> hi : i ≤ nt 2 + 1;  h✝ : 1 < i  ⊢ i - 2 < nt 2 -/ omega))
lemma zB0 (H : Facts) {r i} (h : 0 < gb r) (hi : i ∈ range NT) : 0 < zB r i := by
  unfold zB; split_ifs; exact h; /-> h✝ : ¬i < 2  ⊢ 0 < gb r + tt 2 (i - 2) -/ exact add_pos_of_pos_of_nonneg h (tt0 H (by simp [NT] at *; omega))
lemma Ap_eq (H : Facts) {m r z u} (ha : 0 < ga r) (hb : 0 < gb z) (hu : u ∈ TT m) : AF H (pv m (ga r) (gb z) (gc z)) u = ip (Ap m r z) (u 0) := by
  have h1 := pv_r ha hb m (gc z) hu
  --> h1 : (ip (pv m (ga r) (gb z) (gc z) 1)) (u 1) + (ip (pv m (ga r) (gb z) (gc z) 3)) (u 3) = (ip (pr (Rf m (ga r) (4 * ga r * (↑m + 1)) (-4 * ga r ^ 2)) (Zf (gb z) (gc z) 1 0))) (u 0)
  have h2 := pv_z ha hb m (gc z) hu
  --> h2 : (ip (pv m (ga r) (gb z) (gc z) 2)) (u 2) = (ip (pr (Rf m (ga r) 1 0) (Zf (gb z) (gc z) (2 * gb z) (-4 * gb z ^ 2)))) (u 0)
  have e : ∀ p, (VV p.1 p.2+eC) * (pv m (ga r) (gb z) (gc z) 0).1 p = (tau • (pr (Rf m (ga r) (4*ga r*(m+1)) (-4*ga r^2)) (Zf (gb z) (gc z) 1 0) + pr (Rf m (ga r) 1 0) (Zf (gb z) (gc z) (2*gb z) (-4*gb z^2))) - Ap m r z).1 p := by
    rintro ⟨x, y⟩
    --> x y : ℝ  ⊢ (VV (x, y).1 (x, y).2 + eC) * ↑(pv m (ga r) (gb z) (gc z) 0) (x, y) = … (x, y)
    simp only [Ap, Submodule.coe_sub, Submodule.coe_add, Submodule.coe_smul, Submodule.coe_sum, Pi.sub_apply, Pi.add_apply, Pi.smul_apply, Finset.sum_apply, pv_ap ha hb, pr_RZ ha hb]
    --> ⊢ (VV x y + eC) * (x ^ m * rexp (-ga r * x ^ 2) * zg (gb z) (gc z) y) = tau • (Rf m (ga r) (4 * ga r * (↑m + 1)) (-4 * ga r ^ 2) x * Zf (gb z) (gc z) 1 0 y + Rf m (ga r) 1 0 x * Zf (gb z) (gc z) (2 * gb z) (-4 * gb z ^ 2) y) - ∑ x_1 ∈ range NT, ∑ c ∈ range 3, ↑(pr (Rf m (rA r x_1) (rP m r x_1) (rQ r x_1)) (Zf (zB z x_1) (zC z x_1 c) (zP z x_1 c) (zQ z x_1))) (x, y)
    rw [sum_congr rfl fun i hi => sum_congr rfl fun A _ => pr_RZ (rA0 H ha hi) (zB0 H hb hi) .., NT, sum_range_succ', sum_range_succ']
    rw [sum_congr rfl (g := fun i => ∑ A ∈ range 3, nZ A * (tc 2 i * exp (-tt 2 i*(x^2+(y-nR A)^2))) * -(x^m*exp (-ga r*x^2)*zg (gb z) (gc z) y)) fun i hi => sum_congr rfl fun A _ => ?_]
    · rw [sum_comm]; simp only [← sum_mul, ← mul_sum, VV, gs]
      simp [rA, rP, rQ, zB, zC, zP, zQ, Rf, Zf]; ring
    --> i : ℕ;  hi : i ∈ range (nt 2);  A : ℕ;  x✝ : A ∈ range 3
    --> ⊢ Rf m (rA r (i + 1 + 1)) (rP m r (i + 1 + 1)) (rQ r (i + 1 + 1)) (x, y).1 * Zf (zB z (i + 1 + 1)) (zC z (i + 1 + 1) A) (zP z (i + 1 + 1) A) (zQ z (i + 1 + 1)) (x, y).2 = nZ A * (tc 2 i * rexp (-tt 2 i * (x ^ 2 + (y - nR A) ^ 2))) * -…
    · have := zg_mul (add_pos_of_pos_of_nonneg hb (tt0 H hi)) (gc z) (nR A) y
      --> this : zg (gb z) (gc z) y * zg (tt 2 i) (nR A) y = zw (gb z) (gc z) (tt 2 i) (nR A) * zg (gb z + tt 2 i) (zc (gb z) (gc z) (tt 2 i) (nR A)) y
      simp only [rA, rP, rQ, zB, zC, zP, zQ, Rf, Zf, show ¬ i+1+1 < 2 by omega, show i+1+1 ≠ 0 by omega, show i+1+1 ≠ 1 by omega, show i+1+1-2 = i by omega, if_false]
      --> ⊢ (-tc 2 i + 0 * x ^ 2) * (x ^ m * rexp (-(ga r + tt 2 i) * x ^ 2)) * ((nZ A * zW (gb z) (gc z) (tt 2 i) (nR A) + 0 * (y - zM (gb z) (gc z) (tt 2 i) (nR A)) ^ 2) * zg (gb z + tt 2 i) (zM (gb z) (gc z) (tt 2 i) (nR A)) y) = …
      rw [show zw = zW from rfl, show zc = zM from rfl] at this
      --> this : … = zW (gb z) (gc z) (tt 2 i) (nR A) * zg (gb z + tt 2 i) (zM (gb z) (gc z) (tt 2 i) (nR A)) y
      rw [mul_add (-tt 2 i), neg_add, add_mul (-ga r), exp_add, exp_add, ← zg]
      --> ⊢ (-tc 2 i + 0 * x ^ 2) * (x ^ m * (rexp (-ga r * x ^ 2) * rexp (-tt 2 i * x ^ 2))) * … = nZ A * (tc 2 i * (rexp (-tt 2 i * x ^ 2) * zg (tt 2 i) (nR A) y)) * …
      linear_combination tc 2 i * nZ A * x^m * exp (-ga r*x^2) * exp (-tt 2 i*x^2) * this
  simp only [AF_ap, ad, ← mul_assoc, e]
  --> ⊢ ∫ (p : ℝ × ℝ), tau * (↑(pv m (ga r) (gb z) (gc z) 1) p * ↑(u 1) p + ↑(pv m (ga r) (gb z) (gc z) 2) p * ↑(u 2) p + ↑(pv m (ga r) (gb z) (gc z) 3) p * ↑(u 3) p) - ↑(tau • (pr (Rf m (ga r) (4 * ga r * (↑m + 1)) (-4 * ga r ^ 2)) (Zf (gb z) (gc z) 1 0) + pr (Rf m (ga r) 1 0) (Zf (gb z) (gc z) (2 * gb z) (-4 * gb z ^ 2))) - Ap m r z) p * ↑(u 0) p ∂nu = (ip (Ap m r z)) (u 0)
  rw [integral_sub (by exact (((LI _ _).add (LI _ _)).add (LI _ _)).const_mul _) (LI _ _), integral_const_mul, integral_add (by exact (LI _ _).add (LI _ _)) (LI _ _), integral_add (LI _ _) (LI _ _)]
  --> ⊢ tau * (∫ (a : ℝ × ℝ), ↑(pv m (ga r) (gb z) (gc z) 1) a * ↑(u 1) a ∂nu + ∫ (a : ℝ × ℝ), ↑(pv m (ga r) (gb z) (gc z) 2) a * ↑(u 2) a ∂nu + ∫ (a : ℝ × ℝ), ↑(pv m (ga r) (gb z) (gc z) 3) a * ↑(u 3) a ∂nu) - ∫ (a : ℝ × ℝ), … a * ↑(u 0) a ∂nu = (ip (Ap m r z)) (u 0)
  simp only [← ip_ap, map_sub, map_add, map_smul, LinearMap.sub_apply, LinearMap.add_apply, LinearMap.smul_apply, smul_eq_mul]
  --> ⊢ tau * ((ip (pv m (ga r) (gb z) (gc z) 1)) (u 1) + (ip (pv m (ga r) (gb z) (gc z) 2)) (u 2) + (ip (pv m (ga r) (gb z) (gc z) 3)) (u 3)) - (tau * ((ip (pr … (Zf (gb z) (gc z) 1 0))) (u 0) + (ip (pr (Rf m (ga r) 1 0) …)) (u 0)) - (ip (Ap m r z)) (u 0)) = (ip (Ap m r z)) (u 0)
  linear_combination tau * (h1 + h2)
lemma ip_Ap (H : Facts) {m r z a b c} (ha : 0 < ga r) (hb : 0 < gb z) (a0 : 0 < a) (b0 : 0 < b) : ip (pr (Rf m a 1 0) (Zf b c 1 0)) (Ap m r z) = ∑ i ∈ range NT, rF m r i a * zF z i b c := by
  simp only [Ap, map_sum, zF, mul_sum]
  --> ⊢ ∑ x ∈ range NT, ∑ x_1 ∈ range 3, (ip (pr (Rf m a 1 0) (Zf b c 1 0))) (pr (Rf m (rA r x) (rP m r x) (rQ r x)) (Zf (zB z x) (zC z x x_1) (zP z x x_1) (zQ z x))) = ∑ i ∈ range NT, ∑ i_1 ∈ range 3, rF m r i a * zJ b c 1 0 (zB z i) (zC z i i_1) (zP z i i_1) (zQ z i)
  exact sum_congr rfl fun i hi => sum_congr rfl fun A _ => ip_pr a0 b0 (rA0 H ha hi) (zB0 H hb hi) ..
lemma ip_sum {κ} (s : Finset κ) (f : κ → LL) (b) : ip (∑ k ∈ s, f k) b = ∑ k ∈ s, ip (f k) b := by simp
lemma ip_AA (H : Facts) {m r z R Z} (ha : 0 < ga r) (hb : 0 < gb z) (hA : 0 < ga R) (hB : 0 < gb Z) (h : z ≤ Z) : ip (Ap m r z) (Ap m R Z) = ∑ i ∈ range NT, ∑ j ∈ range NT, rT m r R i j * zT z Z i j := by
  rw [Ap, ip_sum]; refine sum_congr rfl fun i hi => ?_
  --> i : ℕ;  hi : i ∈ range NT
  --> ⊢ (ip (∑ A ∈ range 3, pr (Rf m (rA r i) (rP m r i) (rQ r i)) (Zf (zB z i) (zC z i A) (zP z i A) (zQ z i)))) (Ap m R Z) = …
  rw [Ap, map_sum]; refine sum_congr rfl fun j hj => ?_
  --> j : ℕ;  hj : j ∈ range NT
  --> ⊢ … (∑ A ∈ range 3, pr (Rf m (rA R j) (rP m R j) (rQ R j)) (Zf (zB Z j) (zC Z j A) (zP Z j A) (zQ Z j))) = rT m r R i j * zT z Z i j
  rw [map_sum]; /-> ⊢ ∑ x ∈ range 3, … (pr (Rf m (rA R j) (rP m R j) (rQ R j)) (Zf (zB Z j) (zC Z j x) (zP Z j x) (zQ Z j))) = rT m r R i j * zT z Z i j -/ simp only [ip_sum, zT, h, if_true, mul_sum, ip_pr (rA0 H ha hi) (zB0 H hb hi) (rA0 H hA hj) (zB0 H hB hj), rT]
end
noncomputable section
open Finset Real Numerics MeasureTheory ComplexConjugate
def HI {α} [MeasureSpace α] (f : α → ℂ) (v : ℝ) := Integrable f ∧ ∫ x, f x = v
namespace HI
variable {α : Type} [MeasureSpace α] {f g : α → ℂ} {v w : ℝ}
lemma sum {κ} {s : Finset κ} {f : κ → α → ℂ} {v : κ → ℝ} (h : ∀ i ∈ s, HI (f i) (v i)) : HI (fun x => ∑ i ∈ s, f i x) (∑ i ∈ s, v i) :=
  ⟨integrable_finset_sum _ fun i k => (h i k).1, by rw [integral_finset_sum _ fun i k => (h i k).1]; push_cast; /-> ⊢ ∑ i ∈ s, ∫ (a : α), f i a = ∑ i ∈ s, ↑(v i) -/ exact sum_congr rfl fun i k => (h i k).2⟩
lemma mul (h : HI f v) (c : ℝ) : HI (fun x => c * f x) (c * v) := ⟨h.1.const_mul _, by simp [integral_const_mul, h.2]⟩
lemma add (h : HI f v) (k : HI g w) : HI (fun x => f x + g x) (v + w) := ⟨h.1.add k.1, by simp [integral_add h.1 k.1, h.2, k.2]⟩
lemma sub (h : HI f v) (k : HI g w) : HI (fun x => f x - g x) (v - w) := ⟨h.1.sub k.1, by simp [integral_sub h.1 k.1, h.2, k.2]⟩
lemma cg (h : HI f v) (a : ∀ x, g x = f x) (b : w = v) : HI g w := by rwa [funext a, b]
end HI
lemma HI_sep {f g v w} (hf : HI f v) (hg : Integrable g ∧ ∫ z, g z = w) : HI (sep f g) (v*w) := ⟨sep_I hf.1 hg.1, by simp [sep_int, hf.2, hg.2]⟩
lemma HI_mono (a b) {A} (h : 0 < A) : HI (mono a b A) (cm a b A) := ⟨mono_I a b h, mono_int a b h⟩
lemma zo_I {b b' : ℝ} (h : 0 < b + b') (c c') : Integrable (fun z => zg b c z * zg b' c' z) ∧ ∫ z, zg b c z * zg b' c' z = zO b c b' c' := ⟨by simp only [zg_mul h]; exact (zg_I h _).const_mul _, zo_int h c c'⟩
def prm (n a : ℕ) := sep (mono (n-5) (5-n) (pa a)) (zg (pb a) (pc a))
structure OK (n a : ℕ) : Prop where
  m : pm a = dif n 5
  a0 : 0 < pa a
  b0 : 0 < pb a
lemma prm_mul {n a l b} (h : OK n a) (k : OK l b) (x) : conj (prm n a x) * prm l b x = zW (pb a) (pc a) (pb b) (pc b) * sep (mono (5-n+(l-5)) (n-5+(5-l)) (pa a+pa b)) (zg (pb a+pb b) (zM (pb a) (pc a) (pb b) (pc b))) x := by
  simp only [prm, sep, map_mul, Complex.conj_ofReal]
  --> ⊢ (starRingEnd ℂ) (mono (n - 5) (5 - n) (pa a) (ww x)) * ↑(zg (pb a) (pc a) (x.ofLp 2)) * (mono (l - 5) (5 - l) (pa b) (ww x) * ↑(zg (pb b) (pc b) (x.ofLp 2))) = ↑(zW (pb a) (pc a) (pb b) (pc b)) * (mono (5 - n + (l - 5)) (n - 5 + (5 - l)) (pa a + pa b) (ww x) * ↑(zg (pb a + pb b) (zM (pb a) (pc a) (pb b) (pc b)) (x.ofLp 2)))
  rw [mul_mul_mul_comm, mono_conj, mono_mul, ← Complex.ofReal_mul, zg_mul (add_pos h.b0 k.b0), Complex.ofReal_mul, mul_left_comm]; /-> ⊢ ↑(zw (pb a) (pc a) (pb b) (pc b)) * (… * ↑(zg (pb a + pb b) (zc (pb a) (pc a) (pb b) (pc b)) (x.ofLp 2))) = ↑(zW (pb a) (pc a) (pb b) (pc b)) * (mono (5 - n + (l - 5)) (n - 5 + (5 - l)) (pa a + pa b) (ww x) * …) -/ rfl
def ctr (R : ℝ) : Space := !₂[0,0,R]
lemma nctr (x R) : ‖x-ctr R‖^2 = ‖ww x‖^2+(x 2-R)^2 := by rw [nsq]; /-> ⊢ ‖ww x - ww (ctr R)‖ ^ 2 + (x.ofLp 2 - (ctr R).ofLp 2) ^ 2 = ‖ww x‖ ^ 2 + (x.ofLp 2 - R) ^ 2 -/ simp [ctr, ww]
lemma ov_int {n a l b} (h : OK n a) (k : OK l b) {t : ℝ} (ht : 0 ≤ t) (R) : HI (fun x => conj (prm n a x) * prm l b x * (exp (-t*‖x-ctr R‖^2) : ℝ)) (if n = l then ovp a b t R else 0) := by
  have ⟨_, _, _⟩ := h; have ⟨_, _, _⟩ := k
  --> m✝¹ : pm a = dif n 5;  a0✝¹ : 0 < pa a;  b0✝¹ : 0 < pb a;  m✝ : pm b = dif l 5;  a0✝ : 0 < pa b
  --> b0✝ : 0 < pb b
  refine ((HI_sep (HI_mono (5-n+(l-5)) (n-5+(5-l)) (show 0 < pa a+pa b+t by positivity)) (zo_I (show 0 < pb a+pb b+t by positivity) (zM (pb a) (pc a) (pb b) (pc b)) R)).mul (zW (pb a) (pc a) (pb b) (pc b))).cg (fun x => ?_) ?_
  --> x : Space
  --> ⊢ … = ↑(zW (pb a) (pc a) (pb b) (pc b)) * sep (mono (5 - n + (l - 5)) (n - 5 + (5 - l)) (pa a + pa b + t)) (fun z => zg (pb a + pb b) (zM (pb a) (pc a) (pb b) (pc b)) z * zg t R z) x
  · rw [prm_mul h k, nctr]; simp only [sep, mono, zg, mul_add, neg_add, add_mul, exp_add, Complex.ofReal_mul]; ring
  --> ⊢ (if n = l then ovp a b t R else 0) = zW (pb a) (pc a) (pb b) (pc b) * (cm (5 - n + (l - 5)) (n - 5 + (5 - l)) (pa a + pa b + t) * zO (pb a + pb b) (zM (pb a) (pc a) (pb b) (pc b)) t R)
  · unfold cm; split_ifs with e <;> first | omega | simp [ovp, h.m, dif, e, add_comm (l-5)]
    --> e : n = l;  h✝ : 5 - n + (l - 5) = n - 5 + (5 - l)
    --> ⊢ π * ↑(5 - l + (l - 5)).factorial / (pa a + pa b + t) ^ (5 - l + (l - 5) + 1) * (zW (pb a) (pc a) (pb b) (pc b) * …) = zW (pb a) (pc a) (pb b) (pc b) * (π * ↑(5 - l + (l - 5)).factorial / (pa a + pa b + t) ^ (5 - l + (l - 5) + 1) * zO (pb a + pb b) (zM (pb a) (pc a) (pb b) (pc b)) t R)
    ring
lemma ecore_eq (H : Facts) {s : ℕ} (hs : s < 3) {A B : ℝ} (hA : 0 < A) (hB : 0 < B) (m a c b x d y) : ecore s m a c A B b x d y = ∑ i ∈ range (nt s), tc s i * (TR (a+m) a c (c+m) A B (tt s i) * ZZ b x d y (tt s i)) := by
  have e : ∀ t D x y, etr m a c B t D x y = ezz x y (D^(a+m+1))*(B+t)^a/(B+t)^c*epl m a c (t*t/D) ∨ B+t = 0 := by
    intro t D x y; refine (ne_or_eq _ _).imp_left fun n => ?_
    --> t D : ℝ;  n : B + t ≠ 0
    --> ⊢ etr m a c B t D x y = ezz x y (D ^ (a + m + 1)) * (B + t) ^ a / (B + t) ^ c * epl m a c (t * t / D)
    simp only [etr]; split_ifs with h k
    --> h : c = 0
    --> ⊢ … * ecc m a 0 0 = ezz x y (D ^ (a + m + 1)) * (B + t) ^ a / (B + t) ^ c * epl m a c (t * t / D)
    · simp [h, epl]
    --> h : ¬c = 0;  k : a = c  ⊢ ezz x y (D ^ (a + m + 1)) * epl m a c (t * t / D) = …
    · rw [k]; /-> ⊢ ezz x y (D ^ (c + m + 1)) * epl m c c (t * t / D) = ezz x y (D ^ (c + m + 1)) * (B + t) ^ c / (B + t) ^ c * epl m c c (t * t / D) -/ field_simp
    --> h : ¬c = 0;  k : ¬a = c
    --> ⊢ … = ezz x y (D ^ (a + m + 1)) * (B + t) ^ a / (B + t) ^ c * epl m a c (t * t / D)
    · rfl
  trans ∑ i ∈ range (nt s), etm s m i * etr m a c B (tt s i) (A*B+tt s i*(A+B)) (tt s i * -(b*d*(x-y)^2)) (b*d+tt s i*(b+d))
  --> ⊢ ecore s m a c A B b x d y = ∑ i ∈ range (nt s), etm s m i * etr m a c B (tt s i) (A * B + tt s i * (A + B)) (tt s i * -(b * d * (x - y) ^ 2)) (b * d + tt s i * (b + d))
  · simp only [ecore]; split_ifs with h
    --> h : a = 0 ∧ c = 0
    --> ⊢ ecc m 0 0 0 * ∑ i ∈ range (nt s), etm s m i * ezz (tt s i * -(b * d * (x - y) ^ 2)) (b * d + tt s i * (b + d)) ((A * B + tt s i * (A + B)) ^ (m + 1)) = …
    · rw [mul_sum]; refine sum_congr rfl fun i _ => ?_; simp only [h, etr, if_true, zero_add]; /-> i : ℕ;  x✝ : i ∈ range (nt s)  ⊢ ecc m 0 0 0 * (etm s m i * …) = etm s m i * (ezz (tt s i * -(b * d * (x - y) ^ 2)) (b * d + tt s i * (b + d)) ((A * B + tt s i * (A + B)) ^ (m + 1)) * (B + tt s i) ^ 0 * ecc m 0 0 0) -/ ring
    --> h : ¬(a = 0 ∧ c = 0)
    --> ⊢ … = ∑ i ∈ range (nt s), etm s m i * etr m a c B (tt s i) (A * B + tt s i * (A + B)) (tt s i * -(b * d * (x - y) ^ 2)) (b * d + tt s i * (b + d))
    · rfl
  --> ⊢ ∑ i ∈ range (nt s), etm s m i * etr m a c B (tt s i) (A * B + tt s i * (A + B)) (tt s i * -(b * d * (x - y) ^ 2)) (b * d + tt s i * (b + d)) = …
  refine sum_congr rfl fun i hi => ?_
  --> i : ℕ;  hi : i ∈ range (nt s)
  --> ⊢ etm s m i * etr m a c B (tt s i) (A * B + tt s i * (A + B)) (tt s i * -(b * d * (x - y) ^ 2)) (b * d + tt s i * (b + d)) = tc s i * (TR (a + m) a c (c + m) A B (tt s i) * ZZ b x d y (tt s i))
  have t0 := tt0 H hi
  --> t0 : 0 ≤ tt s i
  rw [(e _ _ _ _).resolve_right (by positivity)]
  --> ⊢ etm s m i * (ezz (tt s i * -(b * d * (x - y) ^ 2)) (b * d + tt s i * (b + d)) ((A * B + tt s i * (A + B)) ^ (a + m + 1)) * (B + tt s i) ^ a / (B + tt s i) ^ c * epl m a c (tt s i * tt s i / (A * B + tt s i * (A + B)))) = …
  simp only [TR_eq, ZZ, ezz, etm, epl, ecc, mul_neg, neg_div, sum_range_succ, Nat.sub_self, pow_zero, mul_one]
  generalize tt s i = t at *
  --> t : ℝ;  t0 : 0 ≤ t  ⊢ (long)
  have q0 : 0 < B+t := by positivity
  have d0 : 0 < A*B+t*(A+B) := by positivity
  rw [show A+B*(t/(B+t)) = (A*B+t*(A+B))/(B+t) by field_simp; ring, ← div_div (exp _)]
  generalize A*B+t*(A+B) = D at *; generalize B+t = q at *; generalize exp _ / √_ = z
  --> D : ℝ;  d0 : 0 < D;  q : ℝ;  q0 : 0 < q;  z : ℝ  ⊢ (long)
  rw [show t*(t/q)/(D/q) = t*t/D by field_simp]
  generalize t*t/D = w; simp only [div_pow]; field_simp; /-> w : ℝ  ⊢ (long) -/ ring
lemma eri_p (H : Facts) {s : ℕ} (hs : s < 3) {n a l b n' c l' d} (h : OK n a) (k : OK l b) (h' : OK n' c) (k' : OK l' d) :
    HI (fun z : Space × Space => conj (prm n a z.1) * prm l b z.1 * (conj (prm n' c z.2) * prm l' d z.2) * gs s (‖z.1-z.2‖^2)) (if n+n' = l+l' then eA0 (11*s+dif n l) a b c d else 0) ∨ 11 ≤ dif n l := by
  refine (lt_or_ge _ _).imp_left fun lt => ?_
  --> lt : dif n l < 11
  --> ⊢ HI (fun z => (starRingEnd ℂ) (prm n a z.1) * prm l b z.1 * ((starRingEnd ℂ) (prm n' c z.2) * prm l' d z.2) * ↑(gs s (‖z.1 - z.2‖ ^ 2))) (if n + n' = l + l' then eA0 (11 * s + dif n l) a b c d else 0)
  have A := add_pos h.a0 k.a0; have A' := add_pos h'.a0 k'.a0; have B := add_pos h.b0 k.b0; have B' := add_pos h'.b0 k'.b0
  --> A : 0 < pa a + pa b;  A' : 0 < pa c + pa d;  B : 0 < pb a + pb b;  B' : 0 < pb c + pb d
  have E := fun u v u' v' C E t (ht : 0 ≤ t) => show HI (fun z : Space × Space => sep (mono u v (pa a+pa b)) (zg (pb a+pb b) C) z.1 * sep (mono u' v' (pa c+pa d)) (zg (pb c+pb d) E) z.2 * (exp (-t*‖z.1-z.2‖^2) : ℝ)) (TR u v u' v' (pa a+pa b) (pa c+pa d) t * ZZ (pb a+pb b) C (pb c+pb d) E t) from
    ⟨((sep_I (mono_I _ _ A) (zg_I B C)).mul_prod (sep_I (mono_I _ _ A') (zg_I B' E))).mul_bdd (c := 1) (Continuous.aestronglyMeasurable (by fun_prop)) (.of_forall fun z => by rw [Complex.norm_real]; simp; positivity), by rw [eri_sep _ _ _ _ A A' B B' ht, Complex.ofReal_mul]⟩
  --> E : ∀ (u v u' v' : ℕ) (C E t : ℝ), 0 ≤ t → HI (fun z => sep (mono u v (pa a + pa b)) (zg (pb a + pb b) C) z.1 * sep (mono u' v' (pa c + pa d)) (zg (pb c + pb d) E) z.2 * ↑(rexp (-t * ‖z.1 - z.2‖ ^ 2))) (TR u v u' v' (pa a + pa b) (pa c + pa d) t * ZZ (pb a + pb b) C (pb c + pb d) E t)
  refine ((HI.sum (s := range (nt s)) fun i hi => (E (5-n+(l-5)) (n-5+(5-l)) (5-n'+(l'-5)) (n'-5+(5-l')) (zM (pb a) (pc a) (pb b) (pc b)) (zM (pb c) (pc c) (pb d) (pc d)) _ (tt0 H hi)).mul (tc s i)).mul (zW (pb a) (pc a) (pb b) (pc b) * zW (pb c) (pc c) (pb d) (pc d))).cg (fun z => ?_) ?_
  --> z : Space × Space
  --> ⊢ … = ↑(zW (pb a) (pc a) (pb b) (pc b) * zW (pb c) (pc c) (pb d) (pc d)) * ∑ i ∈ range (nt s), ↑(tc s i) * (sep (mono (5 - n + (l - 5)) (n - 5 + (5 - l)) (pa a + pa b)) (zg (pb a + pb b) (zM (pb a) (pc a) (pb b) (pc b))) z.1 * sep (mono (5 - n' + (l' - 5)) (n' - 5 + (5 - l')) (pa c + pa d)) (zg (pb c + pb d) (zM (pb c) (pc c) (pb d) (pc d))) z.2 * ↑(rexp (-tt s i * ‖z.1 - z.2‖ ^ 2)))
  · rw [prm_mul h k, prm_mul h' k']; simp only [gs, Complex.ofReal_sum, Complex.ofReal_mul, mul_sum]; exact sum_congr rfl fun _ _ => by ring
  --> ⊢ … = zW (pb a) (pc a) (pb b) (pc b) * zW (pb c) (pc c) (pb d) (pc d) * ∑ i ∈ range (nt s), tc s i * (TR (5 - n + (l - 5)) (n - 5 + (5 - l)) (5 - n' + (l' - 5)) (n' - 5 + (5 - l')) (pa a + pa b) (pa c + pa d) (tt s i) * ZZ (pb a + pb b) (zM (pb a) (pc a) (pb b) (pc b)) (pb c + pb d) (zM (pb c) (pc c) (pb d) (pc d)) (tt s i))
  split_ifs with e
  --> e : n + n' = l + l'  ⊢ eA0 (11 * s + dif n l) a b c d = …
  · rw [eA0, show (11*s+dif n l)/11 = s by omega, ecore_eq H hs A A', show (11*s+dif n l)%11 = dif n l by omega, h.m, k.m, h'.m, k'.m]
    congr 1; refine sum_congr rfl fun i _ => ?_; congr 2; unfold dif
    --> i : ℕ;  x✝ : i ∈ range (nt s)
    --> ⊢ TR ((n - 5 + (5 - n) + (l - 5 + (5 - l)) - (n - l + (l - n))) / 2 + (n - l + (l - n))) ((n - 5 + (5 - n) + (l - 5 + (5 - l)) - (n - l + (l - n))) / 2) ((n' - 5 + (5 - n') + (l' - 5 + (5 - l')) - (n - l + (l - n))) / 2) ((n' - 5 + (5 - n') + (l' - 5 + (5 - l')) - (n - l + (l - n))) / 2 + (n - l + (l - n))) (pa a + pa b) (pa c + pa d) (tt s i) = …
    by_cases o : n ≤ l
    --> o : n ≤ l
    · congr 1 <;> omega
    --> o : ¬n ≤ l
    · rw [TR_conj]; /-> ⊢ TR … ((n - 5 + (5 - n) + (l - 5 + (5 - l)) - (n - l + (l - n))) / 2 + (n - l + (l - n))) … ((n' - 5 + (5 - n') + (l' - 5 + (5 - l')) - (n - l + (l - n))) / 2) (pa a + pa b) (pa c + pa d) (tt s i) = … -/ congr 1 <;> omega
  --> e : ¬n + n' = l + l'
  --> ⊢ 0 = zW (pb a) (pc a) (pb b) (pc b) * zW (pb c) (pc c) (pb d) (pc d) * ∑ i ∈ range (nt s), tc s i * (TR (5 - n + (l - 5)) (n - 5 + (5 - l)) (5 - n' + (l' - 5)) (n' - 5 + (5 - l')) (pa a + pa b) (pa c + pa d) (tt s i) * ZZ (pb a + pb b) (zM (pb a) (pc a) (pb b) (pc b)) (pb c + pb d) (zM (pb c) (pc c) (pb d) (pc d)) (tt s i))
  · simp only [TR_zero (show 5-n+(l-5)+(5-n'+(l'-5)) ≠ n-5+(5-l)+(n'-5+(5-l')) by omega)]; /-> ⊢ 0 = … * ∑ x ∈ range (nt s), tc s x * (0 * ZZ (pb a + pb b) (zM (pb a) (pc a) (pb b) (pc b)) (pb c + pb d) (zM (pb c) (pc c) (pb d) (pc d)) (tt s x)) -/ simp
lemma eA_eq (m a b c d) : eA m a b c d = eA0 m a b c d := by
  simp only [eA]; split_ifs with h; simp only [eAT, Nat.add_sub_cancel' h.1, h, if_true]; /-> h : ¬(gS 0 (iG 0 (ix 0 m a b)) ≤ ix 0 m c d ∧ ix 0 m c d < ix 0 m a b + 1 ∧ iM 0 (ix 0 m a b) = m ∧ iA 0 (ix 0 m a b) = a ∧ iB 0 (ix 0 m a b) = b ∧ iA 0 (ix 0 m c d) = c ∧ iB 0 (ix 0 m c d) = d)  ⊢ eA0 m a b c d = eA0 m a b c d -/ rfl
lemma eB_eq (m a b c d) : eB m a b c d = eB0 m a b c d := by
  simp only [eB]; split_ifs with h; simp only [eBT, Nat.add_sub_cancel' h.1, h, if_true]; /-> h : ¬(gS 1 (iG 0 (ix 0 m a b)) ≤ ix 1 m c d ∧ ix 1 m c d < gS 1 (iG 0 (ix 0 m a b) + 1) ∧ iM 0 (ix 0 m a b) = m ∧ iA 0 (ix 0 m a b) = a ∧ iB 0 (ix 0 m a b) = b ∧ iA 1 (ix 1 m c d) = c ∧ iB 1 (ix 1 m c d) = d)  ⊢ eB0 m a b c d = eB0 m a b c d -/ rfl
lemma eD_eq (m a b c d) : eD m a b c d = eD0 m a b c d := by
  simp only [eD]; split_ifs with h; simp only [eDT, Nat.add_sub_cancel' h.1, h, if_true]; /-> h : ¬(gS 2 (iG 0 (ix 0 m a b)) ≤ ix 2 m c d ∧ ix 2 m c d < gS 2 (iG 0 (ix 0 m a b) + 1) ∧ iM 0 (ix 0 m a b) = m ∧ iA 0 (ix 0 m a b) = a ∧ iB 0 (ix 0 m a b) = b ∧ iA 2 (ix 2 m c d) = c ∧ iB 2 (ix 2 m c d) = d)  ⊢ eD0 m a b c d = eD0 m a b c d -/ rfl
lemma eE_eq (m a b c d) : eE m a b c d = eE0 m a b c d := by
  simp only [eE]; split_ifs with h; simp only [eET, Nat.add_sub_cancel' h.1, h, if_true]; /-> h : ¬(gS 1 (iG 2 (ix 2 m a b)) ≤ ix 1 m c d ∧ ix 1 m c d < gS 1 (iG 2 (ix 2 m a b) + 1) ∧ iM 2 (ix 2 m a b) = m ∧ iA 2 (ix 2 m a b) = a ∧ iB 2 (ix 2 m a b) = b ∧ iA 1 (ix 1 m c d) = c ∧ iB 1 (ix 1 m c d) = d)  ⊢ eE0 m a b c d = eE0 m a b c d -/ rfl
lemma eF_eq (m a b c d) : eF m a b c d = eF0 m a b c d := by
  simp only [eF]; split_ifs with h; simp only [eFT, Nat.add_sub_cancel' h.1, h, if_true]; /-> h : ¬(gS 2 (iG 2 (ix 2 m a b)) ≤ ix 2 m c d ∧ ix 2 m c d < gS 2 (iG 2 (ix 2 m a b) + 1) ∧ iM 2 (ix 2 m a b) = m ∧ iA 2 (ix 2 m a b) = a ∧ iB 2 (ix 2 m a b) = b ∧ iA 2 (ix 2 m c d) = c ∧ iB 2 (ix 2 m c d) = d)  ⊢ eF0 m a b c d = eF0 m a b c d -/ rfl
lemma zW_s (a b c d) : zW a b c d = zW c d a b := by unfold zW; congr 1; /-> ⊢ -a * c / (a + c) * (b - d) ^ 2 = -c * a / (c + a) * (d - b) ^ 2 -/ ring
lemma zM_s (a b c d) : zM a b c d = zM c d a b := by unfold zM; ring
lemma e_s1 (m a b c d) : eA0 m a b c d = eA0 m b a c d := by unfold eA0; rw [zW_s (pb a), zM_s (pb a)]; simp only [add_comm, zW_s, zM_s]
lemma e_s2 (m a b c d) : eA0 m a b c d = eA0 m a b d c := by simp only [eA0, add_comm, zW_s, zM_s]
lemma e_s3 (H : Facts) {m a b c d} (hm : m < 33) (h : 0 < pa a+pa b) (k : 0 < pa c+pa d) : eA0 m a b c d = eA0 m c d a b := by
  simp only [eA0, ecore_eq H (show m/11 < 3 by omega) h k, ecore_eq H (show m/11 < 3 by omega) k h]; rw [mul_comm (zW (pb a) ..)]; congr 1; refine sum_congr rfl fun i hi => ?_
  --> i : ℕ;  hi : i ∈ range (nt (m / 11))  ⊢ (long)
  rw [TR_swap _ _ _ _ h k (tt0 H hi), TR_conj]; congr 2; unfold ZZ; congr 3 <;> ring
def E4 (m p q r s) := ∑ i ∈ range (ln (st p)), cf p i * ∑ j ∈ range (ln (st q)), cf q j * ∑ k ∈ range (ln (st r)), cf r k * ∑ l ∈ range (ln (st s)), cf s l * eA0 m (st p+i) (st q+j) (st r+k) (st s+l)
lemma wc (s t : Finset ℕ) (a b : ℕ → ℝ) (F : ℕ → ℕ → ℝ) : ∑ i ∈ s, a i * ∑ j ∈ t, b j * F i j = ∑ j ∈ t, b j * ∑ i ∈ s, a i * F i j := by
  simp only [mul_sum]; rw [sum_comm]; simp only [mul_left_comm]
lemma mxmn (F : ℕ → ℕ → ℝ) (h : ∀ a b, F a b = F b a) (a b) : F (max a b) (min a b) = F a b := by rcases le_total a b with k | k <;> simp [k, h]
lemma eF_E4 (H : Facts) {m p q r s} (hm : m < 33) (hp : p < NO) (hq : q < NO) (hr : r < NO) (hs : s < NO) : eF m r s p q = E4 m p q r s := by
  simp only [eF_eq, eF0, eE_eq, eE0, eD_eq, eD0, eB_eq, eB0, eS, eA_eq, E4]
  refine sum_congr rfl fun i hi => congrArg _ <| sum_congr rfl fun j hj => congrArg _ <| sum_congr rfl fun k hk => congrArg _ <| sum_congr rfl fun l hl => congrArg _ ?_
  --> i : ℕ;  hi : i ∈ range (ln (st p));  j : ℕ;  hj : j ∈ range (ln (st q));  k : ℕ
  --> hk : k ∈ range (ln (st r));  l : ℕ;  hl : l ∈ range (ln (st s))  ⊢ (long)
  have P := fun p hp i (hi : i ∈ range _) => ((H.orb p hp).2 i (mem_range.1 hi)).2.1
  --> P : ∀ p < NO, ∀ i ∈ range (ln (st p)), 0 < pa (st p + i)  ⊢ (long)
  simp only [fun a b => mxmn (eA0 m a b) (e_s2 m a b), fun c d => mxmn (fun a b => eA0 m a b c d) (fun a b => e_s1 ..)]
  --> ⊢ (if ix 0 m (max (st r + k) (st s + l)) (min (st r + k) (st s + l)) ≤ ix 0 m (max (st p + i) (st q + j)) (min (st p + i) (st q + j)) then eA0 m (st p + i) (st q + j) (st r + k) (st s + l) else eA0 m (st r + k) (st s + l) (st p + i) (st q + j)) = eA0 m (st p + i) (st q + j) (st r + k) (st s + l)
  rw [e_s3 H hm (add_pos (P p hp i hi) (P q hq j hj)) (add_pos (P r hr k hk) (P s hs l hl)), ite_self]
def fo (s p : ℕ) (x : Space) : ℂ := ∑ k ∈ range (ln (st (oi s p))), cf (oi s p) k * prm (om s p) (st (oi s p)+k) x
section
variable (H : Facts) {s : ℕ} (hs : s < 3)
include H hs
lemma okk {p k} (hp : p < MM s) (hk : k ∈ range (ln (st (oi s p)))) : OK (om s p) (st (oi s p)+k) := by
  obtain ⟨-, a, b, -⟩ := H.orb3 s hs p hp
  --> a : oi s p < NO;  b : pm (st (oi s p)) = dif (om s p) 5
  obtain ⟨c, d, e⟩ := (H.orb _ a).2 k (mem_range.1 hk)
  --> c : pm (st (oi s p) + k) = pm (st (oi s p));  d : 0 < pa (st (oi s p) + k)
  --> e : 0 < pb (st (oi s p) + k)
  exact ⟨c.trans b, d, e⟩
lemma UU_eq {p q r t} (hp : p < MM s) (hq : q < MM s) (hr : r < MM s) (ht : t < MM s) :
    HI (fun z : Space × Space => conj (fo s p z.1) * fo s r z.1 * (conj (fo s q z.2) * fo s t z.2) * gs s (‖z.1-z.2‖^2)) (UU s p q r t) := by
  have o := fun p hp => (H.orb3 s hs p hp).2.1
  --> o : ∀ p < MM s, oi s p < NO
  have lt : dif (om s p) (om s r) < 11 := by have := (H.orb3 s hs p hp).1; have := (H.orb3 s hs r hr).1; unfold dif; /-> this✝ : om s p < 11;  this : om s r < 11  ⊢ om s p - om s r + (om s r - om s p) < 11 -/ omega
  refine (HI.sum fun i hi => (HI.sum fun j hj => (HI.sum fun k hk => (HI.sum fun l hl => ((eri_p H hs (okk H hs hp hi) (okk H hs hr hj) (okk H hs hq hk) (okk H hs ht hl)).resolve_right (by omega)).mul (cf (oi s t) l)).mul (cf (oi s q) k)).mul (cf (oi s r) j)).mul (cf (oi s p) i)).cg (fun z => ?_) ?_
  --> z : Space × Space  ⊢ (long)
  · simp only [mul_assoc]; simp only [fo, map_sum, sum_mul]; simp only [mul_sum, map_mul, Complex.conj_ofReal]
    iterate 4 refine sum_congr rfl fun _ _ => ?_
    --> x✝⁶ : x✝⁷ ∈ range (ln (st (oi s p)));  x✝⁴ : x✝⁵ ∈ range (ln (st (oi s r)))
    --> x✝² : x✝³ ∈ range (ln (st (oi s q)));  x✝ : x✝¹ ∈ range (ln (st (oi s t)))  ⊢ (long)
    ring
  --> ⊢ UU s p q r t = ∑ i ∈ range (ln (st (oi s p))), cf (oi s p) i * ∑ i_1 ∈ range (ln (st (oi s r))), cf (oi s r) i_1 * ∑ i_2 ∈ range (ln (st (oi s q))), cf (oi s q) i_2 * ∑ i_3 ∈ range (ln (st (oi s t))), cf (oi s t) i_3 * if om s p + om s q = om s r + om s t then eA0 (11 * s + dif (om s p) (om s r)) (st (oi s p) + i) (st (oi s r) + i_1) (st (oi s q) + i_2) (st (oi s t) + i_3) else 0
  unfold UU; split_ifs
  --> h✝ : om s p + om s q = om s r + om s t  ⊢ (long)
  · rw [eF_E4 H (by omega) (max_lt (o p hp) (o r hr)) (min_lt_of_left_lt (o p hp)) (max_lt (o q hq) (o t ht)) (min_lt_of_left_lt (o q hq)), mxmn (E4 _ _ _), mxmn (fun a b => E4 _ a b _ _)]
    --> ⊢ E4 (11 * s + dif (om s p) (om s r)) (oi s p) (oi s r) (oi s q) (oi s t) = ∑ x ∈ range (ln (st (oi s p))), cf (oi s p) x * ∑ x_1 ∈ range (ln (st (oi s r))), cf (oi s r) x_1 * ∑ x_2 ∈ range (ln (st (oi s q))), cf (oi s q) x_2 * ∑ x_3 ∈ range (ln (st (oi s t))), cf (oi s t) x_3 * eA0 (11 * s + dif (om s p) (om s r)) (st (oi s p) + x) (st (oi s r) + x_1) (st (oi s q) + x_2) (st (oi s t) + x_3)
    · rfl
    --> ⊢ ∀ (a b : ℕ), E4 (11 * s + dif (om s p) (om s r)) a b (oi s q) (oi s t) = E4 (11 * s + dif (om s p) (om s r)) b a (oi s q) (oi s t)
    · intro a b; unfold E4; rw [wc]; /-> a b : ℕ  ⊢ (long) -/ simp only [e_s1 _ (st a+_) (st b+_)]
    --> ⊢ ∀ (a b : ℕ), E4 (11 * s + dif (om s p) (om s r)) (max (oi s p) (oi s r)) (min (oi s p) (oi s r)) a b = E4 (11 * s + dif (om s p) (om s r)) (max (oi s p) (oi s r)) (min (oi s p) (oi s r)) b a
    · intro a b; /-> a b : ℕ -/ exact sum_congr rfl fun i hi => congrArg _ <| sum_congr rfl fun j hj => congrArg _ (by rw [wc]; simp only [e_s2 _ _ _ (st a+_) (st b+_)])
  --> h✝ : ¬om s p + om s q = om s r + om s t
  --> ⊢ 0 = ∑ x ∈ range (ln (st (oi s p))), cf (oi s p) x * ∑ x ∈ range (ln (st (oi s r))), cf (oi s r) x * ∑ x ∈ range (ln (st (oi s q))), cf (oi s q) x * ∑ x ∈ range (ln (st (oi s t))), cf (oi s t) x * 0
  · simp
end
def SS (b : ℕ) (x y : ℕ → ℝ) := ∑ k ∈ range (ln b), x k * ∑ l ∈ range (ln b), y l * ovp (b+k) (b+l) 0 0
lemma gN_eq (q : ℕ) : ∀ p, gN q p = ∑ l ∈ range (ln (st p)), sc0 p l * gw q l := by
  induction q using Nat.strong_induction_on with | _ q ih => ?_
  --> ih : ∀ m < q, ∀ (p : ℕ), gN m p = ∑ l ∈ range (ln (st p)), sc0 p l * gw m l
  intro p
  --> p : ℕ
  rw [gN]; symm
  --> ⊢ … = ∑ l ∈ range (ln (st p)), sc0 p l * c0 q l - ∑ j ∈ range q, if st j = st q then gN j q / gN j j * gN j p else 0
  rw [sum_congr rfl fun l _ => by rw [gw]]
  --> ⊢ ∑ l ∈ range (ln (st p)), sc0 p l * (c0 q l - ∑ q_1 ∈ range q, if st q_1 = st q then gN q_1 q / gN q_1 q_1 * gw q_1 l else 0) = …
  simp only [mul_sub, sum_sub_distrib, mul_sum]; congr 1
  --> ⊢ (∑ x ∈ range (ln (st p)), ∑ i ∈ range q, sc0 p x * if st i = st q then gN i q / gN i i * gw i x else 0) = …
  rw [sum_comm]; refine sum_congr rfl fun j hj => ?_
  --> j : ℕ;  hj : j ∈ range q
  --> ⊢ (∑ x ∈ range (ln (st p)), sc0 p x * if st j = st q then gN j q / gN j j * gw j x else 0) = …
  split_ifs
  --> h✝ : st j = st q
  --> ⊢ ∑ x ∈ range (ln (st p)), sc0 p x * (gN j q / gN j j * gw j x) = gN j q / gN j j * gN j p
  · rw [ih j (mem_range.1 hj) p, mul_sum]; /-> ⊢ … = ∑ i ∈ range (ln (st p)), gN j q / gN j j * (sc0 p i * gw j i) -/ exact sum_congr rfl fun _ _ => by ring
  --> h✝ : ¬st j = st q  ⊢ ∑ x ∈ range (ln (st p)), sc0 p x * 0 = 0
  · simp
lemma gram_s (H : Facts) {p q} (hp : p < NO) (hq : q < NO) (e : st q = st p) : SS (st p) (cf p) (cf q) = if p = q then 1 else 0 := by
  have sy : ∀ x y, SS (st p) x y = SS (st p) y x := fun x y => (wc ..).trans <| sum_congr rfl fun i hi => congrArg _ <| sum_congr rfl fun j hj => by
    --> x y : ℕ → ℝ;  i : ℕ;  hi : i ∈ range (ln (st p));  j : ℕ;  hj : j ∈ range (ln (st p))
    --> ⊢ x j * ovp (st p + j) (st p + i) 0 0 = x j * ovp (st p + i) (st p + j) 0 0
    simp only [ovp, ((H.orb p hp).2 i (mem_range.1 hi)).1, ((H.orb p hp).2 j (mem_range.1 hj)).1]; simp only [add_comm, zW_s, zM_s]
  generalize hb : st p = b at *
  --> b : ℕ;  hb : st p = b;  e : st q = b;  sy : ∀ (x y : ℕ → ℝ), SS b x y = SS b y x
  --> ⊢ SS b (cf p) (cf q) = if p = q then 1 else 0
  have c : ∀ p y, st p = b → ∑ l ∈ range (ln b), sc0 p l * y l = SS b (c0 p) y := by
    intro p y h; rw [SS, wc]; /-> hp : p✝ < NO;  hb : st p✝ = b;  y : ℕ → ℝ;  h : st p = b  ⊢ ∑ l ∈ range (ln b), sc0 p l * y l = ∑ j ∈ range (ln b), y j * ∑ i ∈ range (ln b), c0 p i * ovp (b + i) (b + j) 0 0 -/ exact sum_congr rfl fun l hl => by rw [sc0, h, if_pos (mem_range.1 hl), mul_comm]
  have r : ∀ p y, st p = b → SS b (gw p) y = SS b (c0 p) y - ∑ q ∈ (range p).filter (st · = b), SS b (c0 p) (gw q) / SS b (c0 q) (gw q) * SS b (gw q) y := by
    intro p y h
    --> hp : p✝ < NO;  hb : st p✝ = b;  y : ℕ → ℝ;  h : st p = b
    have : ∀ k, gw p k = c0 p k - ∑ q ∈ (range p).filter (st · = b), SS b (c0 p) (gw q) / SS b (c0 q) (gw q) * gw q k := by
      intro k; rw [gw, h, ← sum_filter]; congr 1; /-> k : ℕ  ⊢ ∑ a ∈ range p with st a = b, gN a p / gN a a * gw a k = … -/ exact sum_congr rfl fun q hq => by rw [gN_eq, gN_eq, h, (mem_filter.1 hq).2, c p _ h, c q _ (mem_filter.1 hq).2]
    rw [SS]; simp only [this, sub_mul, sum_sub_distrib, sum_mul]; rw [sum_comm]; simp only [mul_assoc, ← mul_sum]; /-> ⊢ ∑ x ∈ range (ln b), c0 p x * ∑ l ∈ range (ln b), y l * ovp (b + x) (b + l) 0 0 - ∑ x ∈ range p with st x = b, SS b (c0 p) (gw x) / SS b (c0 x) (gw x) * ∑ i ∈ range (ln b), gw x i * ∑ l ∈ range (ln b), y l * ovp (b + i) (b + l) 0 0 = … -/ rfl
  have g : ∀ p, st p = b → SS b (c0 p) (gw p) = gn p := fun p h => by rw [gn, h, c p _ h]
  have key : ∀ p < NO, st p = b → SS b (gw p) (gw p) = gn p ∧ ∀ q < p, st q = b → SS b (gw p) (gw q) = 0 := by
    intro p; induction p using Nat.strong_induction_on with | _ p ih => ?_
    --> hp : p✝ < NO;  hb : st p✝ = b
    --> ih : ∀ m < p, m < NO → st m = b → SS b (gw m) (gw m) = gn m ∧ ∀ q < m, st q = b → SS b (gw m) (gw q) = 0
    --> ⊢ p < NO → st p = b → SS b (gw p) (gw p) = gn p ∧ ∀ q < p, st q = b → SS b (gw p) (gw q) = 0
    intro hp h
    --> hp : p < NO;  h : st p = b
    have z : ∀ q < p, st q = b → SS b (gw p) (gw q) = 0 := by
      intro q hq k
      --> hq✝ : q✝ < NO;  e : st q✝ = b;  hq : q < p;  k : st q = b
      rw [r p _ h, sum_eq_single_of_mem q (by simp [hq, k]), (ih q hq (by omega) k).1, g q k, div_mul_cancel₀ _ (H.orb q (by omega)).1.ne', sub_self]
      --> ⊢ ∀ b_1 ∈ {x ∈ range p | st x = b}, b_1 ≠ q → SS b (c0 p) (gw b_1) / SS b (c0 b_1) (gw b_1) * SS b (gw b_1) (gw q) = 0
      intro j hj ne; simp only [mem_filter, mem_range] at hj
      --> j : ℕ;  ne : j ≠ q;  hj : j < p ∧ st j = b
      --> ⊢ SS b (c0 p) (gw j) / SS b (c0 j) (gw j) * SS b (gw j) (gw q) = 0
      rcases ne.lt_or_gt with l | l
      --> l : j < q
      · rw [sy (gw j), (ih q hq (by omega) k).2 j l hj.2, mul_zero]
      --> l : q < j
      · rw [(ih j hj.1 (by omega) hj.2).2 q l k, mul_zero]
    refine ⟨?_, z⟩
    --> ⊢ SS b (gw p) (gw p) = gn p
    rw [r p _ h, g p h, sum_eq_zero, sub_zero]
    --> ⊢ ∀ x ∈ {x ∈ range p | st x = b}, SS b (c0 p) (gw x) / SS b (c0 x) (gw x) * SS b (gw x) (gw p) = 0
    intro j hj; simp only [mem_filter, mem_range] at hj; /-> j : ℕ;  hj : j < p ∧ st j = b  ⊢ SS b (c0 p) (gw j) / SS b (c0 j) (gw j) * SS b (gw j) (gw p) = 0 -/ rw [sy (gw j), z j hj.1 hj.2, mul_zero]
  have : SS b (cf p) (cf q) = SS b (gw p) (gw q) / (√(gn p)*√(gn q)) := by
    simp only [SS, cf, mul_sum, sum_div]; /-> ⊢ ∑ k ∈ range (ln b), ∑ i ∈ range (ln b), gw p k / √(gn p) * (gw q i / √(gn q) * ovp (b + k) (b + i) 0 0) = ∑ x ∈ range (ln b), ∑ i ∈ range (ln b), gw p x * (gw q i * ovp (b + x) (b + i) 0 0) / (√(gn p) * √(gn q)) -/ exact sum_congr rfl fun _ _ => sum_congr rfl fun _ _ => by ring
  rw [this]; rcases lt_trichotomy p q with l | rfl | l
  --> l : p < q  ⊢ SS b (gw p) (gw q) / (√(gn p) * √(gn q)) = if p = q then 1 else 0
  · rw [sy, (key q hq e).2 p l hb]; /-> ⊢ 0 / (√(gn p) * √(gn q)) = if p = q then 1 else 0 -/ simp [l.ne]
  --> hq : p < NO;  e : st p = b;  this : SS b (cf p) (cf p) = SS b (gw p) (gw p) / (√(gn p) * √(gn p))
  --> ⊢ SS b (gw p) (gw p) / (√(gn p) * √(gn p)) = if p = p then 1 else 0
  · rw [(key p hp hb).1, mul_self_sqrt (H.orb p hp).1.le]; /-> ⊢ gn p / gn p = if p = p then 1 else 0 -/ simp [(H.orb p hp).1.ne']
  --> l : q < p  ⊢ SS b (gw p) (gw q) / (√(gn p) * √(gn q)) = if p = q then 1 else 0
  · rw [(key p hp hb).2 q l e]; simp [l.ne']
lemma sep_2 {f g} (c : Continuous f) (d : Continuous g) (hf : MemLp f 2) (hg : Integrable fun z => g z * g z) : MemLp (sep f g) 2 := by
  rw [memLp_two_iff_integrable_sq_norm (Continuous.aestronglyMeasurable (by unfold sep ww; /-> ⊢ Continuous fun x => f (↑(x.ofLp 0) + ↑(x.ofLp 1) * Complex.I) * ↑(g (x.ofLp 2)) -/ fun_prop))]
  --> ⊢ Integrable (fun x => ‖sep f g x‖ ^ 2) volume
  refine (sep_I (l2mul hf hf) hg).norm.congr (.of_forall fun x => ?_)
  --> x : Space
  --> ⊢ (fun a => ‖sep (fun x => (starRingEnd ℂ) (f x) * f x) (fun z => g z * g z) a‖) x = (fun x => ‖sep f g x‖ ^ 2) x
  simp only [sep, norm_mul, Complex.ofReal_mul, RCLike.norm_conj]; /-> ⊢ ‖f (ww x)‖ * ‖f (ww x)‖ * (‖↑(g (x.ofLp 2))‖ * ‖↑(g (x.ofLp 2))‖) = (‖f (ww x)‖ * ‖↑(g (x.ofLp 2))‖) ^ 2 -/ ring
lemma prm_2 {n a} (h : OK n a) : MemLp (prm n a) 2 := sep_2 (mono_c ..) (by unfold zg; fun_prop) (mono_2 _ _ h.a0) (zo_I (add_pos h.b0 h.b0) ..).1
@[fun_prop] lemma cd_or : ContDiff ℝ (⊤ : ℕ∞) Complex.ofReal := Complex.ofRealCLM.contDiff
lemma fo_cd (s p) : ContDiff ℝ (⊤ : ℕ∞) (fo s p) := by
  have w : ContDiff ℝ (⊤ : ℕ∞) ww := by unfold ww; /-> ⊢ ContDiff ℝ ↑⊤ fun x => ↑(x.ofLp 0) + ↑(x.ofLp 1) * Complex.I -/ fun_prop
  refine ContDiff.sum fun k _ => contDiff_const.mul ((((w.pow _).mul ((Complex.conjCLE.contDiff.comp w).pow _)).mul (cd_or.comp (contDiff_const.mul (w.norm_sq ℝ)).exp)).mul (cd_or.comp ?_))
  --> k : ℕ;  x✝ : k ∈ range (ln (st (oi s p)))
  --> ⊢ ContDiff ℝ ↑⊤ fun x => zg (pb (st (oi s p) + k)) (pc (st (oi s p) + k)) (x.ofLp 2)
  unfold zg; /-> ⊢ ContDiff ℝ ↑⊤ fun x => rexp (-pb (st (oi s p) + k) * (x.ofLp 2 - pc (st (oi s p) + k)) ^ 2) -/ fun_prop
def Dm (u v : ℕ) (a : ℝ) (w : ℂ) : ℂ := u * mono (u-1) v a w - a * mono u (v+1) a w
def Dn (u v : ℕ) (a : ℝ) (w : ℂ) : ℂ := conj (Dm v u a w)
lemma Dm_2 (u v) {a} (h : 0 < a) : MemLp (Dm u v a) 2 := ((mono_2 _ _ h).const_mul _).sub ((mono_2 _ _ h).const_mul _)
lemma Dm_I (u v) {a b : ℝ} (h : 0 < a+b) : HI (fun w => conj (Dm u v a w) * Dm u v b w) (kd u v a b) := by
  refine (((((HI_mono (v+(u-1)) (u-1+v) h).mul (u^2)).sub ((HI_mono (v+u) (u-1+(v+1)) h).mul (u*b))).sub ((HI_mono (v+1+(u-1)) (u+v) h).mul (u*a))).add ((HI_mono (v+1+u) (u+(v+1)) h).mul (a*b))).cg (fun w => ?_) ?_
  --> w : ℂ
  --> ⊢ … = ↑(↑u ^ 2) * mono (v + (u - 1)) (u - 1 + v) (a + b) w - ↑(↑u * b) * mono (v + u) (u - 1 + (v + 1)) (a + b) w - ↑(↑u * a) * mono (v + 1 + (u - 1)) (u + v) (a + b) w + ↑(a * b) * mono (v + 1 + u) (u + (v + 1)) (a + b) w
  · simp only [Dm, ← mono_mul]; simp [mono_conj]; /-> ⊢ (↑u * mono v (u - 1) a w - ↑a * mono (v + 1) u a w) * (↑u * mono (u - 1) v b w - ↑b * mono u (v + 1) b w) = ↑u ^ 2 * (mono v (u - 1) a w * mono (u - 1) v b w) - ↑u * ↑b * (mono v (u - 1) a w * mono u (v + 1) b w) - ↑u * ↑a * (mono (v + 1) u a w * mono (u - 1) v b w) + ↑a * ↑b * (mono (v + 1) u a w * mono u (v + 1) b w) -/ ring
  --> ⊢ kd u v a b = ↑u ^ 2 * cm (v + (u - 1)) (u - 1 + v) (a + b) - ↑u * b * cm (v + u) (u - 1 + (v + 1)) (a + b) - ↑u * a * cm (v + 1 + (u - 1)) (u + v) (a + b) + a * b * cm (v + 1 + u) (u + (v + 1)) (a + b)
  · unfold cm kd cmm; rcases u with _ | u
    · simp
    · rw [if_pos (by omega), if_pos (by omega), if_pos (by omega), if_pos (by omega), show v+1+(u+1-1) = u+1+v by omega, show v+1+(u+1) = u+1+v+1 by omega, add_comm v, add_comm v]; generalize (a+b)^(u+1+v+1) = z; /-> z : ℝ  ⊢ (long) -/ ring
def dprm (n a : ℕ) (e x : Space) : ℂ := ww e * sep (Dm (n-5) (5-n) (pa a)) (zg (pb a) (pc a)) x + conj (ww e) * sep (Dn (n-5) (5-n) (pa a)) (zg (pb a) (pc a)) x + e 2 * sep (mono (n-5) (5-n) (pa a)) (fun z => -2*pb a*(z-pc a)*zg (pb a) (pc a) z) x
lemma dprm_2 {n a} (h : OK n a) (e) : MemLp (dprm n a e) 2 := by
  have b := add_pos h.b0 h.b0
  --> b : 0 < pb a + pb a
  have c : Continuous (zg (pb a) (pc a)) := by unfold zg; /-> ⊢ Continuous fun z => rexp (-pb a * (z - pc a) ^ 2) -/ fun_prop
  have d : ∀ u v, Continuous (Dm u v (pa a)) := fun u v => by unfold Dm; /-> u v : ℕ  ⊢ Continuous fun w => ↑u * mono (u - 1) v (pa a) w - ↑(pa a) * mono u (v + 1) (pa a) w -/ fun_prop
  exact (((sep_2 (d _ _) c (Dm_2 _ _ h.a0) (zo_I b ..).1).const_mul _).add ((sep_2 (d _ _).star c (Dm_2 _ _ h.a0).star (zo_I b ..).1).const_mul _)).add ((sep_2 (mono_c ..) (by fun_prop) (mono_2 _ _ h.a0) (z1_int b (pc a) (pc a)).1).const_mul _)
lemma prm_d (n a) (e x : Space) : HasDerivAt (fun t : ℝ => prm n a (x+t•e)) (dprm n a e x) 0 := by
  have l : ∀ p q : ℂ, HasDerivAt (fun t : ℝ => p+t*q) q 0 := fun p q => by simpa using (((hasDerivAt_id' (0:ℝ)).ofReal_comp).mul_const q).const_add p
  have r : ∀ p q : ℝ, HasDerivAt (fun t : ℝ => p+t*q) q 0 := fun p q => by simpa using ((hasDerivAt_id' (0:ℝ)).mul_const q).const_add p
  have w : ∀ t : ℝ, ww (x+t•e) = ww x + t*ww e := fun t => by simp [ww]; /-> t : ℝ  ⊢ ↑(x.ofLp 0) + ↑t * ↑(e.ofLp 0) + (↑(x.ofLp 1) + ↑t * ↑(e.ofLp 1)) * Complex.I = ↑(x.ofLp 0) + ↑(x.ofLp 1) * Complex.I + ↑t * (↑(e.ofLp 0) + ↑(e.ofLp 1) * Complex.I) -/ ring
  refine ((((((l (ww x) (ww e)).fun_pow (n-5)).fun_mul ((l (conj (ww x)) (conj (ww e))).fun_pow (5-n))).fun_mul ((l (ww x) (ww e)).norm_sq.const_mul (-pa a)).exp.ofReal_comp).fun_mul ((((r (x 2) (e 2)).sub_const (pc a)).fun_pow 2).const_mul (-pb a)).exp.ofReal_comp).congr_deriv ?_).congr_of_eventuallyEq (.of_forall fun t => ?_)
  · simp only [Complex.inner, Complex.ofReal_mul, Complex.re_eq_add_conj, dprm, sep, Dn, Dm, map_sub, map_mul, mono_conj]
    simp [mono, zg]; ring
  --> t : ℝ
  --> ⊢ (fun t => prm n a (x + t • e)) t = (fun i => (ww x + ↑i * ww e) ^ (n - 5) * ((starRingEnd ℂ) (ww x) + ↑i * (starRingEnd ℂ) (ww e)) ^ (5 - n) * ↑(rexp (-pa a * ‖ww x + ↑i * ww e‖ ^ 2)) * ↑(rexp (-pb a * (x.ofLp 2 + i * e.ofLp 2 - pc a) ^ 2))) t
  · simp [prm, sep, w, mono, zg]
abbrev e3 (k : Fin 3) : Space := EuclideanSpace.single k 1
lemma kin_int {n a l b} (h : OK n a) (k : OK l b) : HI (fun x => ∑ j, conj (dprm n a (e3 j) x) * dprm l b (e3 j) x) (if n = l then kin a b else 0) := by
  have A := add_pos h.a0 k.a0; have B := add_pos h.b0 k.b0
  --> A : 0 < pa a + pa b;  B : 0 < pb a + pb b
  have z : ∀ u v u' v' (a b : ℝ), 0 < a+b → v+u' ≠ u+v' → HI (fun w => conj (Dm u v a w) * Dm u' v' b w) 0 := by
    intro u v u' v' a b h ne
    --> h✝ : OK n a✝;  k : OK l b✝;  A : 0 < pa a✝ + pa b✝;  B : 0 < pb a✝ + pb b✝;  u v u' v' : ℕ;  a b : ℝ
    --> h : 0 < a + b;  ne : v + u' ≠ u + v'
    refine (((((HI_mono (v+(u'-1)) (u-1+v') h).mul (u*u')).sub ((HI_mono (v+u') (u-1+(v'+1)) h).mul (u*b))).sub ((HI_mono (v+1+(u'-1)) (u+v') h).mul (u'*a))).add ((HI_mono (v+1+u') (u+(v'+1)) h).mul (a*b))).cg (fun w => ?_) ?_
    --> w : ℂ
    --> ⊢ … = ↑(↑u * ↑u') * mono (v + (u' - 1)) (u - 1 + v') (a + b) w - ↑(↑u * b) * mono (v + u') (u - 1 + (v' + 1)) (a + b) w - ↑(↑u' * a) * mono (v + 1 + (u' - 1)) (u + v') (a + b) w + ↑(a * b) * mono (v + 1 + u') (u + (v' + 1)) (a + b) w
    · simp only [Dm, ← mono_mul]; simp [mono_conj]; /-> ⊢ (↑u * mono v (u - 1) a w - ↑a * mono (v + 1) u a w) * (↑u' * mono (u' - 1) v' b w - ↑b * mono u' (v' + 1) b w) = ↑u * ↑u' * (mono v (u - 1) a w * mono (u' - 1) v' b w) - ↑u * ↑b * (mono v (u - 1) a w * mono u' (v' + 1) b w) - ↑u' * ↑a * (mono (v + 1) u a w * mono (u' - 1) v' b w) + ↑a * ↑b * (mono (v + 1) u a w * mono u' (v' + 1) b w) -/ ring
    --> ⊢ 0 = ↑u * ↑u' * cm (v + (u' - 1)) (u - 1 + v') (a + b) - ↑u * b * cm (v + u') (u - 1 + (v' + 1)) (a + b) - ↑u' * a * cm (v + 1 + (u' - 1)) (u + v') (a + b) + a * b * cm (v + 1 + u') (u + (v' + 1)) (a + b)
    · unfold cm; rcases u with _ | u <;> rcases u' with _ | u' <;> split_ifs <;> first | omega | simp
  have h1 : HI (fun w => conj (Dm (n-5) (5-n) (pa a) w) * Dm (l-5) (5-l) (pa b) w) (if n = l then kd (n-5) (5-n) (pa a) (pa b) else 0) := by
    split_ifs with e; subst e; exact Dm_I _ _ A; /-> e : ¬n = l  ⊢ HI (fun w => (starRingEnd ℂ) (Dm (n - 5) (5 - n) (pa a) w) * Dm (l - 5) (5 - l) (pa b) w) 0 -/ exact z _ _ _ _ _ _ A (by omega)
  have h2 : HI (fun w => conj (Dm (5-l) (l-5) (pa b) w) * Dm (5-n) (n-5) (pa a) w) (if n = l then kd (5-n) (n-5) (pa b) (pa a) else 0) := by
    split_ifs with e; subst e; exact Dm_I _ _ (by linarith); /-> e : ¬n = l  ⊢ HI (fun w => (starRingEnd ℂ) (Dm (5 - l) (l - 5) (pa b) w) * Dm (5 - n) (n - 5) (pa a) w) 0 -/ exact z _ _ _ _ _ _ (by linarith) (by omega)
  refine ((HI_sep ((h1.add h2).mul 2) (zo_I B (pc a) (pc b))).add (HI_sep (HI_mono (5-n+(l-5)) (n-5+(5-l)) A) (z1_int B (pc a) (pc b)))).cg (fun x => ?_) ?_
  --> x : Space
  --> ⊢ … = sep (fun x => ↑2 * ((starRingEnd ℂ) (Dm (n - 5) (5 - n) (pa a) x) * Dm (l - 5) (5 - l) (pa b) x + (starRingEnd ℂ) (Dm (5 - l) (l - 5) (pa b) x) * Dm (5 - n) (n - 5) (pa a) x)) (fun z => zg (pb a) (pc a) z * zg (pb b) (pc b) z) x + sep (mono (5 - n + (l - 5)) (n - 5 + (5 - l)) (pa a + pa b)) (fun z => -2 * pb a * (z - pc a) * zg (pb a) (pc a) z * (-2 * pb b * (z - pc b) * zg (pb b) (pc b) z)) x
  · have e0 : ww (e3 0) = 1 := by simp [ww]
    have e1 : ww (e3 1) = Complex.I := by simp [ww]
    have e2 : ww (e3 2) = 0 := by simp [ww]
    simp only [Fin.sum_univ_three, dprm, e0, e1, e2, sep, Dn, ← mono_mul]; simp [mono_conj, map_ofNat]
    have := Complex.I_sq; /-> this : Complex.I ^ 2 = -1  ⊢ (long) -/ grind
  --> ⊢ (if n = l then kin a b else 0) = 2 * ((if n = l then kd (n - 5) (5 - n) (pa a) (pa b) else 0) + if n = l then kd (5 - n) (n - 5) (pa b) (pa a) else 0) * zO (pb a) (pc a) (pb b) (pc b) + cm (5 - n + (l - 5)) (n - 5 + (5 - l)) (pa a + pa b) * (zo (pb a) (pc a) (pb b) (pc b) * (4 * pb a * pb b * ((zc (pb a) (pc a) (pb b) (pc b) - pc a) * (zc (pb a) (pc a) (pb b) (pc b) - pc b) + 1 / (2 * (pb a + pb b)))))
  · rw [cm]; split_ifs with e <;> first | omega | skip
    --> e : n = l;  h✝ : 5 - n + (l - 5) = n - 5 + (5 - l)
    --> ⊢ kin a b = 2 * (kd (n - 5) (5 - n) (pa a) (pa b) + kd (5 - n) (n - 5) (pa b) (pa a)) * zO (pb a) (pc a) (pb b) (pc b) + π * ↑(5 - n + (l - 5)).factorial / (pa a + pa b) ^ (5 - n + (l - 5) + 1) * …
    · subst e
      --> k : OK n b
      --> h1 : HI (fun w => … * Dm (n - 5) (5 - n) (pa b) w) (if n = n then kd (n - 5) (5 - n) (pa a) (pa b) else 0)
      --> h2 : HI (fun w => (starRingEnd ℂ) (Dm (5 - n) (n - 5) (pa b) w) * Dm (5 - n) (n - 5) (pa a) w) (if n = n then kd (5 - n) (n - 5) (pa b) (pa a) else 0)
      --> h✝ : 5 - n + (n - 5) = n - 5 + (5 - n)
      --> ⊢ kin a b = … + π * ↑(5 - n + (n - 5)).factorial / (pa a + pa b) ^ (5 - n + (n - 5) + 1) * …
      have s : ∀ u v, kd u v (pa b) (pa a) = kd u v (pa a) (pa b) := fun u v => by simp only [kd, add_comm (pa b), mul_comm (pa b)]
      rw [s, kin, h.m, dif, cmm, show zo = zO from rfl, show zc = zM from rfl]
      rcases le_total n 5 with o | o <;> simp only [Nat.sub_eq_zero_of_le o, zero_add, add_zero] <;> ring
    --> e : ¬n = l;  h✝ : ¬5 - n + (l - 5) = n - 5 + (5 - l)
    --> ⊢ 0 = 2 * (0 + 0) * zO (pb a) (pc a) (pb b) (pc b) + 0 * …
    · simp
def dfo (s p : ℕ) (e x : Space) : ℂ := ∑ k ∈ range (ln (st (oi s p))), cf (oi s p) k * dprm (om s p) (st (oi s p)+k) e x
lemma fo_d (s p) (e x : Space) : HasDerivAt (fun t : ℝ => fo s p (x+t•e)) (dfo s p e x) 0 := HasDerivAt.fun_sum fun _ _ => (prm_d ..).const_mul _
def V3 (k) (x : Space) := ∑ A ∈ range 3, nZ A * gs k (‖x-ctr (nR A)‖^2)
section
variable (H : Facts) {s : ℕ} (hs : s < 3)
include H hs
lemma fo_2 {p} (hp : p < MM s) : MemLp (fo s p) 2 := memLp_finset_sum _ fun _ h => (prm_2 (okk H hs hp h)).const_mul _
lemma dfo_2 {p} (hp : p < MM s) (e) : MemLp (dfo s p e) 2 := memLp_finset_sum _ fun _ h => (dprm_2 (okk H hs hp h) e).const_mul _
lemma fo_orth {p q} (hp : p < MM s) (hq : q < MM s) : HI (fun x => conj (fo s p x) * fo s q x) (if p = q then 1 else 0) := by
  refine (HI.sum fun i hi => (HI.sum fun j hj => (ov_int (okk H hs hp hi) (okk H hs hq hj) le_rfl 0).mul (cf (oi s q) j)).mul (cf (oi s p) i)).cg (fun z => ?_) ?_
  --> z : Space
  --> ⊢ (starRingEnd ℂ) (fo s p z) * fo s q z = ∑ i ∈ range (ln (st (oi s p))), ↑(cf (oi s p) i) * ∑ i_1 ∈ range (ln (st (oi s q))), ↑(cf (oi s q) i_1) * ((starRingEnd ℂ) (prm (om s p) (st (oi s p) + i) z) * prm (om s q) (st (oi s q) + i_1) z * ↑(rexp (-0 * ‖z - ctr 0‖ ^ 2)))
  · simp only [fo, map_sum, sum_mul]; simp only [mul_sum]
    --> ⊢ ∑ x ∈ range (ln (st (oi s p))), ∑ i ∈ range (ln (st (oi s q))), (starRingEnd ℂ) (↑(cf (oi s p) x) * prm (om s p) (st (oi s p) + x) z) * (↑(cf (oi s q) i) * prm (om s q) (st (oi s q) + i) z) = ∑ x ∈ range (ln (st (oi s p))), ∑ i ∈ range (ln (st (oi s q))), ↑(cf (oi s p) x) * (↑(cf (oi s q) i) * ((starRingEnd ℂ) (prm (om s p) (st (oi s p) + x) z) * prm (om s q) (st (oi s q) + i) z * ↑(rexp (-0 * ‖z - ctr 0‖ ^ 2))))
    iterate 2 refine sum_congr rfl fun _ _ => ?_
    --> x✝² : x✝³ ∈ range (ln (st (oi s p)));  x✝ : x✝¹ ∈ range (ln (st (oi s q)))
    --> ⊢ (starRingEnd ℂ) (↑(cf (oi s p) x✝³) * prm (om s p) (st (oi s p) + x✝³) z) * (↑(cf (oi s q) x✝¹) * prm (om s q) (st (oi s q) + x✝¹) z) = ↑(cf (oi s p) x✝³) * (↑(cf (oi s q) x✝¹) * ((starRingEnd ℂ) (prm (om s p) (st (oi s p) + x✝³) z) * prm (om s q) (st (oi s q) + x✝¹) z * ↑(rexp (-0 * ‖z - ctr 0‖ ^ 2))))
    simp; /-> ⊢ ↑(cf (oi s p) x✝³) * … * (↑(cf (oi s q) x✝¹) * prm (om s q) (st (oi s q) + x✝¹) z) = ↑(cf (oi s p) x✝³) * (↑(cf (oi s q) x✝¹) * ((starRingEnd ℂ) (prm (om s p) (st (oi s p) + x✝³) z) * prm (om s q) (st (oi s q) + x✝¹) z)) -/ ring
  --> ⊢ (if p = q then 1 else 0) = ∑ i ∈ range (ln (st (oi s p))), cf (oi s p) i * ∑ i_1 ∈ range (ln (st (oi s q))), cf (oi s q) i_1 * if om s p = om s q then ovp (st (oi s p) + i) (st (oi s q) + i_1) 0 0 else 0
  obtain ⟨-, a, -, b⟩ := H.orb3 s hs p hp
  --> a : oi s p < NO
  --> b : ∀ q < MM s, om s p ≠ om s q ∨ st (oi s p) = st (oi s q) ∧ (p = q ∨ oi s p ≠ oi s q)
  by_cases e : om s p = om s q
  --> e : om s p = om s q
  · obtain ⟨b, c⟩ := (b q hq).resolve_left (not_not.2 e)
    --> b : st (oi s p) = st (oi s q);  c : p = q ∨ oi s p ≠ oi s q
    simp only [e, if_true, ← b]
    --> ⊢ (if p = q then 1 else 0) = ∑ x ∈ range (ln (st (oi s p))), cf (oi s p) x * ∑ x_1 ∈ range (ln (st (oi s p))), cf (oi s q) x_1 * ovp (st (oi s p) + x) (st (oi s p) + x_1) 0 0
    refine Eq.trans ?_ (gram_s H a (H.orb3 s hs q hq).2.1 b.symm).symm
    --> ⊢ (if p = q then 1 else 0) = if oi s p = oi s q then 1 else 0
    exact if_congr ⟨fun h => h ▸ rfl, fun h => c.resolve_right (not_not.2 h)⟩ rfl rfl
  --> e : ¬om s p = om s q
  · simp [e]; rintro rfl; /-> hq : p < MM s;  e : ¬om s p = om s p  ⊢ False -/ exact e rfl
def OO (h : 0 < MM s) : Orb (Fin (MM s)) where
  f p := fo s p
  G x := ∑ p : Fin (MM s), ‖fo s p x‖ + ‖sep (mono 0 0 1) (zg 1 0) x‖
  o := ⟨0, h⟩
  fc p := (fo_cd ..).continuous
  Gc := (continuous_finset_sum _ fun _ _ => (fo_cd ..).continuous.norm).add (by unfold sep ww zg; /-> ⊢ Continuous fun x => ‖mono 0 0 1 (↑(x.ofLp 0) + ↑(x.ofLp 1) * Complex.I) * ↑(rexp (-1 * (x.ofLp 2 - 0) ^ 2))‖ -/ fun_prop)
  G0 x := add_pos_of_nonneg_of_pos (by positivity) (norm_pos_iff.2 (by simp [sep, mono, zg]))
  G2 := (memLp_finset_sum _ fun (p : Fin (MM s)) _ => (fo_2 H hs p.2).norm).add (sep_2 (mono_c ..) (by unfold zg; fun_prop) (mono_2 _ _ one_pos) (zo_I (by norm_num) ..).1).norm
  fG p x := le_add_of_le_of_nonneg (single_le_sum (f := fun p : Fin (MM s) => ‖fo s p x‖) (fun _ _ => norm_nonneg _) (mem_univ p)) (norm_nonneg _)
  orth p q := by rw [(fo_orth H hs p.2 q.2).2]; /-> ⊢ ↑(if ↑p = ↑q then 1 else 0) = if p = q then 1 else 0 -/ simp [Fin.val_inj, apply_ite]
end
lemma h1_eq (H : Facts) {p q} (h : p < MM 2) (hq : q < MM 2) : HI (fun x => (1/2+14*eta : ℝ) * ∑ j, conj (dfo 2 p (e3 j) x) * dfo 2 q (e3 j) x - conj (fo 2 p x) * fo 2 q x * V3 3 x) (h1 p q) := by
  have hs : 2 < 3 := by omega
  refine (HI.sum fun i hi => HI.sum fun j hj => (((kin_int (okk H hs h hi) (okk H hs hq hj)).mul (1/2+14*eta)).sub (HI.sum (s := range 3) fun A _ => (HI.sum (s := range (nt 3)) fun t ht => (ov_int (okk H hs h hi) (okk H hs hq hj) (tt0 H ht) (nR A)).mul (tc 3 t)).mul (nZ A))).mul (cf (oi 2 p) i * cf (oi 2 q) j)).cg (fun x => ?_) ?_
  --> x : Space  ⊢ (long)
  · have : ∀ c : ℂ, ∑ A ∈ range 3, (nZ A : ℂ) * ∑ t ∈ range (nt 3), tc 3 t * (c * (exp (-tt 3 t*‖x-ctr (nR A)‖^2) : ℝ)) = c * V3 3 x := fun c => by
      --> c : ℂ
      --> ⊢ ∑ A ∈ range 3, ↑(nZ A) * ∑ t ∈ range (nt 3), ↑(tc 3 t) * (c * ↑(rexp (-tt 3 t * ‖x - ctr (nR A)‖ ^ 2))) = c * ↑(V3 3 x)
      simp only [V3, gs, Complex.ofReal_sum, Complex.ofReal_mul, mul_sum, mul_left_comm c]
    simp only [this]; generalize V3 3 x = W; simp only [mul_assoc _ _ (W:ℂ), mul_comm _ (W:ℂ)]; simp only [Fin.sum_univ_three, fo, dfo, map_sum, sum_mul]; simp only [mul_sum, sum_mul, ← sum_add_distrib, ← sum_sub_distrib, map_mul, Complex.conj_ofReal]
    --> W : ℝ  ⊢ (long)
    iterate 2 refine sum_congr rfl fun _ _ => ?_
    --> x✝² : x✝³ ∈ range (ln (st (oi 2 p)));  x✝ : x✝¹ ∈ range (ln (st (oi 2 q)))  ⊢ (long)
    push_cast; ring
  --> ⊢ h1 p q = ∑ i ∈ range (ln (st (oi 2 p))), ∑ i_1 ∈ range (ln (st (oi 2 q))), cf (oi 2 p) i * cf (oi 2 q) i_1 * (((1 / 2 + 14 * eta) * if om 2 p = om 2 q then kin (st (oi 2 p) + i) (st (oi 2 q) + i_1) else 0) - ∑ i_2 ∈ range 3, nZ i_2 * ∑ i_3 ∈ range (nt 3), tc 3 i_3 * if om 2 p = om 2 q then ovp (st (oi 2 p) + i) (st (oi 2 q) + i_1) (tt 3 i_3) (nR i_2) else 0)
  · unfold h1; split_ifs; rfl; /-> h✝ : ¬om 2 p = om 2 q  ⊢ 0 = ∑ x ∈ range (ln (st (oi 2 p))), ∑ x_1 ∈ range (ln (st (oi 2 q))), cf (oi 2 p) x * cf (oi 2 q) x_1 * ((1 / 2 + 14 * eta) * 0 - ∑ x ∈ range 3, nZ x * ∑ x ∈ range (nt 3), tc 3 x * 0) -/ simp
end
noncomputable section
open Finset Real Numerics MeasureTheory ComplexConjugate
def er (θ : ℝ) : Space := cos θ • EuclideanSpace.single 0 1 + sin θ • EuclideanSpace.single 1 1
def et (θ : ℝ) : Space := (-sin θ) • EuclideanSpace.single 0 1 + cos θ • EuclideanSpace.single 1 1
def pt (p : ℝ × ℝ) (θ : ℝ) : Space := p.1 • er θ + p.2 • EuclideanSpace.single 2 1
@[fun_prop] lemma er_c : Continuous er := by unfold er; fun_prop
@[fun_prop] lemma et_c : Continuous et := by unfold et; fun_prop
@[fun_prop] lemma pt_c {X} [TopologicalSpace X] {f : X → ℝ × ℝ} {g : X → ℝ} (hf : Continuous f) (hg : Continuous g) : Continuous fun x => pt (f x) (g x) := by unfold pt; /-> ⊢ Continuous fun x => (f x).1 • er (g x) + (f x).2 • EuclideanSpace.single 2 1 -/ fun_prop
lemma pt_mk (q z) : mk3 (Complex.polarCoord.symm q, z) = pt (q.1, z) q.2 := by
  ext i; /-> i : Fin 3  ⊢ (mk3 (↑Complex.polarCoord.symm q, z)).ofLp i = (pt (q.1, z) q.2).ofLp i -/ fin_cases i <;> simp [mk3, pt, er, Complex.cos_ofReal_re, Complex.sin_ofReal_re]
lemma pt_n (p θ) (R : ℝ) : ‖pt p θ - !₂[0,0,R]‖^2 = p.1^2+(p.2-R)^2 := by
  rw [EuclideanSpace.norm_sq_eq]; /-> ⊢ ∑ i, ‖(pt p θ - !₂[0, 0, R]).ofLp i‖ ^ 2 = p.1 ^ 2 + (p.2 - R) ^ 2 -/ simp [Fin.sum_univ_three, pt, er, mul_pow, ← mul_add]
lemma pt_supp {K : Set Space} (h : IsCompact K) : ∃ S : Set (ℝ × ℝ), IsCompact S ∧ ∀ p ∉ S, ∀ θ, pt p θ ∉ K := by
  obtain ⟨R, k⟩ := h.isBounded.exists_norm_le
  --> R : ℝ;  k : ∀ x ∈ K, ‖x‖ ≤ R
  refine ⟨_, isCompact_closedBall 0 R, fun p hp θ m => hp (mem_closedBall_zero_iff.2 (le_trans ?_ (k _ m)))⟩
  --> p : ℝ × ℝ;  hp : p ∉ Metric.closedBall 0 R;  θ : ℝ;  m : pt p θ ∈ K  ⊢ ‖p‖ ≤ ‖pt p θ‖
  have := pt_n p θ 0
  --> this : ‖pt p θ - !₂[0, 0, 0]‖ ^ 2 = p.1 ^ 2 + (p.2 - 0) ^ 2
  rw [show (!₂[0,0,0] : Space) = 0 by ext i; fin_cases i <;> rfl, sub_zero, sub_zero] at this
  --> this : ‖pt p θ‖ ^ 2 = p.1 ^ 2 + p.2 ^ 2
  exact max_le (abs_le_of_sq_le_sq (by nlinarith only [this, sq_nonneg p.2]) (norm_nonneg _)) (abs_le_of_sq_le_sq (by nlinarith only [this, sq_nonneg p.1]) (norm_nonneg _))
lemma ppi : -π < π := by linarith [pi_pos]
lemma cyl {G : Space → ℝ} (c : Continuous G) (s : HasCompactSupport G) : Integrable (fun p => J (-π) π fun θ => G (pt p θ)) nu ∧ ∫ x, G x = ∫ p, J (-π) π (fun θ => G (pt p θ)) ∂nu := by
  obtain ⟨S, hS, z⟩ := pt_supp s
  --> S : Set (ℝ × ℝ);  hS : IsCompact S;  z : ∀ p ∉ S, ∀ (θ : ℝ), pt p θ ∉ tsupport G
  have z := fun p hp θ => image_eq_zero_of_notMem_tsupport (z p hp θ)
  --> z : ∀ p ∉ S, ∀ (θ : ℝ), G (pt p θ) = 0
  have I : Integrable (fun p : ℝ × ℝ => max p.1 0 • J (-π) π fun θ => G (pt p θ)) (volume.prod volume) :=
    Continuous.integrable_of_hasCompactSupport (by fun_prop) (.intro hS fun p hp => by simp [z p hp, J])
  refine ⟨(nu_I _).2 I, ?_⟩
  --> ⊢ ∫ (x : Space), G x = ∫ (p : ℝ × ℝ), J (-π) π fun θ => G (pt p θ) ∂nu
  rw [nu_int, integral_prod_symm _ I, int_mk]; erw [integral_prod_symm _ ((I_mk G).1 (c.integrable_of_hasCompactSupport s))]
  --> ⊢ ∫ (y : ℝ) (x : ℂ), G (mk3 (x, y)) = ∫ (y : ℝ) (x : ℝ), max (x, y).1 0 • J (-π) π fun θ => G (pt (x, y) θ)
  congr 1; ext y; rw [mx_int (fun r => J (-π) π fun θ => G (pt (r, y) θ)), ← Complex.integral_comp_polarCoord_symm]; simp only [pt_mk]
  --> y : ℝ
  --> ⊢ ∫ (p : ℝ × ℝ) in polarCoord.target, p.1 • G (pt (p.1, y) p.2) = ∫ (r : ℝ) in Set.Ioi 0, r • J (-π) π fun θ => G (pt (r, y) θ)
  refine (setIntegral_prod (s := Set.Ioi 0) (t := Set.Ioo (-π) π) _ ?_).trans ?_
  --> ⊢ IntegrableOn (fun p => p.1 • G (pt (p.1, y) p.2)) (Set.Ioi 0 ×ˢ Set.Ioo (-π) π) (volume.prod volume)
  · refine IntegrableOn.of_forall_diff_eq_zero (s := (Prod.fst '' S) ×ˢ Set.Icc (-π) π) (ContinuousOn.integrableOn_compact ((hS.image continuous_fst).prod isCompact_Icc) (Continuous.continuousOn (by fun_prop))) (measurableSet_Ioi.prod measurableSet_Ioo) fun q hq => ?_
    --> q : ℝ × ℝ;  hq : q ∈ Set.Ioi 0 ×ˢ Set.Ioo (-π) π \ (Prod.fst '' S) ×ˢ Set.Icc (-π) π
    --> ⊢ q.1 • G (pt (q.1, y) q.2) = 0
    rw [z (q.1, y) fun h => hq.2 ⟨⟨_, h, rfl⟩, Set.Ioo_subset_Icc_self hq.1.2⟩, smul_zero]
  --> ⊢ ∫ (x : ℝ) in Set.Ioi 0, ∫ (y_1 : ℝ) in Set.Ioo (-π) π, (x, y_1).1 • G (pt ((x, y_1).1, y) (x, y_1).2) ∂volume = …
  · simp only [J, intervalIntegral.integral_of_le ppi.le, integral_Ioc_eq_integral_Ioo, integral_smul]
def co (n α : ℝ) (f : ℝ → ℝ) := J (-π) π fun θ => cos (n*θ+α) * f θ
lemma pars {f : ℝ → ℝ} (c : Continuous f) : HasSum (fun n : ℤ => co n 0 f^2 + co n (π/2) f^2) (2*π*J (-π) π fun θ => f θ^2) := by
  have cc : Continuous fun x => (f x : ℂ) := by fun_prop
  have := (hasSum_sq_fourierCoeffOn ppi ((memLp_two_iff_integrable_sq_norm cc.aestronglyMeasurable).2 (cc.norm.pow 2).integrableOn_Ioc)).mul_left ((2*π)^2)
  --> this : HasSum (fun i => (2 * π) ^ 2 * ‖fourierCoeffOn ppi (fun x => ↑(f x)) i‖ ^ 2) ((2 * π) ^ 2 * (π - -π)⁻¹ • ∫ (x : ℝ) in -π..π, ‖↑(f x)‖ ^ 2)
  have p2 : π - -π = 2*π := by ring
  have e : ∀ n : ℤ, ∫ x in -π..π, fourier (-n) (x : AddCircle (π - -π)) • (f x : ℂ) = ⟨co n 0 f, co n (π/2) f⟩ := by
    intro n
    --> n : ℤ
    rw [Complex.mk_eq_add_mul_I, co, co, J, J, ← intervalIntegral.integral_ofReal, ← intervalIntegral.integral_ofReal, ← intervalIntegral.integral_mul_const, ← intervalIntegral.integral_add (Continuous.intervalIntegrable (by fun_prop) ..) (Continuous.intervalIntegrable (by fun_prop) ..)]
    --> ⊢ … = ∫ (x : ℝ) in -π..π, ↑(cos (↑n * x + 0) * f x) + ↑(cos (↑n * x + π / 2) * f x) * Complex.I
    congr 1; ext x; rw [fourier_coe_apply, p2, show 2*π*Complex.I*(-n:ℤ)*x/(2*π:ℝ) = -(n*x)*Complex.I by push_cast; field_simp, Complex.exp_mul_I, cos_add_pi_div_two]; simp; /-> x : ℝ  ⊢ (Complex.cos (↑n * ↑x) + -(Complex.sin (↑n * ↑x) * Complex.I)) * ↑(f x) = Complex.cos (↑n * ↑x) * ↑(f x) + -(Complex.sin (↑n * ↑x) * ↑(f x) * Complex.I) -/ ring
  have g : ∀ {a b : ℤ → ℝ} {u v}, HasSum a u → (∀ n, b n = a n) → v = u → HasSum b v := fun h a b => by rwa [funext a, b]
  refine g this (fun n => ?_) ?_
  --> n : ℤ
  --> ⊢ co (↑n) 0 f ^ 2 + co (↑n) (π / 2) f ^ 2 = (2 * π) ^ 2 * ‖fourierCoeffOn ppi (fun x => ↑(f x)) n‖ ^ 2
  · rw [fourierCoeffOn_eq_integral, e, p2, norm_smul, mul_pow ‖_‖, Complex.sq_norm, norm_eq_abs, sq_abs, Complex.normSq_mk]; /-> ⊢ … = (2 * π) ^ 2 * ((1 / (2 * π)) ^ 2 * (co (↑n) 0 f * co (↑n) 0 f + co (↑n) (π / 2) f * co (↑n) (π / 2) f)) -/ field_simp
  --> ⊢ (2 * π * J (-π) π fun θ => f θ ^ 2) = (2 * π) ^ 2 * (π - -π)⁻¹ • ∫ (x : ℝ) in -π..π, ‖↑(f x)‖ ^ 2
  · rw [p2]; simp [J]; /-> ⊢ 2 * π * ∫ (x : ℝ) in -π..π, f x ^ 2 = (2 * π) ^ 2 * (π⁻¹ * 2⁻¹ * ∫ (x : ℝ) in -π..π, f x ^ 2) -/ field_simp
lemma co_mem (n α) {K : Set Space} (h : IsCompact K) (F : Space → ℝ → ℝ) (c : Continuous fun p : Space × ℝ => F p.1 p.2) (z : ∀ x ∉ K, ∀ θ, F x θ = 0) : (fun p => co n α fun θ => F (pt p θ) θ) ∈ LL := by
  obtain ⟨S, hS, k⟩ := pt_supp h
  --> S : Set (ℝ × ℝ);  hS : IsCompact S;  k : ∀ p ∉ S, ∀ (θ : ℝ), pt p θ ∉ K
  have d : Continuous fun p => co n α fun θ => F (pt p θ) θ := by unfold co; /-> ⊢ Continuous fun p => J (-π) π fun θ => cos (n * θ + α) * (fun θ => F (pt p θ) θ) θ -/ fun_prop
  exact ⟨d, (memLp_two_iff_integrable_sq d.aestronglyMeasurable).2 ((nu_I _).2 (Continuous.integrable_of_hasCompactSupport ((continuous_fst.max continuous_const).smul (d.pow 2)) (.intro hS fun p hp => by simp [co, z _ (k p hp _), J])))⟩
lemma J_der {F G : ℝ → ℝ → ℝ} (c : Continuous fun p : ℝ × ℝ => F p.1 p.2) (d : Continuous fun p : ℝ × ℝ => G p.1 p.2) (h : ∀ x θ, HasDerivAt (F · θ) (G x θ) x) (x) : HasDerivAt (fun x => J (-π) π (F x)) (J (-π) π (G x)) x := by
  refine (((J_cont (a := -π) (b := π) d).integral_hasStrictDerivAt (x-1) x).hasDerivAt.add_const (J (-π) π (F (x-1)))).congr_of_eventuallyEq ?_
  --> ⊢ (fun x => J (-π) π (F x)) =ᶠ[nhds x] fun x_1 => (∫ (x : ℝ) in x - 1..x_1, J (-π) π (G x)) + J (-π) π (F (x - 1))
  filter_upwards [lt_mem_nhds (sub_one_lt x)] with y hy
  --> y : ℝ;  hy : x - 1 < y
  --> ⊢ J (-π) π (F y) = (∫ (x : ℝ) in x - 1..y, J (-π) π (G x)) + J (-π) π (F (x - 1))
  rw [← J, J_swap hy.le ppi.le G d, ← J_add (by fun_prop) (by fun_prop)]
  --> ⊢ J (-π) π (F y) = J (-π) π fun x_1 => (J (x - 1) y fun x => G x x_1) + F (x - 1) x_1
  congr 1; ext θ; rw [J, intervalIntegral.integral_eq_sub_of_hasDerivAt (fun x _ => h x θ) (Continuous.intervalIntegrable (by fun_prop) ..)]; /-> θ : ℝ  ⊢ F y θ = F y θ - F (x - 1) θ + F (x - 1) θ -/ ring
section
variable {φ : Space → ℝ} {D : Space → Space →L[ℝ] ℝ} (d : ∀ x, HasFDerivAt φ (D x) x) (c : Continuous D) (s : HasCompactSupport φ)
include d c s
lemma comp_ex (n α : ℝ) (m : ℕ) (hm : |n| = m) : ∃ u ∈ TT m, (∀ p, (u 0).1 p = co n α fun θ => φ (pt p θ)) ∧ ∀ e p, ad e u u p = tau*(co n α (fun θ => D (pt p θ) (er θ))^2 + co n α (fun θ => D (pt p θ) (EuclideanSpace.single 2 1))^2 + co n (α+π/2) (fun θ => D (pt p θ) (et θ))^2) - (VV p.1 p.2+e) * co n α (fun θ => φ (pt p θ))^2 := by
  have c0 : Continuous φ := continuous_iff_continuousAt.2 fun x => (d x).continuousAt
  have M := fun α (v : ℝ → Space) (hv : Continuous v) => co_mem n α s (fun x θ => D x (v θ)) (by fun_prop) fun x hx θ => by rw [(d x).unique (.of_notMem_tsupport ℝ hx)]; /-> v : ℝ → Space;  hv : Continuous v;  x : Space;  hx : x ∉ tsupport φ;  θ : ℝ  ⊢ 0 (v θ) = 0 -/ rfl
  --> M : ∀ (α : ℝ) (v : ℝ → Space), Continuous v → (fun p => co n α fun θ => (D (pt p θ)) (v θ)) ∈ LL
  obtain ⟨g, g1, g2⟩ : ∃ g : ℝ, g^2 = 1 ∧ g*n = m := by
    rcases abs_choice n with h | h; exact ⟨1, by simp, by linarith⟩; /-> h : |n| = -n -/ exact ⟨-1, by simp, by linarith⟩
  refine ⟨![⟨_, co_mem n α s (fun x _ => φ x) (by fun_prop) fun x hx _ => image_eq_zero_of_notMem_tsupport hx⟩, ⟨_, M α er er_c⟩, ⟨_, M α (fun _ => EuclideanSpace.single 2 1) continuous_const⟩, g • ⟨_, M (α+π/2) et et_c⟩], fun r z => ⟨?_, ?_, ?_⟩, fun _ => rfl, fun e p => ?_⟩
  --> r z : ℝ  ⊢ (long)
  · refine J_der (F := fun r θ => cos (n*θ+α) * φ (pt (r,z) θ)) (G := fun r θ => cos (n*θ+α) * D (pt (r,z) θ) (er θ)) (by fun_prop) (by fun_prop) (fun x θ => ((d _).comp_hasDerivAt x ?_).const_mul _) r
    --> x θ : ℝ  ⊢ HasDerivAt (fun x => pt (x, z) θ) (er θ) x
    exact (((hasDerivAt_id' x).smul_const (er θ)).add_const (z • EuclideanSpace.single 2 1)).congr_deriv (one_smul ..)
  --> r z : ℝ  ⊢ (long)
  · refine J_der (F := fun z θ => cos (n*θ+α) * φ (pt (r,z) θ)) (G := fun z θ => cos (n*θ+α) * D (pt (r,z) θ) (EuclideanSpace.single 2 1)) (by fun_prop) (by fun_prop) (fun x θ => ((d _).comp_hasDerivAt x ?_).const_mul _) z
    --> x θ : ℝ  ⊢ HasDerivAt (fun x => pt (r, x) θ) (EuclideanSpace.single 2 1) x
    exact (((hasDerivAt_id' x).smul_const _).const_add (r • er θ)).congr_deriv (one_smul ..)
  --> r z : ℝ  ⊢ (long)
  · have k : ∀ θ, HasDerivAt (fun θ => cos (n*θ+(α+π/2)) * φ (pt (r,z) θ)) (r * (cos (n*θ+(α+π/2)) * D (pt (r,z) θ) (et θ)) - n * (cos (n*θ+α) * φ (pt (r,z) θ))) θ := by
      intro θ
      --> θ : ℝ
      have : HasDerivAt (pt (r,z)) (r • et θ) θ := ((((hasDerivAt_cos θ).smul_const _).add ((hasDerivAt_sin θ).smul_const _)).const_smul r).add_const _
      refine ((((hasDerivAt_id' θ).const_mul n).add_const _).cos.fun_mul ((d _).comp_hasDerivAt θ this)).congr_deriv ?_
      --> ⊢ -sin (n * θ + (α + π / 2)) * (n * 1) * (φ ∘ pt (r, z)) θ + cos (n * θ + (α + π / 2)) * (D (pt (r, z) θ)) (r • et θ) = … - …
      simp [← add_assoc, sin_add_pi_div_two]; /-> ⊢ -(cos (n * θ + α) * n * φ (pt (r, z) θ)) + cos (n * θ + α + π / 2) * (r * (D (pt (r, z) θ)) (et θ)) = r * (cos (n * θ + α + π / 2) * (D (pt (r, z) θ)) (et θ)) - … -/ ring
    have := intervalIntegral.integral_eq_sub_of_hasDerivAt (a := -π) (b := π) (fun x _ => k x) (Continuous.intervalIntegrable (by fun_prop) ..)
    --> this : ∫ (y : ℝ) in -π..π, r * (cos (n * y + (α + π / 2)) * (D (pt (r, z) y)) (et y)) - n * (cos (n * y + α) * φ (pt (r, z) y)) = cos (n * π + (α + π / 2)) * φ (pt (r, z) π) - cos (n * -π + (α + π / 2)) * φ (pt (r, z) (-π))
    --> ⊢ (long)
    have e : cos (n*π+(α+π/2)) = cos (n* -π+(α+π/2)) := by
      have : sin (n*π) = 0 := by rcases abs_eq m.cast_nonneg |>.1 hm with h | h <;> simp [h]
      rw [cos_add, cos_add (n* -π)]; /-> ⊢ cos (n * π) * cos (α + π / 2) - sin (n * π) * sin (α + π / 2) = cos (n * -π) * cos (α + π / 2) - sin (n * -π) * sin (α + π / 2) -/ simp [this]
    rw [← J, J_sub (by fun_prop) (by fun_prop), J_mul, J_mul, e, show pt (r,z) (-π) = pt (r,z) π by simp [pt, er], sub_self] at this
    --> this : ((r * J (-π) π fun y => cos (n * y + (α + π / 2)) * (D (pt (r, z) y)) (et y)) - n * J (-π) π fun y => cos (n * y + α) * φ (pt (r, z) y)) = 0
    --> ⊢ (long)
    show r * (g * J _ _ _) = m * J _ _ _
    --> ⊢ r * (g * J (-π) π fun x => cos (n * x + (α + π / 2)) * (fun θ => (D (pt (r, z) θ)) (et θ)) x) = ↑m * J (-π) π fun x => cos (n * x + α) * (fun θ => φ (pt (r, z) θ)) x
    rw [← g2]; /-> ⊢ r * (g * J (-π) π fun x => cos (n * x + (α + π / 2)) * (fun θ => (D (pt (r, z) θ)) (et θ)) x) = g * n * J (-π) π fun x => cos (n * x + α) * (fun θ => φ (pt (r, z) θ)) x -/ linear_combination g * this
  --> e : ℝ;  p : ℝ × ℝ  ⊢ (long)
  · simp [ad]; linear_combination tau * co n (α+π/2) (fun θ => D (pt p θ) (et θ))^2 * g1
lemma sectors (H : Facts) : ∃ u : ℕ → ℝ → Fin 4 → LL, (∀ n α, u n α ∈ TT (dif n 5) ∧ ∀ p, (u n α 0).1 p = co (n-5) α fun θ => φ (pt p θ)) ∧
    ∑ n ∈ range 11, ((∫ p, ad eQ (u n 0) (u n 0) p ∂nu) + ∫ p, ad eQ (u n (π/2)) (u n (π/2)) p ∂nu) ≤ 2*π * ∫ x, (tau * ∑ k, D x (EuclideanSpace.single k 1)^2 - (∑ A ∈ range 3, nZ A * gs 2 (‖x - !₂[0,0,nR A]‖^2) + eQ) * φ x^2) := by
  have c0 : Continuous φ := continuous_iff_continuousAt.2 fun x => (d x).continuousAt
  choose u h1 h2 h3 using fun (n : ℕ) α => comp_ex d c s (n-5) α (dif n 5) (by exact_mod_cast (show |(n:ℤ)-5| = (dif n 5 : ℕ) by unfold dif; /-> n : ℕ;  α : ℝ  ⊢ |↑n - 5| = ↑(n - 5 + (5 - n)) -/ grind))
  --> u : ℕ → ℝ → Fin 4 → ↥LL;  h1 : ∀ (n : ℕ) (α : ℝ), u n α ∈ TT (dif n 5)
  --> h2 : ∀ (n : ℕ) (α : ℝ) (p : ℝ × ℝ), ↑(u n α 0) p = co (↑n - 5) α fun θ => φ (pt p θ)
  --> h3 : ∀ (n : ℕ) (α e : ℝ) (p : ℝ × ℝ), ad e (u n α) (u n α) p = tau * ((co (↑n - 5) α fun θ => (D (pt p θ)) (er θ)) ^ 2 + (co (↑n - 5) α fun θ => (D (pt p θ)) (EuclideanSpace.single 2 1)) ^ 2 + (co (↑n - 5) (α + π / 2) fun θ => (D (pt p θ)) (et θ)) ^ 2) - (VV p.1 p.2 + e) * (co (↑n - 5) α fun θ => φ (pt p θ)) ^ 2
  refine ⟨u, fun n α => ⟨h1 n α, h2 n α⟩, ?_⟩
  --> ⊢ ∑ n ∈ range 11, (∫ (p : ℝ × ℝ), ad eQ (u n 0) (u n 0) p ∂nu + ∫ (p : ℝ × ℝ), ad eQ (u n (π / 2)) (u n (π / 2)) p ∂nu) ≤ 2 * π * ∫ (x : Space), tau * ∑ k, (D x) (EuclideanSpace.single k 1) ^ 2 - (∑ A ∈ range 3, nZ A * gs 2 (‖x - !₂[0, 0, nR A]‖ ^ 2) + eQ) * φ x ^ 2
  obtain ⟨I, e⟩ := cyl (G := fun x => tau * ∑ k, D x (EuclideanSpace.single k 1)^2 - (∑ A ∈ range 3, nZ A * gs 2 (‖x - !₂[0,0,nR A]‖^2) + eQ) * φ x^2) (by fun_prop) (.intro s fun x hx => by simp [(d x).unique (.of_notMem_tsupport ℝ hx), image_eq_zero_of_notMem_tsupport hx])
  --> I : Integrable (fun p => J (-π) π fun θ => tau * ∑ k, (D (pt p θ)) (EuclideanSpace.single k 1) ^ 2 - (∑ A ∈ range 3, nZ A * gs 2 (‖pt p θ - !₂[0, 0, nR A]‖ ^ 2) + eQ) * φ (pt p θ) ^ 2) nu
  --> e : ∫ (x : Space), tau * ∑ k, (D x) (EuclideanSpace.single k 1) ^ 2 - (∑ A ∈ range 3, nZ A * gs 2 (‖x - !₂[0, 0, nR A]‖ ^ 2) + eQ) * φ x ^ 2 = ∫ (p : ℝ × ℝ), J (-π) π fun θ => tau * ∑ k, (D (pt p θ)) (EuclideanSpace.single k 1) ^ 2 - (∑ A ∈ range 3, nZ A * gs 2 (‖pt p θ - !₂[0, 0, nR A]‖ ^ 2) + eQ) * φ (pt p θ) ^ 2 ∂nu
  simp only [← integral_add' (ad_I H ..) (ad_I H ..)]
  --> ⊢ ∑ x ∈ range 11, ∫ (a : ℝ × ℝ), (ad eQ (u x 0) (u x 0) + ad eQ (u x (π / 2)) (u x (π / 2))) a ∂nu ≤ …
  have K := fun n (_ : n ∈ range 11) => (ad_I H eQ (u n 0) (u n 0)).add (ad_I H eQ (u n (π/2)) (u n (π/2)))
  --> K : ∀ n ∈ range 11, Integrable (ad eQ (u n 0) (u n 0) + ad eQ (u n (π / 2)) (u n (π / 2))) nu
  rw [e, ← integral_const_mul, ← integral_finset_sum _ K]
  --> ⊢ ∫ (a : ℝ × ℝ), ∑ i ∈ range 11, (ad eQ (u i 0) (u i 0) + ad eQ (u i (π / 2)) (u i (π / 2))) a ∂nu ≤ ∫ (a : ℝ × ℝ), 2 * π * J (-π) π fun θ => tau * ∑ k, (D (pt a θ)) (EuclideanSpace.single k 1) ^ 2 - (∑ A ∈ range 3, nZ A * gs 2 (‖pt a θ - !₂[0, 0, nR A]‖ ^ 2) + eQ) * φ (pt a θ) ^ 2 ∂nu
  refine integral_mono_ae (integrable_finset_sum _ K) (I.const_mul _) ((ae_withDensity_iff (by fun_prop)).2 (.of_forall fun p hp => ?_))
  --> p : ℝ × ℝ;  hp : ↑p.1.toNNReal ≠ 0  ⊢ (fun a => …) p ≤ (fun a => …) p
  have r0 : 0 < p.1 := by simpa using hp
  have P := ((((pars (f := fun θ => D (pt p θ) (er θ)) (by fun_prop)).add (pars (f := fun θ => D (pt p θ) (EuclideanSpace.single 2 1)) (by fun_prop))).add (pars (f := fun θ => D (pt p θ) (et θ)) (by fun_prop))).mul_left tau).sub ((pars (f := fun θ => φ (pt p θ)) (by fun_prop)).mul_left (VV p.1 p.2+eQ))
  have q : ∀ n f, co n (π/2+π/2) f^2 = co n 0 f^2 := fun n f => by simp [co, J]
  refine le_trans (le_of_eq ?_) ((sum_le_hasSum ((range 11).image fun n : ℕ => (n:ℤ)-5) (fun n hn => ?_) P).trans_eq ?_)
  · rw [sum_image (by intro a _ b _ h; simpa using h)]; refine sum_congr rfl fun n _ => ?_
    --> n : ℕ;  x✝ : n ∈ range 11  ⊢ (long)
    simp only [Pi.add_apply, h3, q, zero_add]; push_cast; ring
  --> n : ℤ;  hn : n ∉ image (fun n => ↑n - 5) (range 11)  ⊢ (long)
  · have n6 : 6 ≤ n.natAbs := by by_contra k; /-> k : ¬6 ≤ n.natAbs  ⊢ False -/ exact hn (mem_image.2 ⟨(n+5).toNat, mem_range.2 (by omega), by omega⟩)
    have key : ∀ u ∈ TT n.natAbs, 0 ≤ ad eQ u u p := by
      intro u hu
      --> h1 : ∀ (n : ℕ) (α : ℝ), u✝ n α ∈ TT (dif n 5)
      --> h2 : ∀ (n : ℕ) (α : ℝ) (p : ℝ × ℝ), ↑(u✝ n α 0) p = co (↑n - 5) α fun θ => φ (pt p θ)
      --> h3 : ∀ (n : ℕ) (α e : ℝ) (p : ℝ × ℝ), ad e (u✝ n α) (u✝ n α) p = …
      --> K : ∀ n ∈ range 11, Integrable (ad eQ (u✝ n 0) (u✝ n 0) + ad eQ (u✝ n (π / 2)) (u✝ n (π / 2))) nu
      --> u : Fin 4 → ↥LL;  hu : u ∈ TT n.natAbs
      have t := H.cst.2.1
      --> t : 0 < tau
      have a : (p.1 * (u 3).1 p)^2 = (n.natAbs * (u 0).1 p)^2 := congrArg (·^2) (hu p.1 p.2).2.2
      have b : (6:ℝ)^2 ≤ (n.natAbs:ℝ)^2 := by gcongr; /-> ⊢ 6 ≤ ↑n.natAbs -/ exact_mod_cast n6
      have v : VV p.1 p.2 ≤ 13*gs 2 (p.1^2) := VV_le H fun _ => le_add_of_nonneg_right (sq_nonneg _)
      have w : p.1^2*(VV p.1 p.2+eQ) ≤ (n.natAbs:ℝ)^2*tau := by linarith [v_cent H r0, mul_le_mul_of_nonneg_left v (sq_nonneg p.1), mul_le_mul_of_nonneg_left b t.le]
      refine le_of_mul_le_mul_left ?_ (pow_pos r0 2)
      --> ⊢ p.1 ^ 2 * 0 ≤ p.1 ^ 2 * ad eQ u u p
      have : 0 ≤ p.1^2*tau*((u 1).1 p^2+(u 2).1 p^2) := by positivity
      unfold ad; /-> ⊢ p.1 ^ 2 * 0 ≤ p.1 ^ 2 * (tau * (↑(u 1) p * ↑(u 1) p + ↑(u 2) p * ↑(u 2) p + ↑(u 3) p * ↑(u 3) p) - (VV p.1 p.2 + eQ) * (↑(u 0) p * ↑(u 0) p)) -/ linear_combination this + mul_le_mul_of_nonneg_left w (sq_nonneg ((u 0).1 p)) - tau*a
    obtain ⟨a, a1, -, a2⟩ := comp_ex d c s n 0 n.natAbs (by simp)
    --> a : Fin 4 → ↥LL;  a1 : a ∈ TT n.natAbs
    --> a2 : ∀ (e : ℝ) (p : ℝ × ℝ), ad e a a p = tau * ((co (↑n) 0 fun θ => (D (pt p θ)) (er θ)) ^ 2 + (co (↑n) 0 fun θ => (D (pt p θ)) (EuclideanSpace.single 2 1)) ^ 2 + (co (↑n) (0 + π / 2) fun θ => (D (pt p θ)) (et θ)) ^ 2) - (VV p.1 p.2 + e) * (co (↑n) 0 fun θ => φ (pt p θ)) ^ 2
    --> ⊢ (long)
    obtain ⟨b, b1, -, b2⟩ := comp_ex d c s n (π/2) n.natAbs (by simp)
    --> b : Fin 4 → ↥LL;  b1 : b ∈ TT n.natAbs
    --> b2 : ∀ (e : ℝ) (p : ℝ × ℝ), ad e b b p = tau * ((co (↑n) (π / 2) fun θ => (D (pt p θ)) (er θ)) ^ 2 + (co (↑n) (π / 2) fun θ => (D (pt p θ)) (EuclideanSpace.single 2 1)) ^ 2 + (co (↑n) (π / 2 + π / 2) fun θ => (D (pt p θ)) (et θ)) ^ 2) - (VV p.1 p.2 + e) * (co (↑n) (π / 2) fun θ => φ (pt p θ)) ^ 2
    --> ⊢ (long)
    have := add_nonneg (key a a1) (key b b1)
    --> this : 0 ≤ ad eQ a a p + ad eQ b b p  ⊢ (long)
    rw [a2, b2, q, zero_add] at this; linarith only [this]
  --> ⊢ tau * (((2 * π * J (-π) π fun θ => (D (pt p θ)) (er θ) ^ 2) + 2 * π * J (-π) π fun θ => (D (pt p θ)) (EuclideanSpace.single 2 1) ^ 2) + 2 * π * J (-π) π fun θ => (D (pt p θ)) (et θ) ^ 2) - (VV p.1 p.2 + eQ) * (2 * π * J (-π) π fun θ => φ (pt p θ) ^ 2) = …
  · have : ∀ θ, ∑ k, D (pt p θ) (EuclideanSpace.single k 1)^2 = D (pt p θ) (er θ)^2 + D (pt p θ) (EuclideanSpace.single 2 1)^2 + D (pt p θ) (et θ)^2 := fun θ => by
      --> θ : ℝ
      --> ⊢ ∑ k, (D (pt p θ)) (EuclideanSpace.single k 1) ^ 2 = (D (pt p θ)) (er θ) ^ 2 + … + (D (pt p θ)) (et θ) ^ 2
      generalize D (pt p θ) = L
      --> L : Space →L[ℝ] ℝ
      --> ⊢ ∑ k, L (EuclideanSpace.single k 1) ^ 2 = L (er θ) ^ 2 + L (EuclideanSpace.single 2 1) ^ 2 + L (et θ) ^ 2
      simp only [er, et, map_add, map_smul, smul_eq_mul, Fin.sum_univ_three]; /-> ⊢ L (EuclideanSpace.single 0 1) ^ 2 + L (EuclideanSpace.single 1 1) ^ 2 + L (EuclideanSpace.single 2 1) ^ 2 = (cos θ * L (EuclideanSpace.single 0 1) + sin θ * L (EuclideanSpace.single 1 1)) ^ 2 + L (EuclideanSpace.single 2 1) ^ 2 + (-sin θ * L (EuclideanSpace.single 0 1) + cos θ * L (EuclideanSpace.single 1 1)) ^ 2 -/ linear_combination -(L (EuclideanSpace.single 0 1)^2+L (EuclideanSpace.single 1 1)^2) * sin_sq_add_cos_sq θ
    simp only [this, pt_n, VV]; simp (disch := fun_prop) only [J_sub, J_add, J_mul]; /-> ⊢ … - (∑ A ∈ range 3, nZ A * gs 2 (p.1 ^ 2 + (p.2 - nR A) ^ 2) + eQ) * … = 2 * π * (tau * (((J (-π) π fun θ => (D (pt p θ)) (er θ) ^ 2) + J (-π) π fun θ => (D (pt p θ)) (EuclideanSpace.single 2 1) ^ 2) + J (-π) π fun θ => (D (pt p θ)) (et θ) ^ 2) - (∑ A ∈ range 3, nZ A * gs 2 (p.1 ^ 2 + (p.2 - nR A) ^ 2) + eQ) * J (-π) π fun θ => φ (pt p θ) ^ 2) -/ ring
end
end
noncomputable section
open Finset Real Numerics MeasureTheory ComplexConjugate
lemma bq2 {V} [AddCommGroup V] [Module ℝ V] (B : V →ₗ[ℝ] V →ₗ[ℝ] ℝ) (s t : Finset ℕ) (x y : ℕ → ℝ) (a b : ℕ → V) : B (∑ i ∈ s, x i • a i) (∑ j ∈ t, y j • b j) = ∑ i ∈ s, x i * ∑ j ∈ t, y j * B (a i) (b j) := by
  rw [map_sum B, LinearMap.sum_apply]; refine sum_congr rfl fun i _ => ?_; rw [map_smul, LinearMap.smul_apply]; /-> i : ℕ;  x✝ : i ∈ s  ⊢ x i • (B (a i)) (∑ j ∈ t, y j • b j) = x i * ∑ j ∈ t, y j * (B (a i)) (b j) -/ simp
lemma qf (s t : Finset ℕ) (x y : ℕ → ℝ) (M : ℕ → ℕ → ℝ) : ∑ i ∈ s, ∑ j ∈ t, x i * M i j * y j = ∑ i ∈ s, x i * ∑ j ∈ t, y j * M i j := by simp only [mul_sum, mul_assoc, mul_comm (y _)]
lemma lehm {V} [AddCommGroup V] [Module ℝ V] (B : V →ₗ[ℝ] V →ₗ[ℝ] ℝ) (sy : ∀ a b, B a b = B b a) (T : Submodule ℝ V) (S : Finset ℕ) (L : ℕ → V →ₗ[ℝ] ℝ) (n) (hn : S.card = n)
    (pos : ∀ u ∈ T, (∀ k ∈ S, L k u = 0) → 0 ≤ B u u) (g : ℕ → V) (hg : ∀ i, g i ∈ T) (neg : psd n fun i j => -B (g i) (g j) - if i = j then 0.000001 else 0) {u} (hu : u ∈ T) (o : ∀ i < n, B (g i) u = 0) : 0 ≤ B u u := by
  have mem := fun x : ℕ → ℝ => T.sum_mem (t := range n) fun i _ => T.smul_mem (x i) (hg i)
  --> mem : ∀ (x : ℕ → ℝ), ∑ i ∈ range n, x i • g i ∈ T
  have z : ∀ x : ℕ → ℝ, 0 ≤ B (∑ i ∈ range n, x i • g i) (∑ i ∈ range n, x i • g i) → ∀ i < n, x i = 0 := fun x h => psd_eps neg (by norm_num) x (by rw [bq2] at h; rw [qf]; /-> x : ℕ → ℝ;  h : 0 ≤ ∑ i ∈ range n, x i * ∑ j ∈ range n, x j * (B (g i)) (g j)  ⊢ ∑ i ∈ range n, x i * ∑ j ∈ range n, x j * -(B (g i)) (g j) ≤ 0 -/ simpa using h)
  obtain ⟨x, hx⟩ := solv (κ := S) (n := n) (by simpa) (fun k j => L k (g j)) (fun x h => z x (pos _ (mem x) fun k hk => by simpa [mul_comm] using h ⟨k, hk⟩)) fun k => L k u
  --> x : ℕ → ℝ;  hx : ∀ (k : ↥S), ∑ j ∈ range n, (L ↑k) (g j) * x j = (L ↑k) u
  have p := pos _ (T.sub_mem hu (mem x)) fun k hk => by simpa [mul_comm, sub_eq_zero] using (hx ⟨k, hk⟩).symm
  --> p : 0 ≤ (B (u - ∑ i ∈ range n, x i • g i)) (u - ∑ i ∈ range n, x i • g i)
  have e : B (∑ i ∈ range n, x i • g i) u = 0 := by simp; /-> ⊢ ∑ x_1 ∈ range n, x x_1 * (B (g x_1)) u = 0 -/ exact sum_eq_zero fun i hi => by simp [o i (mem_range.1 hi)]
  simp only [map_sub, LinearMap.sub_apply, sy u (∑ _ ∈ _, _), e] at p
  --> p : 0 ≤ (B u) u - 0 - (0 - (B (∑ i ∈ range n, x i • g i)) (∑ i ∈ range n, x i • g i))
  by_contra c
  --> c : ¬0 ≤ (B u) u  ⊢ False
  have := z x (by linarith)
  --> this : ∀ i < n, x i = 0
  rw [sum_eq_zero fun i hi => by rw [this i (mem_range.1 hi), zero_smul]] at p; simp at p; /-> p : 0 ≤ (B u) u -/ exact c p
def F2 (m p : ℕ) : LL := ∑ k ∈ range (ln (st p)), cf p k • pr (Rf m (pa (st p+k)) 1 0) (Zf (pb (st p+k)) (pc (st p+k)) 1 0)
lemma os_lt {s n i} (hn : n < 11) (hi : i < nf s (dif n 5)) : os s n + i < MM s := by
  have : os s (n+1) ≤ MM s := sum_le_sum_of_subset (range_mono hn)
  rw [os, sum_range_succ] at this; unfold os; /-> this : ∑ x ∈ range n, nf s (dif x 5) + nf s (dif n 5) ≤ MM s  ⊢ ∑ k ∈ range n, nf s (dif k 5) + i < MM s -/ omega
lemma pk (H : Facts) {s m i k} (hs : s < 3) (hm : m < 6) (hi : i < nf s m) (hk : k ∈ range (ln (st (of s m+i)))) : pm (st (of s m+i)+k) = m ∧ 0 < pa (st (of s m+i)+k) ∧ 0 < pb (st (of s m+i)+k) :=
  have h := H.lay2 s hs m hm i hi
  ((H.orb _ h.1).2 k (mem_range.1 hk)).imp_left (·.trans h.2)
lemma F2_o (H : Facts) {s m i j} (hs : s < 3) (hm : m < 6) (hi : i < nf s m) (hj : j < nf s m) : ip (F2 m (of s m+i)) (F2 m (of s m+j)) = if i = j then 1/(2*π) else 0 := by
  have d : dif (m+5) 5 = m := by unfold dif; /-> ⊢ m + 5 - 5 + (5 - (m + 5)) = m -/ omega
  have a := H.lay s hs (m+5) (by omega) i (by rwa [d]); have b := H.lay s hs (m+5) (by omega) j (by rwa [d])
  --> a : om s (os s (m + 5) + i) = m + 5 ∧ oi s (os s (m + 5) + i) = of s (dif (m + 5) 5) + i
  --> b : om s (os s (m + 5) + j) = m + 5 ∧ oi s (os s (m + 5) + j) = of s (dif (m + 5) 5) + j
  have c := (H.orb3 s hs _ (os_lt (n := m+5) (i := i) (by omega) (by rwa [d]))).2.2.2 _ (os_lt (n := m+5) (i := j) (by omega) (by rwa [d]))
  --> c : om s (os s (m + 5) + i) ≠ om s (os s (m + 5) + j) ∨ st (oi s (os s (m + 5) + i)) = st (oi s (os s (m + 5) + j)) ∧ (os s (m + 5) + i = os s (m + 5) + j ∨ oi s (os s (m + 5) + i) ≠ oi s (os s (m + 5) + j))
  simp only [a, b, d, ne_eq, not_true, false_or] at c
  --> c : st (of s m + i) = st (of s m + j) ∧ (os s (m + 5) + i = os s (m + 5) + j ∨ ¬of s m + i = of s m + j)
  trans SS (st (of s m+i)) (cf (of s m+i)) (cf (of s m+j)) / (2*π)
  --> ⊢ … = SS (st (of s m + i)) (cf (of s m + i)) (cf (of s m + j)) / (2 * π)
  · rw [F2, F2, bq2, ← c.1]; simp only [SS, sum_div, mul_div_assoc]
    refine sum_congr rfl fun k hk => congrArg _ <| sum_congr rfl fun l hl => congrArg _ ?_
    --> k : ℕ;  hk : k ∈ range (ln (st (of s m + i)));  l : ℕ;  hl : l ∈ range (ln (st (of s m + i)))
    --> ⊢ (ip (pr (Rf m (pa (st (of s m + i) + k)) 1 0) (Zf (pb (st (of s m + i) + k)) (pc (st (of s m + i) + k)) 1 0))) (pr (Rf m (pa (st (of s m + i) + l)) 1 0) (Zf (pb (st (of s m + i) + l)) (pc (st (of s m + i) + l)) 1 0)) = ovp (st (of s m + i) + k) (st (of s m + i) + l) 0 0 / (2 * π)
    obtain ⟨e, a, b⟩ := pk H hs hm hi hk; obtain ⟨-, a', b'⟩ := pk H hs hm hi hl
    --> e : pm (st (of s m + i) + k) = m;  a : 0 < pa (st (of s m + i) + k);  b : 0 < pb (st (of s m + i) + k)
    --> a' : 0 < pa (st (of s m + i) + l);  b' : 0 < pb (st (of s m + i) + l)
    rw [ip_pr a b a' b']; simp [rI, zJ, ovp, e, zO, zW, -sqrt_div, -sqrt_div']; field_simp
  --> ⊢ SS (st (of s m + i)) (cf (of s m + i)) (cf (of s m + j)) / (2 * π) = if i = j then 1 / (2 * π) else 0
  · rw [gram_s H (H.lay2 s hs m hm i hi).1 (H.lay2 s hs m hm j hj).1 c.1.symm]; /-> ⊢ (if of s m + i = of s m + j then 1 else 0) / (2 * π) = if i = j then 1 / (2 * π) else 0 -/ simp [ite_div]
lemma sector (H : Facts) {s m : ℕ} (hs : s < 2) (hm : m < 6) {u} (hu : u ∈ TT m) :
    2*π * ∑ i ∈ range (nf s m), ∑ j ∈ range (nf s m), hh (of s m+i) (of s m+j) * (ip (F2 m (of s m+i)) (u 0) * ip (F2 m (of s m+j)) (u 0)) ≤ ∫ p, ad eQ u u p ∂nu := by
  obtain ⟨le, neg, inv, fin⟩ := H.leh s hs m hm
  --> le : ncnt m ≤ ng s m;  neg : psd (ncnt m) fun i j => -gA s m i j - if i = j then 1e-6 else 0
  --> inv : psd (ng s m) fun i j => ∑ k ∈ range (ng s m), gA s m k i * gA s m k j - if i = j then 1e-6 else 0
  --> fin : psd (nl s m) fun i j => lD s m i j + (eC - eQ) * ∑ k ∈ range (nl s m), lW s m k i * (2 * lT s m k j - gramW s m k j)
  have gp := fun k (h : k ∈ range _) => H.gpos m hm k (mem_range.1 h)
  --> gp : ∀ k ∈ range (npg m), 0 < ga (gr m k) ∧ 0 < gb (gz m k)
  obtain ⟨g, hg⟩ : ∃ g : ℕ → Fin 4 → LL, ∀ j, g j = ∑ k ∈ range (npg m), gco s m j k • pv m (ga (gr m k)) (gb (gz m k)) (gc (gz m k)) := ⟨_, fun _ => rfl⟩
  obtain ⟨a, ha⟩ : ∃ a : ℕ → LL, ∀ j, a j = ∑ k ∈ range (npg m), gco s m j k • Ap m (gr m k) (gz m k) := ⟨_, fun _ => rfl⟩
  have gm : ∀ j, g j ∈ TT m := fun j => hg j ▸ (TT m).sum_mem fun k h => (TT m).smul_mem _ (pv_mem (gp k h).1 (gp k h).2 _ _)
  have ag : ∀ j, ∀ u ∈ TT m, AF H (g j) u = ip (a j) (u 0) := by
    intro j u hu; simp only [hg, ha, map_sum, map_smul, LinearMap.sum_apply, LinearMap.smul_apply]
    --> hu✝ : u✝ ∈ TT m;  j : ℕ
    --> ⊢ ∑ x ∈ range (npg m), gco s m j x • ((AF H) (pv m (ga (gr m x)) (gb (gz m x)) (gc (gz m x)))) u = ∑ x ∈ range (npg m), gco s m j x • (ip (Ap m (gr m x) (gz m x))) (u 0)
    exact sum_congr rfl fun k h => by rw [Ap_eq H (gp k h).1 (gp k h).2 hu]
  have gg : ∀ i j, AF H (g i) (g j) = gA s m i j ∨ ¬ j < ng s m := by
    intro i j; refine (em _).imp_left fun hj => ?_
    --> i j : ℕ;  hj : j < ng s m  ⊢ ((AF H) (g i)) (g j) = gA s m i j
    rw [AF_s, ag _ _ (gm _), ip_s, hg, ha]; simp only [Finset.sum_apply, Pi.smul_apply]; rw [bq2]; simp only [gA, GA1, hj, if_true]
    --> ⊢ ∑ i_1 ∈ range (npg m), gco s m i i_1 * ∑ j_1 ∈ range (npg m), gco s m j j_1 * (ip (pv m (ga (gr m i_1)) (gb (gz m i_1)) (gc (gz m i_1)) 0)) (Ap m (gr m j_1) (gz m j_1)) = ∑ x ∈ range (npg m), gco s m i x * ∑ l ∈ range (npg m), gco s m j l * GA m x l
    exact sum_congr rfl fun k hk => congrArg _ <| sum_congr rfl fun l hl => congrArg _ (ip_Ap H (gp l hl).1 (gp l hl).2 (gp k hk).1 (gp k hk).2)
  have gg := fun i j (h : j ∈ range (ng s m)) => (gg i j).resolve_right (not_not.2 (mem_range.1 h))
  --> gg : ∀ (i j : ℕ), j ∈ range (ng s m) → ((AF H) (g i)) (g j) = gA s m i j
  obtain ⟨c, hc⟩ := solv' (n := ng s m) (gA s m) (fun x h => psd_eps inv (by norm_num) x (le_of_eq (sum_eq_zero fun i _ => by
    --> x : ℕ → ℝ;  h : ∀ k < ng s m, ∑ j ∈ range (ng s m), gA s m k j * x j = 0;  i : ℕ
    --> x✝ : i ∈ range (ng s m)
    --> ⊢ ∑ j ∈ range (ng s m), (x i * ∑ k ∈ range (ng s m), gA s m k i * gA s m k j) * x j = 0
    simp only [mul_sum, sum_mul]; rw [sum_comm]; exact sum_eq_zero fun k hk => by simp only [mul_assoc, ← mul_sum, h k (mem_range.1 hk), mul_zero]))) fun k => AF H (g k) u
  --> c : ℕ → ℝ;  hc : ∀ k < ng s m, ∑ j ∈ range (ng s m), gA s m k j * c j = ((AF H) (g k)) u
  have o : ∀ i < ng s m, AF H (g i) (∑ j ∈ range (ng s m), c j • g j) = AF H (g i) u := fun i hi => by
    --> i : ℕ;  hi : i < ng s m  ⊢ ((AF H) (g i)) (∑ j ∈ range (ng s m), c j • g j) = ((AF H) (g i)) u
    rw [← hc i hi, map_sum]; /-> ⊢ ∑ x ∈ range (ng s m), ((AF H) (g i)) (c x • g x) = ∑ j ∈ range (ng s m), gA s m i j * c j -/ exact sum_congr rfl fun j hj => by simp [gg i j hj, mul_comm]
  have L := lehm (AF H) (AF_s H) (TT m) ((range (nc m)).filter (lneg m · = 1)) (fun k => ∑ d ∈ range (nr m+1+1), ll m k d • avL m (k+d)) (ncnt m) ((card_filter ..).trans (H.cnt m hm))
    (fun u hu h => count H hm hu fun k a b => h k (by simp [a, b])) g gm (fun x => (neg x).trans_eq (sum_congr rfl fun i _ => sum_congr rfl fun j hj => by simp only [gg i j (range_mono le hj)]))
    ((TT m).sub_mem hu ((TT m).sum_mem (t := range (ng s m)) fun j _ => (TT m).smul_mem (c j) (gm j))) fun i hi => by rw [map_sub, o i (by omega), sub_self]
  --> L : 0 ≤ ((AF H) (u - ∑ i ∈ range (ng s m), c i • g i)) (u - ∑ i ∈ range (ng s m), c i • g i)
  have L1 : ∑ i ∈ range (ng s m), ∑ j ∈ range (ng s m), c i * gA s m i j * c j ≤ AF H u u := by
    have e1 : AF H (∑ j ∈ range (ng s m), c j • g j) u = AF H (∑ j ∈ range (ng s m), c j • g j) (∑ j ∈ range (ng s m), c j • g j) := by
      simp only [map_sum (AF H), map_smul (AF H), LinearMap.sum_apply, LinearMap.smul_apply]; /-> ⊢ ∑ x ∈ range (ng s m), c x • ((AF H) (g x)) u = ∑ x ∈ range (ng s m), c x • ((AF H) (g x)) (∑ j ∈ range (ng s m), c j • g j) -/ exact sum_congr rfl fun i hi => by rw [o i (mem_range.1 hi)]
    simp only [map_sub, LinearMap.sub_apply, AF_s H u (∑ _ ∈ _, _), e1, sub_self, sub_zero, sub_nonneg] at L
    --> L : ((AF H) (∑ j ∈ range (ng s m), c j • g j)) (∑ j ∈ range (ng s m), c j • g j) ≤ ((AF H) u) u
    refine le_trans (le_of_eq ?_) L; rw [bq2, qf]
    --> ⊢ ∑ i ∈ range (ng s m), c i * ∑ j ∈ range (ng s m), c j * gA s m i j = ∑ i ∈ range (ng s m), c i * ∑ j ∈ range (ng s m), c j * ((AF H) (g i)) (g j)
    exact sum_congr rfl fun k hk => congrArg _ <| sum_congr rfl fun l hl => by rw [gg k l hl]
  have fa : ∀ p < nf s m, ∀ j, ip (F2 m (of s m+p)) (a j) = fA s m p j := by
    intro p hp j; rw [F2, ha, bq2, wc]
    --> p : ℕ;  hp : p < nf s m;  j : ℕ
    --> ⊢ ∑ j_1 ∈ range (npg m), gco s m j j_1 * ∑ i ∈ range (ln (st (of s m + p))), cf (of s m + p) i * (ip (pr (Rf m (pa (st (of s m + p) + i)) 1 0) (Zf (pb (st (of s m + p) + i)) (pc (st (of s m + p) + i)) 1 0))) (Ap m (gr m j_1) (gz m j_1)) = fA s m p j
    refine sum_congr rfl fun l hl => congrArg _ <| sum_congr rfl fun k hk => congrArg _ ?_
    --> l : ℕ;  hl : l ∈ range (npg m);  k : ℕ;  hk : k ∈ range (ln (st (of s m + p)))
    --> ⊢ (ip (pr (Rf m (pa (st (of s m + p) + k)) 1 0) (Zf (pb (st (of s m + p) + k)) (pc (st (of s m + p) + k)) 1 0))) (Ap m (gr m l) (gz m l)) = PA (st (of s m + p) + k) l
    obtain ⟨e, a, b⟩ := pk H (by omega) hm hp hk
    --> ha : ∀ (j : ℕ), a✝ j = ∑ k ∈ range (npg m), gco s m j k • Ap m (gr m k) (gz m k)
    --> ag : ∀ (j : ℕ), ∀ u ∈ TT m, ((AF H) (g j)) u = (ip (a✝ j)) (u 0);  e : pm (st (of s m + p) + k) = m
    --> a : 0 < pa (st (of s m + p) + k);  b : 0 < pb (st (of s m + p) + k)
    simp only [PA, rH, zH, e]; /-> ⊢ … = ∑ x ∈ range NT, rF m (gr m l) x (pa (st (of s m + p) + k)) * zF (gz m l) x (pb (st (of s m + p) + k)) (pc (st (of s m + p) + k)) -/ exact ip_Ap H (gp l hl).1 (gp l hl).2 a b
  let f := fun i => if i < ng s m then a i else F2 m (of s m+(i-ng s m))
  let x := fun i => if i < ng s m then c i else ip (F2 m (of s m+(i-ng s m))) (u 0)
  have G : ∀ i ∈ range (nl s m), ∀ j ∈ range (nl s m), ip (f i) (f j) = gram s m i j := by
    intro i hi j hj; simp only [mem_range] at hi hj
    --> i j : ℕ;  hi : i < nl s m;  hj : j < nl s m
    rw [gram, if_pos ⟨hi, hj⟩]; unfold nl at hi hj
    --> hi : i < ng s m + nf s m;  hj : j < ng s m + nf s m
    --> ⊢ (ip (f i)) (f j) = if i < ng s m then if j < ng s m then ∑ k ∈ range (npg m), gco s m i k * AA1 s m j k else fA s m (j - ng s m) i else if j < ng s m then fA s m (i - ng s m) j else if i = j then 1 / (2 * π) else 0
    by_cases p : i < ng s m <;> by_cases q : j < ng s m <;> simp only [f, p, q, if_true, if_false, AA1]
    --> p : i < ng s m;  q : j < ng s m
    --> ⊢ (ip (a i)) (a j) = ∑ x ∈ range (npg m), gco s m i x * ∑ l ∈ range (npg m), gco s m j l * AA m x l
    · rw [ha, ha, bq2]; refine sum_congr rfl fun k hk => congrArg _ <| sum_congr rfl fun l hl => congrArg _ ?_
      --> k : ℕ;  hk : k ∈ range (npg m);  l : ℕ;  hl : l ∈ range (npg m)
      --> ⊢ (ip (Ap m (gr m k) (gz m k))) (Ap m (gr m l) (gz m l)) = AA m k l
      unfold AA; split_ifs with h
      --> h : gz m k ≤ gz m l  ⊢ (ip (Ap m (gr m k) (gz m k))) (Ap m (gr m l) (gz m l)) = AT m k l
      · rw [AT, if_pos ⟨mem_range.1 hk, mem_range.1 hl, h⟩]; /-> ⊢ … = ∑ i ∈ range NT, ∑ j ∈ range NT, rT m (gr m k) (gr m l) i j * zT (gz m k) (gz m l) i j -/ exact ip_AA H (gp k hk).1 (gp k hk).2 (gp l hl).1 (gp l hl).2 h
      --> h : ¬gz m k ≤ gz m l  ⊢ (ip (Ap m (gr m k) (gz m k))) (Ap m (gr m l) (gz m l)) = AT m l k
      · rw [AT, if_pos ⟨mem_range.1 hl, mem_range.1 hk, by omega⟩, ip_s]; /-> ⊢ (ip (Ap m (gr m l) (gz m l))) (Ap m (gr m k) (gz m k)) = ∑ i ∈ range NT, ∑ j ∈ range NT, rT m (gr m l) (gr m k) i j * zT (gz m l) (gz m k) i j -/ exact ip_AA H (gp l hl).1 (gp l hl).2 (gp k hk).1 (gp k hk).2 (by omega)
    --> p : i < ng s m;  q : ¬j < ng s m  ⊢ (ip (a i)) (F2 m (of s m + (j - ng s m))) = fA s m (j - ng s m) i
    · rw [ip_s, fa _ (by omega)]
    --> p : ¬i < ng s m;  q : j < ng s m  ⊢ (ip (F2 m (of s m + (i - ng s m)))) (a j) = fA s m (i - ng s m) j
    · rw [fa _ (by omega)]
    --> p : ¬i < ng s m;  q : ¬j < ng s m
    --> ⊢ (ip (F2 m (of s m + (i - ng s m)))) (F2 m (of s m + (j - ng s m))) = if i = j then 1 / (2 * π) else 0
    · rw [F2_o H (by omega) hm (by omega) (by omega)]; /-> ⊢ (if i - ng s m = j - ng s m then 1 / (2 * π) else 0) = if i = j then 1 / (2 * π) else 0 -/ exact if_congr (by omega) rfl rfl
  have T : ∀ i ∈ range (nl s m), ip (f i) (u 0) = ∑ j ∈ range (nl s m), lT s m i j * x j := by
    intro i hi; by_cases p : i < ng s m
    --> i : ℕ;  hi : i ∈ range (nl s m);  p : i < ng s m
    · simp only [f, p, if_true, lT]; rw [← ag _ _ hu, ← hc i p, nl, sum_range_add]; simp
      --> ⊢ ∑ j ∈ range (ng s m), gA s m i j * c j = ∑ x_1 ∈ range (ng s m), if x_1 < ng s m then gA s m i x_1 * x x_1 else 0
      exact sum_congr rfl fun j hj => by simp [x, mem_range.1 hj]
    --> i : ℕ;  hi : i ∈ range (nl s m);  p : ¬i < ng s m
    · rw [sum_eq_single_of_mem i hi fun j _ h => by simp [lT, p, h.symm]]; /-> ⊢ (ip (f i)) (u 0) = lT s m i i * x i -/ simp [f, x, lT, p]
  let w := fun k => ∑ i ∈ range (nl s m), x i * lW s m k i
  have L2 : ∑ i ∈ range (nl s m), ∑ j ∈ range (nl s m), x i * (∑ k ∈ range (nl s m), lW s m k i * (2*lT s m k j - gramW s m k j)) * x j ≤ ip (u 0) (u 0) := by
    obtain ⟨W, hW⟩ : ∃ W, W = ∑ k ∈ range (nl s m), w k • f k := ⟨_, rfl⟩
    have p : 0 ≤ ip (u 0 - W) (u 0 - W) := integral_nonneg fun _ => mul_self_nonneg _
    refine le_of_eq_of_le (b := ip W ((2:ℝ) • u 0 - W)) ?_ (by simp only [map_sub, map_smul, smul_eq_mul, LinearMap.sub_apply, ip_s (u 0) W] at p ⊢; /-> p : 0 ≤ (ip (u 0)) (u 0) - (ip W) (u 0) - ((ip W) (u 0) - (ip W) W)  ⊢ 2 * (ip W) (u 0) - (ip W) W ≤ (ip (u 0)) (u 0) -/ linarith only [p])
    --> ⊢ … = (ip W) (2 • u 0 - W)
    have : ∀ k ∈ range (nl s m), ip (w k • f k) ((2:ℝ) • u 0 - W) = w k * ∑ j ∈ range (nl s m), (2*lT s m k j - gramW s m k j) * x j := by
      intro k hk; rw [map_smul, LinearMap.smul_apply, smul_eq_mul]; congr 1
      --> k : ℕ;  hk : k ∈ range (nl s m)
      --> ⊢ (ip (f k)) (2 • u 0 - W) = ∑ j ∈ range (nl s m), (2 * lT s m k j - gramW s m k j) * x j
      simp only [map_sub, map_smul, T k hk, sub_mul, sum_sub_distrib, mul_assoc, ← mul_sum, smul_eq_mul, hW, map_sum, gramW, sum_mul, w]; congr 1
      --> ⊢ ∑ x_1 ∈ range (nl s m), ∑ x_2 ∈ range (nl s m), x x_2 * (lW s m x_1 x_2 * (ip (f k)) (f x_1)) = ∑ x_1 ∈ range (nl s m), ∑ x_2 ∈ range (nl s m), gram s m k x_2 * (lW s m x_2 x_1 * x x_1)
      rw [sum_comm]; /-> ⊢ ∑ y ∈ range (nl s m), ∑ x_1 ∈ range (nl s m), x y * (lW s m x_1 y * (ip (f k)) (f x_1)) = … -/ exact sum_congr rfl fun i _ => sum_congr rfl fun j hj => by rw [G k hk j hj]; /-> i : ℕ;  x✝ : i ∈ range (nl s m);  j : ℕ;  hj : j ∈ range (nl s m)  ⊢ x i * (lW s m j i * gram s m k j) = gram s m k j * (lW s m j i * x i) -/ ring
    conv_rhs => arg 1; rw [hW]
    --> ⊢ … = (ip (∑ k ∈ range (nl s m), w k • f k)) (2 • u 0 - W)
    rw [ip_sum, sum_congr rfl this]; simp only [w, sum_mul]; simp only [mul_sum, sum_mul]
    --> ⊢ ∑ x_1 ∈ range (nl s m), ∑ x_2 ∈ range (nl s m), ∑ i ∈ range (nl s m), x x_1 * (lW s m i x_1 * (2 * lT s m i x_2 - gramW s m i x_2)) * x x_2 = ∑ x_1 ∈ range (nl s m), ∑ x_2 ∈ range (nl s m), ∑ i ∈ range (nl s m), x x_2 * lW s m x_1 x_2 * ((2 * lT s m x_1 i - gramW s m x_1 i) * x i)
    conv_rhs => rw [sum_comm]
    --> ⊢ … = ∑ y ∈ range (nl s m), ∑ x_1 ∈ range (nl s m), ∑ i ∈ range (nl s m), x y * lW s m x_1 y * …
    refine sum_congr rfl fun _ _ => sum_comm.trans <| sum_congr rfl fun _ _ => sum_congr rfl fun _ _ => by ring
  have E : ∫ p, ad eQ u u p ∂nu = AF H u u + (eC-eQ) * ip (u 0) (u 0) := by
    rw [AF_ap, ip_ap, ← integral_const_mul, ← integral_add (ad_I H ..) ((LI _ _).const_mul _)]; congr 1; ext; unfold ad; /-> x✝ : ℝ × ℝ  ⊢ tau * (↑(u 1) x✝ * ↑(u 1) x✝ + ↑(u 2) x✝ * ↑(u 2) x✝ + ↑(u 3) x✝ * ↑(u 3) x✝) - (VV x✝.1 x✝.2 + eQ) * (↑(u 0) x✝ * ↑(u 0) x✝) = tau * (↑(u 1) x✝ * ↑(u 1) x✝ + ↑(u 2) x✝ * ↑(u 2) x✝ + ↑(u 3) x✝ * ↑(u 3) x✝) - (VV x✝.1 x✝.2 + eC) * (↑(u 0) x✝ * ↑(u 0) x✝) + (eC - eQ) * (↑(u 0) x✝ * ↑(u 0) x✝) -/ ring
  have D : ∑ i ∈ range (nl s m), ∑ j ∈ range (nl s m), x i * lD s m i j * x j = ∑ i ∈ range (ng s m), ∑ j ∈ range (ng s m), c i * gA s m i j * c j + (-(2*π)) * ∑ i ∈ range (nf s m), ∑ j ∈ range (nf s m), hh (of s m+i) (of s m+j) * (ip (F2 m (of s m+i)) (u 0) * ip (F2 m (of s m+j)) (u 0)) := by
    rw [nl, sum_range_add]; simp only [mul_sum]; congr 1 <;> refine sum_congr rfl fun i hi => ?_
    --> i : ℕ;  hi : i ∈ range (ng s m)
    --> ⊢ ∑ j ∈ range (ng s m + nf s m), x i * lD s m i j * x j = ∑ j ∈ range (ng s m), c i * gA s m i j * c j
    · simp [sum_range_add, lD, mem_range.1 hi, x]; /-> ⊢ (∑ x ∈ range (ng s m), if x < ng s m then if x < ng s m then c i * gA s m i x * c x else 0 else if x < ng s m then c i * gA s m i x * (ip (F2 m (of s m + (x - ng s m)))) (u 0) else 0) = … -/ exact sum_congr rfl fun j hj => by simp [mem_range.1 hj]
    --> i : ℕ;  hi : i ∈ range (nf s m)
    --> ⊢ ∑ j ∈ range (ng s m + nf s m), x (ng s m + i) * lD s m (ng s m + i) j * x j = ∑ i_1 ∈ range (nf s m), -(2 * π) * (hh (of s m + i) (of s m + i_1) * ((ip (F2 m (of s m + i))) (u 0) * (ip (F2 m (of s m + i_1))) (u 0)))
    · rw [sum_range_add, sum_eq_zero fun j hj => by simp [lD, mem_range.1 hj], zero_add]; /-> ⊢ ∑ x_1 ∈ range (nf s m), x (ng s m + i) * lD s m (ng s m + i) (ng s m + x_1) * x (ng s m + x_1) = … -/ exact sum_congr rfl fun j hj => by simp [lD, x]; /-> j : ℕ;  hj : j ∈ range (nf s m)  ⊢ (ip (F2 m (of s m + i))) (u 0) * (2 * π * hh (of s m + i) (of s m + j)) * (ip (F2 m (of s m + j))) (u 0) = 2 * π * (hh (of s m + i) (of s m + j) * ((ip (F2 m (of s m + i))) (u 0) * (ip (F2 m (of s m + j))) (u 0))) -/ ring
  have := fin x
  simp only [mul_add, add_mul, sum_add_distrib, D, mul_left_comm _ (eC-eQ), mul_assoc (eC-eQ), ← mul_sum _ _ (eC-eQ)] at this
  linarith only [this, E, L1, mul_le_mul_of_nonneg_left L2 (sub_nonneg.2 H.cst.2.2.1)]
lemma os_sum (s N) (F : ℕ → ℝ) : ∑ p ∈ range (os s N), F p = ∑ n ∈ range N, ∑ i ∈ range (nf s (dif n 5)), F (os s n+i) := by
  induction N with
  --> ⊢ ∑ p ∈ range (os s 0), F p = ∑ n ∈ range 0, ∑ i ∈ range (nf s (dif n 5)), F (os s n + i)
  | zero => simp [os]
  --> ih : ∑ p ∈ range (os s N), F p = ∑ n ∈ range N, ∑ i ∈ range (nf s (dif n 5)), F (os s n + i)
  --> ⊢ ∑ p ∈ range (os s (N + 1)), F p = ∑ n ∈ range (N + 1), ∑ i ∈ range (nf s (dif n 5)), F (os s n + i)
  | succ N ih => rw [sum_range_succ, ← ih, ← sum_range_add, os, sum_range_succ]; /-> ⊢ ∑ p ∈ range (∑ x ∈ range N, nf s (dif x 5) + nf s (dif N 5)), F p = ∑ x ∈ range (os s N + nf s (dif N 5)), F x -/ rfl
lemma mono_pt (n : ℕ) (a p θ) : mono (n-5) (5-n) a (ww (pt p θ)) = Rf (dif n 5) a 1 0 p.1 * Complex.exp ((((n:ℝ)-5)*θ : ℝ) * Complex.I) := by
  have e : ((((n:ℝ)-5)*θ : ℝ) : ℂ) * Complex.I = (n-5:ℕ) * (θ*Complex.I) + (5-n:ℕ) * conj (θ*Complex.I) := by
    rcases le_total n 5 with h | h <;> simp [h] <;> ring
  rw [← show _ = pt p θ from pt_mk (p.1, θ) p.2, ww_mk, mono, Complex.norm_polarCoord_symm, sq_abs, Complex.polarCoord_symm_apply, Complex.ofReal_cos, Complex.ofReal_sin, ← Complex.exp_mul_I, e, Complex.exp_add, Complex.exp_nat_mul, Complex.exp_nat_mul, Complex.exp_conj]
  --> ⊢ (↑(p.1, θ).1 * Complex.exp (↑(p.1, θ).2 * Complex.I), p.2).1 ^ (n - 5) * (starRingEnd ℂ) (↑(p.1, θ).1 * Complex.exp (↑(p.1, θ).2 * Complex.I), p.2).1 ^ (5 - n) * ↑(rexp (-a * (p.1, θ).1 ^ 2)) = ↑(Rf (dif n 5) a 1 0 p.1) * (Complex.exp (↑θ * Complex.I) ^ (n - 5) * (starRingEnd ℂ) (Complex.exp (↑θ * Complex.I)) ^ (5 - n))
  simp [Rf, dif]; /-> ⊢ (↑p.1 * Complex.exp (↑θ * Complex.I)) ^ (n - 5) * (↑p.1 * …) ^ (5 - n) * Complex.exp (-(↑a * ↑p.1 ^ 2)) = ↑p.1 ^ (n - 5 + (5 - n)) * Complex.exp (-(↑a * ↑p.1 ^ 2)) * (Complex.exp (↑θ * Complex.I) ^ (n - 5) * (starRingEnd ℂ) (Complex.exp (↑θ * Complex.I)) ^ (5 - n)) -/ ring
lemma onebody (H : Facts) {s : ℕ} (hs : s < 2) {φ : Space → ℝ} {D : Space → Space →L[ℝ] ℝ} (d : ∀ x, HasFDerivAt φ (D x) x) (c : Continuous D) (cs : HasCompactSupport φ) :
    ∑ p ∈ range (MM s), ∑ q ∈ range (MM s), hm s p q * rp (∫ y, conj (fo s p y) * φ y) (∫ y, conj (fo s q y) * φ y) ≤ ∫ x, (tau * ∑ k, D x (e3 k)^2 - (V3 2 x + eQ) * φ x^2) := by
  have c0 : Continuous φ := continuous_iff_continuousAt.2 fun x => (d x).continuousAt
  obtain ⟨u, hu, le⟩ := sectors d c cs H
  --> u : ℕ → ℝ → Fin 4 → ↥LL
  --> hu : ∀ (n : ℕ) (α : ℝ), u n α ∈ TT (dif n 5) ∧ ∀ (p : ℝ × ℝ), ↑(u n α 0) p = co (↑n - 5) α fun θ => φ (pt p θ)
  --> le : ∑ n ∈ range 11, (∫ (p : ℝ × ℝ), ad eQ (u n 0) (u n 0) p ∂nu + ∫ (p : ℝ × ℝ), ad eQ (u n (π / 2)) (u n (π / 2)) p ∂nu) ≤ 2 * π * ∫ (x : Space), tau * ∑ k, (D x) (EuclideanSpace.single k 1) ^ 2 - (∑ A ∈ range 3, nZ A * gs 2 (‖x - !₂[0, 0, nR A]‖ ^ 2) + eQ) * φ x ^ 2
  have s3 : s < 3 := by omega
  have la := fun n (hn : n ∈ range 11) i (hi : i ∈ range _) => H.lay s s3 n (mem_range.1 hn) i (mem_range.1 hi)
  --> la : ∀ n ∈ range 11, ∀ i ∈ range (nf s (dif n 5)), om s (os s n + i) = n ∧ oi s (os s n + i) = of s (dif n 5) + i
  have d6 : ∀ n ∈ range 11, dif n 5 < 6 := fun n h => by have := mem_range.1 h; unfold dif; /-> n : ℕ;  h : n ∈ range 11;  this : n < 11  ⊢ n - 5 + (5 - n) < 6 -/ omega
  have ov : ∀ n ∈ range 11, ∀ i ∈ range (nf s (dif n 5)), ∀ α : ℝ, ip (F2 (dif n 5) (of s (dif n 5)+i)) (u n α 0) = rp ⟨cos α, sin α⟩ (∫ y, conj (fo s (os s n+i) y) * φ y) := by
    intro n hn i hi α
    --> n : ℕ;  hn : n ∈ range 11;  i : ℕ;  hi : i ∈ range (nf s (dif n 5));  α : ℝ
    have fc := (fo_cd s (os s n+i)).continuous
    --> fc : Continuous (fo s (os s n + i))
    rw [← int_rp (fo_2 H s3 (os_lt (mem_range.1 hn) (mem_range.1 hi))) (g := fun y => (φ y : ℂ)) (c0.memLp_of_hasCompactSupport cs).ofReal, (cyl (by unfold rp; fun_prop) (.intro cs fun x hx => by simp [rp, image_eq_zero_of_notMem_tsupport hx])).2, ip_ap]
    --> ⊢ ∫ (p : ℝ × ℝ), ↑(F2 (dif n 5) (of s (dif n 5) + i)) p * ↑(u n α 0) p ∂nu = ∫ (p : ℝ × ℝ), J (-π) π fun θ => rp (fo s (os s n + i) (pt p θ) * { re := cos α, im := sin α }) ↑(φ (pt p θ)) ∂nu
    congr 1; ext p; rw [(hu n α).2, co, ← J_mul]; congr 1; ext θ
    --> p : ℝ × ℝ;  θ : ℝ  ⊢ … * (cos ((↑n - 5) * θ + α) * φ (pt p θ)) = …
    have : fo s (os s n+i) (pt p θ) = (F2 (dif n 5) (of s (dif n 5)+i)).1 p * Complex.exp ((((n:ℝ)-5)*θ : ℝ) * Complex.I) := by
      simp only [fo, la n hn i hi, F2, Submodule.coe_sum, Finset.sum_apply, Complex.ofReal_sum, sum_mul]
      --> ⊢ ∑ x ∈ range (ln (st (of s (dif n 5) + i))), ↑(cf (of s (dif n 5) + i) x) * prm n (st (of s (dif n 5) + i) + x) (pt p θ) = ∑ i_1 ∈ range (ln (st (of s (dif n 5) + i))), ↑(↑(cf (of s (dif n 5) + i) i_1 • pr (Rf (dif n 5) (pa (st (of s (dif n 5) + i) + i_1)) 1 0) (Zf (pb (st (of s (dif n 5) + i) + i_1)) (pc (st (of s (dif n 5) + i) + i_1)) 1 0)) p) * …
      refine sum_congr rfl fun k hk => ?_
      --> k : ℕ;  hk : k ∈ range (ln (st (of s (dif n 5) + i)))
      --> ⊢ ↑(cf (of s (dif n 5) + i) k) * prm n (st (of s (dif n 5) + i) + k) (pt p θ) = ↑(↑(cf (of s (dif n 5) + i) k • pr (Rf (dif n 5) (pa (st (of s (dif n 5) + i) + k)) 1 0) (Zf (pb (st (of s (dif n 5) + i) + k)) (pc (st (of s (dif n 5) + i) + k)) 1 0)) p) * …
      obtain ⟨-, a, b⟩ := pk H s3 (d6 n hn) (mem_range.1 hi) hk
      --> a : 0 < pa (st (of s (dif n 5) + i) + k);  b : 0 < pb (st (of s (dif n 5) + i) + k)
      rw [prm, sep, mono_pt]; simp [pr_RZ a b, Zf, pt, er]; ring
    rw [this]; generalize ((n:ℝ)-5)*θ = t; simp [rp, cos_add]; /-> t : ℝ  ⊢ … * ((cos t * cos α - sin t * sin α) * φ (pt p θ)) = (↑(F2 (dif n 5) (of s (dif n 5) + i)) p * cos t * cos α - ↑(F2 (dif n 5) (of s (dif n 5) + i)) p * sin t * sin α) * φ (pt p θ) -/ ring
  refine le_of_mul_le_mul_left (le_trans ?_ le) two_pi_pos
  --> ⊢ 2 * π * … ≤ ∑ n ∈ range 11, (∫ (p : ℝ × ℝ), ad eQ (u n 0) (u n 0) p ∂nu + ∫ (p : ℝ × ℝ), ad eQ (u n (π / 2)) (u n (π / 2)) p ∂nu)
  rw [MM, os_sum, mul_sum]; refine sum_le_sum fun n hn => le_trans (le_of_eq ?_) (add_le_add (sector H hs (d6 n hn) (hu n _).1) (sector H hs (d6 n hn) (hu n _).1))
  --> n : ℕ;  hn : n ∈ range 11  ⊢ (long)
  simp only [← mul_add, ← sum_add_distrib]; congr 1; refine sum_congr rfl fun i hi => ?_
  --> i : ℕ;  hi : i ∈ range (nf s (dif n 5))
  --> ⊢ ∑ q ∈ range (os s 11), hm s (os s n + i) q * rp (∫ (y : Space), (starRingEnd ℂ) (fo s (os s n + i) y) * ↑(φ y)) … = ∑ x ∈ range (nf s (dif n 5)), hh (of s (dif n 5) + i) (of s (dif n 5) + x) * ((ip (F2 (dif n 5) (of s (dif n 5) + i))) (u n 0 0) * (ip (F2 (dif n 5) (of s (dif n 5) + x))) (u n 0 0) + (ip (F2 (dif n 5) (of s (dif n 5) + i))) (u n (π / 2) 0) * (ip (F2 (dif n 5) (of s (dif n 5) + x))) (u n (π / 2) 0))
  rw [os_sum, sum_eq_single_of_mem n hn fun l hl ne => sum_eq_zero fun j hj => by simp [hm, la n hn i hi, la l hl j hj, ne.symm]]
  --> ⊢ ∑ x ∈ range (nf s (dif n 5)), hm s (os s n + i) (os s n + x) * rp … (∫ (y : Space), (starRingEnd ℂ) (fo s (os s n + x) y) * ↑(φ y)) = …
  refine sum_congr rfl fun j hj => ?_
  --> j : ℕ;  hj : j ∈ range (nf s (dif n 5))
  --> ⊢ hm s (os s n + i) (os s n + j) * rp … (∫ (y : Space), (starRingEnd ℂ) (fo s (os s n + j) y) * ↑(φ y)) = hh (of s (dif n 5) + i) (of s (dif n 5) + j) * (… * (ip (F2 (dif n 5) (of s (dif n 5) + j))) (u n 0 0) + … * (ip (F2 (dif n 5) (of s (dif n 5) + j))) (u n (π / 2) 0))
  simp [hm, la n hn i hi, la n hn j hj, ov n hn i hi, ov n hn j hj, rp]
end
noncomputable section
open Finset Real Numerics
section
variable {ι : Type} [Fintype ι] [DecidableEq ι]
lemma psd_pair (S Z : ι → ι → ℝ) (sy : ∀ p q, S p q = S q p) (hS : ∀ z : ι → ℝ, 0 ≤ ∑ p, ∑ r, z p * S p r * z r) (hZ : ∀ z : ι → ℝ, 0 ≤ ∑ p, ∑ r, z p * Z p r * z r) : 0 ≤ ∑ p, ∑ r, Z p r * S p r := by
  have : (Matrix.of S).PosSemidef := .of_dotProduct_mulVec_nonneg (by ext i j; simp [sy i j]) fun x => by simpa [dotProduct, Matrix.mulVec, mul_sum, mul_assoc] using hS x
  obtain ⟨m, v, h⟩ := Matrix.posSemidef_iff_eq_sum_vecMulVec.1 this
  --> m : ℕ;  v : Fin m → ι → ℝ;  h : Matrix.of S = ∑ i, Matrix.vecMulVec (v i) (star (v i))
  have e : ∀ p r, S p r = ∑ k, v k p * v k r := fun p r => by simpa [Matrix.sum_apply, Matrix.vecMulVec_apply] using congrFun₂ h p r
  refine (sum_nonneg (s := univ) fun k _ => hZ (v k)).trans_eq ?_
  --> ⊢ ∑ i, ∑ p, ∑ r, v i p * Z p r * v i r = ∑ p, ∑ r, Z p r * S p r
  simp only [e, mul_sum]; /-> ⊢ ∑ i, ∑ p, ∑ r, v i p * Z p r * v i r = ∑ x, ∑ x_1, ∑ i, Z x x_1 * (v i x * v i x_1) -/ exact sum_comm.trans <| sum_congr rfl fun _ _ => sum_comm.trans <| sum_congr rfl fun _ _ => sum_congr rfl fun _ _ => by ring
variable {γ : ι → ι → ℝ} {Γ : ι → ι → ι → ι → ℝ}
def ev (γ : ι → ι → ℝ) (Γ : ι → ι → ι → ι → ℝ) (c : ℝ) (h : ι → ι → ℝ) (X : ι → ι → ι → ι → ℝ) := 0 ≤ c + ∑ p, ∑ q, h p q * γ p q + ∑ p, ∑ q, ∑ r, ∑ s, X p q r s * Γ p q r s
lemma ev.add {c h X d k Y} (a : ev γ Γ c h X) (b : ev γ Γ d k Y) : ev γ Γ (c+d) (fun p q => h p q + k p q) fun p q r s => X p q r s + Y p q r s := by
  simp only [ev, add_mul, sum_add_distrib] at *; /-> a : 0 ≤ c + ∑ p, ∑ q, h p q * γ p q + ∑ p, ∑ q, ∑ r, ∑ s, X p q r s * Γ p q r s;  b : 0 ≤ d + ∑ p, ∑ q, k p q * γ p q + ∑ p, ∑ q, ∑ r, ∑ s, Y p q r s * Γ p q r s  ⊢ 0 ≤ c + d + (∑ x, ∑ x_1, h x x_1 * γ x x_1 + ∑ x, ∑ x_1, k x x_1 * γ x x_1) + (∑ x, ∑ x_1, ∑ x_2, ∑ x_3, X x x_1 x_2 x_3 * Γ x x_1 x_2 x_3 + ∑ x, ∑ x_1, ∑ x_2, ∑ x_3, Y x x_1 x_2 x_3 * Γ x x_1 x_2 x_3) -/ linarith
lemma ev.cg {c h X d k Y} (a : ev γ Γ c h X) (e1 : d = c) (e2 : ∀ p q, k p q = h p q) (e3 : ∀ p q r s, Y p q r s = X p q r s) : ev γ Γ d k Y := by rwa [e1, funext₂ e2, funext₂ fun p q => funext₂ (e3 p q)]
lemma ev.sum {κ} (t : Finset κ) {c : κ → ℝ} {h : κ → ι → ι → ℝ} {X : κ → ι → ι → ι → ι → ℝ} (a : ∀ k, ev γ Γ (c k) (h k) (X k)) : ev γ Γ (∑ k ∈ t, c k) (fun p q => ∑ k ∈ t, h k p q) fun p q r s => ∑ k ∈ t, X k p q r s := by
  induction t using Finset.cons_induction with
  --> ⊢ ev γ Γ (∑ k ∈ ∅, c k) (fun p q => ∑ k ∈ ∅, h k p q) fun p q r s => ∑ k ∈ ∅, X k p q r s
  | empty => simp [ev]
  --> k : κ;  h✝ : k ∉ t
  --> ih : ev γ Γ (∑ k ∈ t, c k) (fun p q => ∑ k ∈ t, h k p q) fun p q r s => ∑ k ∈ t, X k p q r s
  --> ⊢ ev γ Γ (∑ k ∈ cons k t h✝, c k) (fun p q => ∑ k ∈ cons k t h✝, h k p q) fun p q r s => ∑ k ∈ cons k t h✝, X k p q r s
  | cons k t _ ih => simp only [sum_cons]; /-> ⊢ ev γ Γ (c k + ∑ k ∈ t, c k) (fun p q => h k p q + ∑ k ∈ t, h k p q) fun p q r s => X k p q r s + ∑ k ∈ t, X k p q r s -/ exact (a k).add ih
lemma s12 (F : ι → ι → ι → ι → ℝ) : ∑ p, ∑ q, ∑ r, ∑ s, F p q r s = ∑ p, ∑ q, ∑ r, ∑ s, F q p r s := sum_comm
lemma s23 (F : ι → ι → ι → ι → ℝ) : ∑ p, ∑ q, ∑ r, ∑ s, F p q r s = ∑ p, ∑ q, ∑ r, ∑ s, F p r q s := sum_congr rfl fun _ _ => sum_comm
lemma s34 (F : ι → ι → ι → ι → ℝ) : ∑ p, ∑ q, ∑ r, ∑ s, F p q r s = ∑ p, ∑ q, ∑ r, ∑ s, F p q s r := sum_congr rfl fun _ _ => sum_congr rfl fun _ _ => sum_comm
lemma s3g (A : ι → ι → ℝ) : ∑ p, ∑ r, ∑ s, A p r * A p s * γ r s = ∑ r, ∑ s, (∑ p, A p r * A p s) * γ r s := by
  simp only [sum_mul]; /-> ⊢ ∑ p, ∑ r, ∑ s, A p r * A p s * γ r s = ∑ x, ∑ x_1, ∑ i, A i x * A i x_1 * γ x x_1 -/ exact sum_comm.trans <| sum_congr rfl fun _ _ => sum_comm
variable (R : RDM γ Γ)
include R
lemma RDM.e0 (A : ι → ι → ℝ) (b) : ev γ Γ (b^2) (fun p r => 2*(b*A p r) + ∑ q, A q p * A q r) fun p q r t => A r p * A q t := by
  have := R.G0 A b; rw [s3g, s12, s23] at this
  --> this : 0 ≤ b ^ 2 + 2 * b * ∑ p, ∑ r, A p r * γ p r + ∑ r, ∑ s, (∑ p, A p r * A p s) * γ r s + ∑ p, ∑ q, ∑ r, ∑ s, A r p * A q s * Γ p q r s
  simp only [ev, add_mul, sum_add_distrib, mul_assoc (2:ℝ), mul_assoc b, ← mul_sum _ _ b, ← mul_sum _ _ (2:ℝ)]; /-> ⊢ 0 ≤ b ^ 2 + (2 * (b * ∑ i, ∑ i_1, A i i_1 * γ i i_1) + ∑ x, ∑ x_1, (∑ q, A q x * A q x_1) * γ x x_1) + ∑ x, ∑ x_1, ∑ x_2, ∑ x_3, A x_2 x * A x_1 x_3 * Γ x x_1 x_2 x_3 -/ linarith
lemma RDM.e1 (A : ι → ι → ℝ) : ev γ Γ 0 (fun p r => 3*∑ q, A q p * A q r) fun p q r t => -(A r p * A q t) - 2*(A t p * A q r) := by
  have := R.G1 A; rw [s3g, s12, s23, s12 (fun p r q s => A p r * A q s * Γ r q s p), s23 (fun r p q s => A p r * A q s * Γ r q s p), s34 (fun r q p s => A p r * A q s * Γ r q s p)] at this
  --> this : 0 ≤ 3 * ∑ r, ∑ s, (∑ p, A p r * A p s) * γ r s - ∑ p, ∑ q, ∑ r, ∑ s, A r p * A q s * Γ p q r s - 2 * ∑ p, ∑ q, ∑ r, ∑ s, A s p * A q r * Γ p q r s
  simp only [ev, sub_mul, sum_sub_distrib, neg_mul, sum_neg_distrib, mul_assoc (2:ℝ), mul_assoc (3:ℝ), ← mul_sum _ _ (3:ℝ), ← mul_sum _ _ (2:ℝ)]; /-> ⊢ 0 ≤ 0 + 3 * ∑ i, ∑ i_1, (∑ q, A q i * A q i_1) * γ i i_1 + (-∑ x, ∑ x_1, ∑ x_2, ∑ x_3, A x_2 x * A x_1 x_3 * Γ x x_1 x_2 x_3 - 2 * ∑ i, ∑ i_1, ∑ i_2, ∑ i_3, A i_3 i * A i_1 i_2 * Γ i i_1 i_2 i_3) -/ linarith
lemma RDM.eI (z : ι → ℝ) : ev γ Γ (2*∑ p, z p^2) (fun p r => -(z p * z r)) fun _ _ _ _ => 0 := by
  obtain ⟨S, hS⟩ : ∃ S, S = ∑ p, z p^2 := ⟨_, rfl⟩
  have e : ∀ p r, ∑ q, z q * z p * (z q * z r) = S * (z p * z r) := fun p r => by rw [hS, sum_mul]; /-> p r : ι  ⊢ ∑ q, z q * z p * (z q * z r) = ∑ i, z i ^ 2 * (z p * z r) -/ exact sum_congr rfl fun _ _ => by ring
  have a := R.e0 (fun p r => z p * z r) (-2*S)
  --> a : ev γ Γ ((-2 * S) ^ 2) (fun p r => 2 * (-2 * S * (z p * z r)) + ∑ q, z q * z p * (z q * z r)) fun p q r t => z r * z p * (z q * z t)
  have : ev γ Γ (6*S*(2*S)) (fun p r => 6*S * -(z p * z r)) fun _ _ _ _ => 0 := (((a.add a).add a).add (R.e1 fun p r => z p * z r)).cg (by ring) (by intros; simp only [e]; ring) (by intros; /-> p✝ q✝ r✝ s✝ : ι  ⊢ 0 = z r✝ * z p✝ * (z q✝ * z s✝) + z r✝ * z p✝ * (z q✝ * z s✝) + z r✝ * z p✝ * (z q✝ * z s✝) + (-(z r✝ * z p✝ * (z q✝ * z s✝)) - 2 * (z s✝ * z p✝ * (z q✝ * z r✝))) -/ ring)
  --> this : ev γ Γ (6 * S * (2 * S)) (fun p r => 6 * S * -(z p * z r)) fun x x_1 x_2 x_3 => 0
  simp only [ev, zero_mul, sum_const_zero, add_zero, mul_assoc (6*S), ← mul_sum _ _ (6*S), ← mul_add, ← hS] at this ⊢
  --> this : 0 ≤ 6 * S * (2 * S + ∑ i, ∑ i_1, -(z i * z i_1) * γ i i_1)
  --> ⊢ 0 ≤ 2 * S + ∑ x, ∑ x_1, -(z x * z x_1) * γ x x_1
  rcases (show 0 ≤ S by rw [hS]; positivity).eq_or_lt with h | h
  --> h : 0 = S
  · have : ∀ p, z p = 0 := by simpa using (sum_eq_zero_iff_of_nonneg fun p _ => sq_nonneg (z p)).1 (h.trans hS).symm
    simp [this, ← h]
  --> h : 0 < S
  · exact nonneg_of_mul_nonneg_right this (by positivity)
lemma RDM.eP (Z : ι → ι → ℝ) (hZ : ∀ z : ι → ℝ, 0 ≤ ∑ p, ∑ r, z p * Z p r * z r) : ev γ Γ 0 Z fun _ _ _ _ => 0 := by simpa [ev] using psd_pair γ Z R.s1 R.pos hZ
lemma RDM.eC (Z : ι → ι → ℝ) (hZ : ∀ z : ι → ℝ, 0 ≤ ∑ p, ∑ r, z p * Z p r * z r) : ev γ Γ 0 (fun p r => 7*Z p r) fun p q r t => if q = t then -Z p r else 0 := by
  have := psd_pair (fun p r => 7*γ p r - ∑ q, Γ p q r q) Z (fun p r => by simp only [R.s1 p, R.s2 p]) (fun z => by
    --> z : ι → ℝ  ⊢ 0 ≤ ∑ p, ∑ r, z p * (7 * γ p r - ∑ q, Γ p q r q) * z r
    simp only [mul_sub, sub_mul, sum_sub_distrib, mul_left_comm _ (7:ℝ), mul_assoc (7:ℝ), ← mul_sum _ _ (7:ℝ)]; linarith [R.C z]) hZ
  --> this : 0 ≤ ∑ p, ∑ r, Z p r * (7 * γ p r - ∑ q, Γ p q r q)
  refine this.trans_eq ?_
  --> ⊢ ∑ p, ∑ r, Z p r * (7 * γ p r - ∑ q, Γ p q r q) = 0 + ∑ p, ∑ q, (fun p r => 7 * Z p r) p q * γ p q + ∑ p, ∑ q, ∑ r, ∑ s, (fun p q r t => if q = t then -Z p r else 0) p q r s * Γ p q r s
  simp only [zero_add, ← sum_add_distrib (s := univ) (f := fun p => ∑ q, 7*Z p q*γ p q)]; refine sum_congr rfl fun p _ => ?_
  --> p : ι;  x✝ : p ∈ univ
  --> ⊢ … = ∑ q, 7 * Z p q * γ p q + ∑ x, ∑ x_1, ∑ x_2, (if x = x_2 then -Z p x_1 else 0) * Γ p x x_1 x_2
  rw [sum_comm, ← sum_add_distrib]; refine sum_congr rfl fun r _ => ?_
  --> r : ι;  x✝ : r ∈ univ
  --> ⊢ … = 7 * Z p r * γ p r + ∑ x, ∑ x_1, (if x = x_1 then -Z p r else 0) * Γ p x r x_1
  simp [← mul_sum]; /-> ⊢ Z p r * (7 * γ p r - ∑ q, Γ p q r q) = 7 * Z p r * γ p r + -(Z p r * ∑ q, Γ p q r q) -/ ring
lemma RDM.eT {T : ℝ} (h : 0 ≤ T) : ev γ Γ (56*T) (fun p r => -(if p = r then 14*T else 0)) fun p q r t => if q = t then (if p = r then T else 0) else 0 := by
  simp [ev, ← mul_sum]; /-> ⊢ 0 ≤ 56 * T + -(14 * T * ∑ i, γ i i) + T * ∑ i, ∑ i_1, Γ i i_1 i i_1 -/ linarith [mul_nonneg h R.T]
end
lemma cert (H : Facts) {s} (hs : s < 2) {γ Γ} (R : RDM (ι := Fin (MM s)) γ Γ) :
    low s ≤ 8*eQ - 28*cS + ∑ p : Fin (MM s), ∑ q : Fin (MM s), hm s p q * γ p q + (∑ p : Fin (MM s), ∑ q : Fin (MM s), ∑ r : Fin (MM s), ∑ t : Fin (MM s), X1 s p q r t * Γ p q r t)/2 := by
  have o := fun p : Fin (MM s) => (H.orb3 s (by omega) p p.2).1
  --> o : ∀ (p : Fin (MM s)), om s ↑p < 11
  let A := fun (c : ℕ) (b : ℕ → ℕ) (L k : ℕ) (p r : Fin (MM s)) => if L = om s p+10-om s r then YF s c (Numerics.gi s (b p) (b r)) k else 0
  let Y := fun (c : ℕ) (b : ℕ → ℕ) (p r q t : Fin (MM s)) => if om s p+om s t = om s r+om s q then YT s c (Numerics.gi s (b p) (b r)) (Numerics.gi s (b q) (b t)) else 0
  let l := fun (b : ℕ → ℕ) (p r : Fin (MM s)) => if om s p = om s r then ∑ k ∈ range RK, Yb s k * YF s 0 (Numerics.gi s (b p) (b r)) k else 0
  have e : ∀ c b p r q t, ∑ k ∈ range 21 ×ˢ range RK, A c b k.1 k.2 p r * A c b k.1 k.2 q t = Y c b p r q t := by
    intro c b p r q t; have := o p; have := o r; have := o t
    --> c : ℕ;  b : ℕ → ℕ;  p r q t : Fin (MM s);  this✝¹ : om s ↑p < 11;  this✝ : om s ↑r < 11
    --> this : om s ↑t < 11
    rw [sum_product, sum_eq_single_of_mem (om s p+10-om s r) (mem_range.2 (by omega)) fun L _ h => by simp [A, h]]
    --> ⊢ ∑ y ∈ range RK, A c b (om s ↑p + 10 - om s ↑r, y).1 (om s ↑p + 10 - om s ↑r, y).2 p r * A c b (om s ↑p + 10 - om s ↑r, y).1 (om s ↑p + 10 - om s ↑r, y).2 q t = Y c b p r q t
    simp only [A, Y, if_true]; /-> ⊢ (∑ x ∈ range RK, YF s c (Numerics.gi s (b ↑p) (b ↑r)) x * if om s ↑p + 10 - om s ↑r = om s ↑q + 10 - om s ↑t then YF s c (Numerics.gi s (b ↑q) (b ↑t)) x else 0) = if om s ↑p + om s ↑t = om s ↑r + om s ↑q then YT s c (Numerics.gi s (b ↑p) (b ↑r)) (Numerics.gi s (b ↑q) (b ↑t)) else 0 -/ split_ifs <;> first | omega | rfl | simp
  have g0 : ∀ b, ev γ Γ (∑ k ∈ range RK, Yb s k^2) (fun p r => 2*l b p r + ∑ q, Y 0 b q p q r) fun p q r t => Y 0 b r p q t := fun b =>
    (ev.sum (range 21 ×ˢ range RK) fun k => R.e0 (A 0 b k.1 k.2) (if k.1 = 10 then Yb s k.2 else 0)).cg (by simp [sum_product]) (fun p r => by
      --> b : ℕ → ℕ;  p r : Fin (MM s)
      --> ⊢ 2 * l b p r + ∑ q, Y 0 b q p q r = ∑ k ∈ range 21 ×ˢ range RK, (2 * ((if k.1 = 10 then Yb s k.2 else 0) * A 0 b k.1 k.2 p r) + ∑ q, A 0 b k.1 k.2 q p * A 0 b k.1 k.2 q r)
      rw [sum_add_distrib, sum_comm, ← mul_sum]; simp only [e]; congr 2
      --> ⊢ l b p r = ∑ i ∈ range 21 ×ˢ range RK, (if i.1 = 10 then Yb s i.2 else 0) * A 0 b i.1 i.2 p r
      rw [sum_product, sum_eq_single_of_mem 10 (by simp) fun L _ h => by simp [h]]
      --> ⊢ l b p r = ∑ y ∈ range RK, (if (10, y).1 = 10 then Yb s (10, y).2 else 0) * A 0 b (10, y).1 (10, y).2 p r
      simp only [A, l, if_true]; split_ifs <;> first | omega | rfl | simp) fun _ _ _ _ => (e ..).symm
  have g1 : ∀ b, ev γ Γ 0 (fun p r => 3*∑ q, Y 1 b q p q r) fun p q r t => -Y 1 b r p q t - 2*Y 1 b t p q r := fun b =>
    (ev.sum (range 21 ×ˢ range RK) fun k => R.e1 (A 1 b k.1 k.2)).cg (by simp) (fun p r => by rw [← mul_sum, sum_comm]; simp only [e]) fun _ _ _ _ => by simp only [sum_sub_distrib, sum_neg_distrib, ← mul_sum, e]
  have y : ∀ c (p r q t : Fin (MM s)), YY s c p r q t = Y c id p r q t + Y c (bar s) p r q t := by intros; simp only [YY, Y]; /-> p✝ r✝ q✝ t✝ : Fin (MM s)  ⊢ (long) -/ split_ifs <;> simp
  have yl : ∀ p r : Fin (MM s), YL s p r = l id p r + l (bar s) p r := by intros; simp only [YL, l]; /-> p✝ r✝ : Fin (MM s)  ⊢ (if om s ↑p✝ = om s ↑r✝ then ∑ k ∈ range RK, Yb s k * YF s 0 (Numerics.gi s ↑p✝ ↑r✝) k + ∑ k ∈ range RK, Yb s k * YF s 0 (Numerics.gi s (bar s ↑p✝) (bar s ↑r✝)) k else 0) = (if om s ↑p✝ = om s ↑r✝ then ∑ k ∈ range RK, Yb s k * YF s 0 (Numerics.gi s (id ↑p✝) (id ↑r✝)) k else 0) + if om s ↑p✝ = om s ↑r✝ then ∑ k ∈ range RK, Yb s k * YF s 0 (Numerics.gi s (bar s ↑p✝) (bar s ↑r✝)) k else 0 -/ split_ifs <;> simp
  have : ev γ Γ ((8*eQ-28*cS-low s)/2) (fun p q => hm s p q/2) fun p q r t => X0 s p q r t := by
    refine ((((((((g0 id).add (g0 (bar s))).add (g1 id)).add (g1 (bar s))).add (R.eC _ (psd_fin (H.one s hs).1))).add (R.eP _ (psd_fin (H.one s hs).2))).add (R.eT (H.tT s hs))).add (ev.sum (range 6) fun k => R.eI fun p => IF s k p)).cg ?_ ?_ ?_
    --> ⊢ (8 * eQ - 28 * cS - low s) / 2 = ∑ k ∈ range RK, Yb s k ^ 2 + ∑ k ∈ range RK, Yb s k ^ 2 + 0 + 0 + 0 + 0 + 56 * tT s + ∑ k ∈ range 6, 2 * ∑ p, IF s k ↑p ^ 2
    · simp only [low, ← mul_sum, sum_range (n := MM s)]; /-> ⊢ (8 * eQ - 28 * cS - (8 * eQ - 28 * cS - 2 * (2 * ∑ k ∈ range RK, Yb s k ^ 2 + 56 * tT s + 2 * ∑ x ∈ range 6, ∑ i, IF s x ↑i ^ 2))) / 2 = … + 2 * ∑ x ∈ range 6, ∑ i, IF s x ↑i ^ 2 -/ ring
    · intro p r; simp only [sum_range (n := MM s), sum_neg_distrib, y, yl, sum_add_distrib, Fin.val_inj]; /-> p r : Fin (MM s)  ⊢ (long) -/ ring
    --> ⊢ ∀ (p q r s_1 : Fin (MM s)), X0 s ↑p ↑q ↑r ↑s_1 = ((Y 0 id r p q s_1 + Y 0 (bar s) r p q s_1 + (-Y 1 id r p q s_1 - 2 * Y 1 id s_1 p q r) + (-Y 1 (bar s) r p q s_1 - 2 * Y 1 (bar s) s_1 p q r) + if q = s_1 then -Zm s ↑p ↑r else 0) + 0 + if q = s_1 then if p = r then tT s else 0 else 0) + ∑ k ∈ range 6, 0
    · intro p q r t; simp only [X0, y, Fin.val_inj]; /-> p q r t : Fin (MM s)  ⊢ (long) -/ split_ifs <;> ring
  have sw : ∀ X : Fin (MM s) → Fin (MM s) → Fin (MM s) → Fin (MM s) → ℝ, ∑ p, ∑ q, ∑ r, ∑ t, X q p t r * Γ p q r t = ∑ p, ∑ q, ∑ r, ∑ t, X p q r t * Γ p q r t := fun X => by
    --> X : Fin (MM s) → Fin (MM s) → Fin (MM s) → Fin (MM s) → ℝ
    --> ⊢ ∑ p, ∑ q, ∑ r, ∑ t, X q p t r * Γ p q r t = ∑ p, ∑ q, ∑ r, ∑ t, X p q r t * Γ p q r t
    rw [s12, s34]; iterate 4 refine sum_congr rfl fun _ _ => ?_
    --> x✝⁷ : Fin (MM s);  x✝⁶ : x✝⁷ ∈ univ;  x✝⁵ : Fin (MM s);  x✝⁴ : x✝⁵ ∈ univ;  x✝³ : Fin (MM s)
    --> x✝² : x✝³ ∈ univ;  x✝¹ : Fin (MM s);  x✝ : x✝¹ ∈ univ
    --> ⊢ X x✝⁷ x✝⁵ x✝³ x✝¹ * Γ x✝⁵ x✝⁷ x✝¹ x✝³ = X x✝⁷ x✝⁵ x✝³ x✝¹ * Γ x✝⁷ x✝⁵ x✝³ x✝¹
    rw [R.sw]
  have tr : ∑ p : Fin (MM s), ∑ q : Fin (MM s), ∑ r : Fin (MM s), ∑ t : Fin (MM s), X0 s r t p q * Γ p q r t = ∑ p : Fin (MM s), ∑ q : Fin (MM s), ∑ r : Fin (MM s), ∑ t : Fin (MM s), X0 s p q r t * Γ p q r t := by
    rw [s23, s12, s34, s23]; iterate 4 refine sum_congr rfl fun _ _ => ?_
    --> x✝⁷ : Fin (MM s);  x✝⁶ : x✝⁷ ∈ univ;  x✝⁵ : Fin (MM s);  x✝⁴ : x✝⁵ ∈ univ;  x✝³ : Fin (MM s)
    --> x✝² : x✝³ ∈ univ;  x✝¹ : Fin (MM s);  x✝ : x✝¹ ∈ univ
    --> ⊢ X0 s ↑x✝⁷ ↑x✝⁵ ↑x✝³ ↑x✝¹ * Γ x✝³ x✝¹ x✝⁷ x✝⁵ = X0 s ↑x✝⁷ ↑x✝⁵ ↑x✝³ ↑x✝¹ * Γ x✝⁷ x✝⁵ x✝³ x✝¹
    rw [R.s2]
  simp only [X1, add_mul, sum_add_distrib]; rw [sw fun p q r t => X0 s p q r t, sw fun p q r t => X0 s r t p q, tr]
  --> ⊢ low s ≤ … + (∑ x, ∑ x_1, ∑ x_2, ∑ x_3, X0 s ↑x ↑x_1 ↑x_2 ↑x_3 * Γ x x_1 x_2 x_3 + ∑ p, ∑ q, ∑ r, ∑ t, X0 s ↑p ↑q ↑r ↑t * Γ p q r t + ∑ p, ∑ q, ∑ r, ∑ t, X0 s ↑p ↑q ↑r ↑t * Γ p q r t + ∑ p, ∑ q, ∑ r, ∑ t, X0 s ↑p ↑q ↑r ↑t * Γ p q r t) / 2
  simp only [ev, div_mul_eq_mul_div, ← sum_div] at this; /-> this : 0 ≤ (8 * eQ - 28 * cS - low s) / 2 + (∑ i, ∑ i_1, hm s ↑i ↑i_1 * γ i i_1) / 2 + ∑ x, ∑ x_1, ∑ x_2, ∑ x_3, X0 s ↑x ↑x_1 ↑x_2 ↑x_3 * Γ x x_1 x_2 x_3 -/ linarith only [this]
lemma dif_s (a b) : dif a b = dif b a := add_comm ..
lemma UU_tr (s p q r t) : UU s p q r t = UU s r t p q := by
  unfold UU; rw [dif_s, max_comm (oi s q), min_comm (oi s q), max_comm (oi s p), min_comm (oi s p)]; /-> ⊢ (if om s p + om s q = om s r + om s t then eF (11 * s + dif (om s r) (om s p)) (max (oi s t) (oi s q)) (min (oi s t) (oi s q)) (max (oi s r) (oi s p)) (min (oi s r) (oi s p)) else 0) = if om s r + om s t = om s p + om s q then eF (11 * s + dif (om s r) (om s p)) (max (oi s t) (oi s q)) (min (oi s t) (oi s q)) (max (oi s r) (oi s p)) (min (oi s r) (oi s p)) else 0 -/ exact if_congr eq_comm rfl rfl
lemma UU_sw (H : Facts) {s p q r t : ℕ} (hs : s < 3) (hp : p < MM s) (hq : q < MM s) (hr : r < MM s) (ht : t < MM s) : UU s p q r t = UU s q p t r := by
  apply Complex.ofReal_injective; rw [← (UU_eq H hs hp hq hr ht).2, ← (UU_eq H hs hq hp ht hr).2]
  --> ⊢ ∫ (x : Space × Space), (fun z => (starRingEnd ℂ) (fo s p z.1) * fo s r z.1 * ((starRingEnd ℂ) (fo s q z.2) * fo s t z.2) * ↑(gs s (‖z.1 - z.2‖ ^ 2))) x = ∫ (x : Space × Space), (fun z => (starRingEnd ℂ) (fo s q z.1) * fo s t z.1 * ((starRingEnd ℂ) (fo s p z.2) * fo s r z.2) * ↑(gs s (‖z.1 - z.2‖ ^ 2))) x
  refine (MeasureTheory.integral_prod_swap _).symm.trans ?_
  --> ⊢ ∫ (z : Space × Space), (starRingEnd ℂ) (fo s p z.swap.1) * fo s r z.swap.1 * ((starRingEnd ℂ) (fo s q z.swap.2) * fo s t z.swap.2) * ↑(gs s (‖z.swap.1 - z.swap.2‖ ^ 2)) ∂volume.prod volume = …
  congr 1; ext z; rw [norm_sub_rev]; simp only [Prod.fst_swap, Prod.snd_swap]; /-> z : Space × Space  ⊢ (starRingEnd ℂ) (fo s p z.2) * fo s r z.2 * ((starRingEnd ℂ) (fo s q z.1) * fo s t z.1) * ↑(gs s (‖z.1 - z.2‖ ^ 2)) = … -/ ring
lemma blk0 (n r) (U X B D : ℕ → ℕ → ℝ) (sx : ∀ i j, X i j = X j i) (hD : ∀ i j, D i j = ∑ k ∈ range r, B i k * B j k - X i j)
    (h : psd n fun i j => if j < i then 2*D i j else if i = j then D i j else 0)
    (g : psd r fun k l => (if k = l then 1 else 0) - ∑ i ∈ range n, B i k * ∑ j ∈ range n, U i j * B j l) (w : ℕ → ℝ) :
    ∃ x : ℕ → ℝ, ∑ i ∈ range n, ∑ j ∈ range n, w i * X i j * w j ≤ 2*∑ i ∈ range n, x i * w i - ∑ i ∈ range n, ∑ j ∈ range n, x i * U i j * x j := by
  have p : psd n D := fun x => by
    refine nonneg_of_mul_nonneg_right ((add_nonneg (h x) ((h x).trans_eq sum_comm)).trans_eq ?_) two_pos
    --> ⊢ ∑ i ∈ range n, ∑ j ∈ range n, x i * (fun i j => if j < i then 2 * D i j else if i = j then D i j else 0) i j * x j + ∑ y ∈ range n, ∑ x_1 ∈ range n, x x_1 * (fun i j => if j < i then 2 * D i j else if i = j then D i j else 0) x_1 y * x y = 2 * …
    simp only [← sum_add_distrib, mul_sum]; refine sum_congr rfl fun i hi => sum_congr rfl fun j hj => ?_
    --> i : ℕ;  hi : i ∈ range n;  j : ℕ;  hj : j ∈ range n
    --> ⊢ (x i * …) * x j + (x j * if i < j then 2 * D j i else if j = i then D j i else 0) * x i = 2 * (x i * D i j * x j)
    rw [show D j i = D i j by simp only [hD, sx i j, mul_comm]]; /-> ⊢ … + (x j * if i < j then 2 * D i j else if j = i then D i j else 0) * x i = 2 * (x i * D i j * x j) -/ split_ifs <;> first | omega | ring
  let y := fun k => ∑ i ∈ range n, B i k * w i
  refine ⟨fun i => ∑ k ∈ range r, B i k * y k, ?_⟩
  --> ⊢ … ≤ 2 * ∑ i ∈ range n, (fun i => ∑ k ∈ range r, B i k * y k) i * w i - ∑ i ∈ range n, ∑ j ∈ range n, (fun i => ∑ k ∈ range r, B i k * y k) i * U i j * (fun i => ∑ k ∈ range r, B i k * y k) j
  have a := p w; have b := g y
  simp only [hD, mul_sub, sub_mul, sum_sub_distrib] at a b
  --> a : 0 ≤ ∑ x ∈ range n, ∑ x_1 ∈ range n, (w x * ∑ k ∈ range r, B x k * B x_1 k) * w x_1 - ∑ x ∈ range n, ∑ x_1 ∈ range n, w x * X x x_1 * w x_1
  --> b : 0 ≤ ∑ x ∈ range r, ∑ x_1 ∈ range r, (y x * if x = x_1 then 1 else 0) * y x_1 - ∑ x ∈ range r, ∑ x_1 ∈ range r, (y x * ∑ i ∈ range n, B i x * ∑ j ∈ range n, U i j * B j x_1) * y x_1
  have e1 : ∑ i ∈ range n, (∑ k ∈ range r, B i k * y k) * w i = ∑ k ∈ range r, ∑ l ∈ range r, y k * (if k = l then 1 else 0) * y l := by
    simp only [sum_mul]; refine sum_comm.trans (sum_congr rfl fun k hk => ?_)
    --> k : ℕ;  hk : k ∈ range r
    --> ⊢ ∑ x ∈ range n, B x k * y k * w x = ∑ l ∈ range r, (y k * if k = l then 1 else 0) * y l
    simp only [mul_right_comm _ (y k), ← sum_mul]; /-> ⊢ (∑ i ∈ range n, B i k * w i) * y k = ∑ l ∈ range r, (y k * if k = l then 1 else 0) * y l -/ simp [mem_range.1 hk, y]
  have e2 : ∑ i ∈ range n, ∑ j ∈ range n, w i * (∑ k ∈ range r, B i k * B j k) * w j = ∑ i ∈ range n, (∑ k ∈ range r, B i k * y k) * w i := by
    simp only [y, sum_mul, mul_sum]; /-> ⊢ ∑ x ∈ range n, ∑ x_1 ∈ range n, ∑ i ∈ range r, w x * (B x i * B x_1 i) * w x_1 = ∑ x ∈ range n, ∑ x_1 ∈ range r, ∑ i ∈ range n, B x x_1 * (B i x_1 * w i) * w x -/ exact sum_congr rfl fun _ _ => sum_comm.trans <| sum_congr rfl fun _ _ => sum_congr rfl fun _ _ => by ring
  clear_value y
  have e3 : ∑ k ∈ range r, ∑ l ∈ range r, y k * (∑ i ∈ range n, B i k * ∑ j ∈ range n, U i j * B j l) * y l = ∑ i ∈ range n, ∑ j ∈ range n, (∑ k ∈ range r, B i k * y k) * U i j * ∑ k ∈ range r, B j k * y k := by
    simp only [sum_mul]; simp only [mul_sum, sum_mul]; simp only [sum_comm (s := range r) (t := range n)]
    --> ⊢ ∑ x ∈ range n, ∑ y_1 ∈ range n, ∑ x_1 ∈ range r, ∑ x_2 ∈ range r, y x_1 * (B x x_1 * (U x y_1 * B y_1 x_2)) * y x_2 = ∑ x ∈ range n, ∑ x_1 ∈ range n, ∑ x_2 ∈ range r, ∑ i ∈ range r, B x x_2 * y x_2 * U x x_1 * (B x_1 i * y i)
    iterate 4 refine sum_congr rfl fun _ _ => ?_
    --> x✝⁶ : x✝⁷ ∈ range n;  x✝⁴ : x✝⁵ ∈ range n;  x✝² : x✝³ ∈ range r;  x✝ : x✝¹ ∈ range r
    --> ⊢ y x✝³ * (B x✝⁷ x✝³ * (U x✝⁷ x✝⁵ * B x✝⁵ x✝¹)) * y x✝¹ = B x✝⁷ x✝³ * y x✝³ * U x✝⁷ x✝⁵ * (B x✝⁵ x✝¹ * y x✝¹)
    ring
  linarith only [a, b, e1, e2, e3]
def BK (K : ℕ → ℕ → ℕ → ℕ → ℝ) (s L c : ℕ) (x : ℕ → ℝ) := ∑ i ∈ range (nb s L), ∑ j ∈ range (nb s L), x i * (K (bp s L i) (bq s L i) (bp s L j) (bq s L j) + (-1)^c * K (bp s L i) (bq s L i) (bq s L j) (bp s L j)) * x j
lemma blk1 (H : Facts) {s c : ℕ} (hs : s < 2) (hc : c < 2) (L) (w : ℕ → ℝ) : ∃ x : ℕ → ℝ, L < 11 → BK (X1 s) s L c (fun i => bw s L i * w i) ≤ 2*∑ i ∈ range (nb s L), x i * w i - BK (UU s) s L c x := by
  by_cases hL : L < 11; swap; /-> hL : ¬L < 11 -/ exact ⟨0, fun h => absurd h hL⟩
  --> hL : L < 11
  have b := fun i (h : i ∈ range _) => H.blk s hs L hL i (mem_range.1 h)
  --> b : ∀ i ∈ range (nb s L), bp s L i < MM s ∧ bq s L i < MM s ∧ om s (bp s L i) + om s (bq s L i) = L + 10 ∧ rws (ro s L + i) = s ∧ rwL (ro s L + i) = L ∧ rwi (ro s L + i) = i
  have D := H.D s hs c hc (L/6) (by omega) (L%6) (by omega)
  --> D : (psd (nb s (L % 6 + 6 * (L / 6))) fun i j => if j < i then 2 * Db c s (L % 6 + 6 * (L / 6)) i j else if i = j then Db c s (L % 6 + 6 * (L / 6)) i j else 0) ∧ psd (brk c s (L % 6 + 6 * (L / 6))) fun k l => ↑(if k = l then 1 else 0) - ∑ i ∈ range (nb s (L % 6 + 6 * (L / 6))), BT c k (ro s (L % 6 + 6 * (L / 6)) + i) * UB c (ro s (L % 6 + 6 * (L / 6)) + i) l
  rw [Nat.mod_add_div] at D
  --> D : (psd (nb s L) fun i j => if j < i then 2 * Db c s L i j else if i = j then Db c s L i j else 0) ∧ psd (brk c s L) fun k l => ↑(if k = l then 1 else 0) - ∑ i ∈ range (nb s L), BT c k (ro s L + i) * UB c (ro s L + i) l
  obtain ⟨x, hx⟩ := blk0 (nb s L) (brk c s L) (Ub c s L) (Xb c s L) (fun i k => BB c (ro s L+i) k) (Db c s L) (fun i j => by unfold Xb X1; ring) (fun _ _ => rfl) D.1
    (fun y => (D.2 y).trans_eq (sum_congr rfl fun k _ => sum_congr rfl fun l hl => by
      --> y : ℕ → ℝ;  k : ℕ;  x✝ : k ∈ range (brk c s L);  l : ℕ;  hl : l ∈ range (brk c s L)
      --> ⊢ y k * (fun k l => ↑(if k = l then 1 else 0) - ∑ i ∈ range (nb s L), BT c k (ro s L + i) * UB c (ro s L + i) l) k l * y l = y k * (fun k l => (if k = l then 1 else 0) - ∑ i ∈ range (nb s L), BB c (ro s L + i) k * ∑ j ∈ range (nb s L), Ub c s L i j * BB c (ro s L + j) l) k l * y l
      push_cast; congr 3; refine sum_congr rfl fun i hi => ?_
      --> i : ℕ;  hi : i ∈ range (nb s L)
      --> ⊢ BT c k (ro s L + i) * UB c (ro s L + i) l = BB c (ro s L + i) k * ∑ j ∈ range (nb s L), Ub c s L i j * BB c (ro s L + j) l
      simp only [UB, b i hi, mem_range.1 hl, if_true, udot, BT, UT]; congr 1
      --> ⊢ ∑ x ∈ range (nb s L), (if x < nb s L then Ub c s L i x else 0) * BB c (ro s L + x) l = …
      exact sum_congr rfl fun j hj => by rw [if_pos (mem_range.1 hj)])) w
  --> x : ℕ → ℝ
  --> hx : ∑ i ∈ range (nb s L), ∑ j ∈ range (nb s L), w i * Xb c s L i j * w j ≤ 2 * ∑ i ∈ range (nb s L), x i * w i - ∑ i ∈ range (nb s L), ∑ j ∈ range (nb s L), x i * Ub c s L i j * x j
  exact ⟨x, fun _ => le_trans (le_of_eq (sum_congr rfl fun _ _ => sum_congr rfl fun _ _ => by unfold Xb; ring)) hx⟩
lemma blocks (H : Facts) {s} (hs : s < 2) (v : ℕ → ℕ → ℝ) : ∃ c : ℕ → ℕ → ℝ,
    ∑ p ∈ range (MM s), ∑ q ∈ range (MM s), v p q * ∑ r ∈ range (MM s), ∑ t ∈ range (MM s), v r t * X1 s p q r t ≤ 2*∑ p ∈ range (MM s), ∑ q ∈ range (MM s), c p q * v p q -
    ∑ p ∈ range (MM s), ∑ q ∈ range (MM s), c p q * ∑ r ∈ range (MM s), ∑ t ∈ range (MM s), c r t * UU s p q r t := by
  let P := fun L i => fl s L (bp s (dif L 10) i)
  let Q := fun L i => fl s L (bq s (dif L 10) i)
  have d : ∀ L ∈ range 21, dif L 10 < 11 := fun L h => by have := mem_range.1 h; unfold dif; /-> L : ℕ;  h : L ∈ range 21;  this : L < 21  ⊢ L - 10 + (10 - L) < 11 -/ omega
  have b := fun L hL i (h : i ∈ range _) => H.blk s hs _ (d L hL) i (mem_range.1 h)
  --> b : ∀ L ∈ range 21, ∀ i ∈ range (nb s (dif L 10)), bp s (dif L 10) i < MM s ∧ bq s (dif L 10) i < MM s ∧ om s (bp s (dif L 10) i) + om s (bq s (dif L 10) i) = dif L 10 + 10 ∧ rws (ro s (dif L 10) + i) = s ∧ rwL (ro s (dif L 10) + i) = dif L 10 ∧ rwi (ro s (dif L 10) + i) = i
  have B := H.bar s hs
  --> B : ∀ p < MM s, bar s p < MM s ∧ bar s (bar s p) = p ∧ oi s (bar s p) = oi s p ∧ om s (bar s p) + om s p = 10
  have pq : ∀ L ∈ range 21, ∀ i ∈ range (nb s (dif L 10)), P L i < MM s ∧ Q L i < MM s ∧ om s (P L i) + om s (Q L i) = L := by
    intro L hL i hi; obtain ⟨p, q, e, -⟩ := b L hL i hi
    --> L : ℕ;  hL : L ∈ range 21;  i : ℕ;  hi : i ∈ range (nb s (dif L 10));  p : bp s (dif L 10) i < MM s
    --> q : bq s (dif L 10) i < MM s;  e : om s (bp s (dif L 10) i) + om s (bq s (dif L 10) i) = dif L 10 + 10
    have := B _ p; have := B _ q; have : dif L 10 = (L-10)+(10-L) := rfl
    simp only [P, Q, fl]; /-> ⊢ (if L < 10 then bar s (bp s (dif L 10) i) else bp s (dif L 10) i) < MM s ∧ (if L < 10 then bar s (bq s (dif L 10) i) else bq s (dif L 10) i) < MM s ∧ om s (if L < 10 then bar s (bp s (dif L 10) i) else bp s (dif L 10) i) + om s (if L < 10 then bar s (bq s (dif L 10) i) else bq s (dif L 10) i) = L -/ split_ifs <;> omega
  let Rep := fun (c x y : ℕ → ℕ → ℝ) => ∀ F : ℕ → ℕ → ℝ, ∑ p ∈ range (MM s), ∑ q ∈ range (MM s), c p q * F p q = ∑ L ∈ range 21, ∑ i ∈ range (nb s (dif L 10)), ((x L i+y L i) * F (P L i) (Q L i) + (x L i-y L i) * F (Q L i) (P L i))
  let em := fun (a : ℕ → ℕ → ℝ) p q => ∑ L ∈ range 21, ∑ i ∈ range (nb s (dif L 10)), if P L i = p ∧ Q L i = q then a L i else 0
  have E : ∀ a F : ℕ → ℕ → ℝ, ∑ p ∈ range (MM s), ∑ q ∈ range (MM s), em a p q * F p q = ∑ L ∈ range 21, ∑ i ∈ range (nb s (dif L 10)), a L i * F (P L i) (Q L i) := by
    intro a F; rw [← sum_product']; simp only [em, sum_mul]
    --> a F : ℕ → ℕ → ℝ
    --> ⊢ ∑ x ∈ range (MM s) ×ˢ range (MM s), ∑ x_1 ∈ range 21, ∑ i ∈ range (nb s (dif x_1 10)), (if P x_1 i = x.1 ∧ Q x_1 i = x.2 then a x_1 i else 0) * F x.1 x.2 = …
    refine sum_comm.trans <| sum_congr rfl fun L hL => sum_comm.trans <| sum_congr rfl fun i hi => ?_
    --> L : ℕ;  hL : L ∈ range 21;  i : ℕ;  hi : i ∈ range (nb s (dif L 10))
    --> ⊢ ∑ x ∈ range (MM s) ×ˢ range (MM s), (if P L i = x.1 ∧ Q L i = x.2 then a L i else 0) * F x.1 x.2 = a L i * F (P L i) (Q L i)
    simp [sum_product, ite_and, pq L hL i hi]
  have E2 : ∀ a b F : ℕ → ℕ → ℝ, ∑ p ∈ range (MM s), ∑ q ∈ range (MM s), (em a p q + em b q p) * F p q = ∑ L ∈ range 21, ∑ i ∈ range (nb s (dif L 10)), (a L i * F (P L i) (Q L i) + b L i * F (Q L i) (P L i)) := by
    intro a b F; simp only [add_mul, sum_add_distrib]; /-> a b F : ℕ → ℕ → ℝ  ⊢ ∑ x ∈ range (MM s), ∑ x_1 ∈ range (MM s), em a x x_1 * F x x_1 + ∑ x ∈ range (MM s), ∑ x_1 ∈ range (MM s), em b x_1 x * F x x_1 = ∑ x ∈ range 21, ∑ x_1 ∈ range (nb s (dif x 10)), a x x_1 * F (P x x_1) (Q x x_1) + ∑ x ∈ range 21, ∑ x_1 ∈ range (nb s (dif x 10)), b x x_1 * F (Q x x_1) (P x x_1) -/ exact congrArg₂ (·+·) (E a F) (sum_comm.trans (E b fun p q => F q p))
  have QF : ∀ c x y, Rep c x y → ∀ K : ℕ → ℕ → ℕ → ℕ → ℝ, (∀ p q r t, om s p+om s q ≠ om s r+om s t → K p q r t = 0) →
      (∀ {p q r t}, p < MM s → q < MM s → r < MM s → t < MM s → K q p t r = K p q r t ∧ K (bar s p) (bar s q) (bar s r) (bar s t) = K p q r t) →
      ∑ p ∈ range (MM s), ∑ q ∈ range (MM s), c p q * ∑ r ∈ range (MM s), ∑ t ∈ range (MM s), c r t * K p q r t = ∑ L ∈ range 21, 2*(BK K s (dif L 10) 0 (x L) + BK K s (dif L 10) 1 (y L)) := by
    intro c x y r K z sy
    --> c x y : ℕ → ℕ → ℝ;  r : Rep c x y;  K : ℕ → ℕ → ℕ → ℕ → ℝ
    --> z : ∀ (p q r t : ℕ), om s p + om s q ≠ om s r + om s t → K p q r t = 0
    --> sy : ∀ {p q r t : ℕ}, p < MM s → q < MM s → r < MM s → t < MM s → K q p t r = K p q r t ∧ K (bar s p) (bar s q) (bar s r) (bar s t) = K p q r t
    rw [r]; refine sum_congr rfl fun L hL => ?_
    --> L : ℕ;  hL : L ∈ range 21
    --> ⊢ ∑ i ∈ range (nb s (dif L 10)), ((x L i + y L i) * ∑ r ∈ range (MM s), ∑ t ∈ range (MM s), c r t * K (P L i) (Q L i) r t + (x L i - y L i) * ∑ r ∈ range (MM s), ∑ t ∈ range (MM s), c r t * K (Q L i) (P L i) r t) = …
    rw [BK, BK, ← sum_add_distrib, mul_sum]; refine sum_congr rfl fun i hi => ?_
    --> i : ℕ;  hi : i ∈ range (nb s (dif L 10))  ⊢ (long)
    have := pq L hL i hi
    --> this : P L i < MM s ∧ Q L i < MM s ∧ om s (P L i) + om s (Q L i) = L  ⊢ (long)
    rw [r, r]
    iterate 2 rw [sum_eq_single_of_mem L hL fun M hM ne => sum_eq_zero fun j hj => by have := pq M hM j hj; rw [z _ _ _ _ (by omega), z _ _ _ _ (by omega)]; simp]
    simp only [mul_sum, ← sum_add_distrib]; refine sum_congr rfl fun j hj => ?_
    --> j : ℕ;  hj : j ∈ range (nb s (dif L 10))  ⊢ (long)
    have k := pq L hL j hj
    --> k : P L j < MM s ∧ Q L j < MM s ∧ om s (P L j) + om s (Q L j) = L  ⊢ (long)
    rw [(sy this.1 this.2.1 k.1 k.2.1).1, (sy this.1 this.2.1 k.2.1 k.1).1]
    obtain ⟨p, q, -⟩ := b L hL i hi; obtain ⟨p', q', -⟩ := b L hL j hj
    --> p : bp s (dif L 10) i < MM s;  q : bq s (dif L 10) i < MM s;  p' : bp s (dif L 10) j < MM s
    --> q' : bq s (dif L 10) j < MM s  ⊢ (long)
    simp only [P, Q, fl]; split_ifs
    --> h✝ : L < 10  ⊢ (long)
    · rw [(sy p q p' q').2, (sy p q q' p').2]; ring
    --> h✝ : ¬L < 10  ⊢ (long)
    · ring
  let w0 := fun L i => (v (P L i) (Q L i) + v (Q L i) (P L i))/2
  let w1 := fun L i => (v (P L i) (Q L i) - v (Q L i) (P L i))/2
  choose x hx using fun L => blk1 H hs (c := 0) (by omega) (dif L 10) (w0 L)
  --> x : ℕ → ℕ → ℝ
  --> hx : ∀ (L : ℕ), dif L 10 < 11 → (BK (X1 s) s (dif L 10) 0 fun i => bw s (dif L 10) i * w0 L i) ≤ 2 * ∑ i ∈ range (nb s (dif L 10)), x L i * w0 L i - BK (UU s) s (dif L 10) 0 (x L)
  choose y hy using fun L => blk1 H hs (c := 1) (by omega) (dif L 10) (w1 L)
  --> y : ℕ → ℕ → ℝ
  --> hy : ∀ (L : ℕ), dif L 10 < 11 → (BK (X1 s) s (dif L 10) 1 fun i => bw s (dif L 10) i * w1 L i) ≤ 2 * ∑ i ∈ range (nb s (dif L 10)), y L i * w1 L i - BK (UU s) s (dif L 10) 1 (y L)
  obtain ⟨c, rc⟩ : ∃ c, Rep c x y := ⟨_, E2 (fun L i => x L i+y L i) fun L i => x L i-y L i⟩
  have rv : Rep v (fun L i => bw s (dif L 10) i * w0 L i) fun L i => bw s (dif L 10) i * w1 L i := fun F => by
    --> F : ℕ → ℕ → ℝ
    --> ⊢ ∑ p ∈ range (MM s), ∑ q ∈ range (MM s), v p q * F p q = ∑ L ∈ range 21, ∑ i ∈ range (nb s (dif L 10)), (((fun L i => bw s (dif L 10) i * w0 L i) L i + (fun L i => bw s (dif L 10) i * w1 L i) L i) * F (P L i) (Q L i) + ((fun L i => bw s (dif L 10) i * w0 L i) L i - (fun L i => bw s (dif L 10) i * w1 L i) L i) * F (Q L i) (P L i))
    refine Eq.trans ?_ ((E2 (fun L => bw s (dif L 10)) (fun L => bw s (dif L 10)) fun p q => v p q * F p q).trans ?_) <;> refine sum_congr rfl fun p hp => sum_congr rfl fun q hq => ?_
    --> p : ℕ;  hp : p ∈ range (MM s);  q : ℕ;  hq : q ∈ range (MM s)
    --> ⊢ v p q * F p q = (em (fun L => bw s (dif L 10)) p q + em (fun L => bw s (dif L 10)) q p) * (v p q * F p q)
    · change _ = (hit s p q + hit s q p) * _; /-> ⊢ v p q * F p q = (hit s p q + hit s q p) * (v p q * F p q) -/ rw [H.hit s hs p (mem_range.1 hp) q (mem_range.1 hq), one_mul]
    --> p : ℕ;  hp : p ∈ range 21;  q : ℕ;  hq : q ∈ range (nb s (dif p 10))
    --> ⊢ bw s (dif p 10) q * (v (P p q) (Q p q) * F (P p q) (Q p q)) + bw s (dif p 10) q * (v (Q p q) (P p q) * F (Q p q) (P p q)) = (… p q + … p q) * F (P p q) (Q p q) + (… p q - … p q) * F (Q p q) (P p q)
    · simp only [w0, w1]; /-> ⊢ … = (bw s (dif p 10) q * ((v (P p q) (Q p q) + v (Q p q) (P p q)) / 2) + bw s (dif p 10) q * ((v (P p q) (Q p q) - v (Q p q) (P p q)) / 2)) * F (P p q) (Q p q) + (bw s (dif p 10) q * ((v (P p q) (Q p q) + v (Q p q) (P p q)) / 2) - bw s (dif p 10) q * ((v (P p q) (Q p q) - v (Q p q) (P p q)) / 2)) * F (Q p q) (P p q) -/ ring
  use c
  --> ⊢ ∑ p ∈ range (MM s), ∑ q ∈ range (MM s), v p q * ∑ r ∈ range (MM s), ∑ t ∈ range (MM s), v r t * X1 s p q r t ≤ 2 * ∑ p ∈ range (MM s), ∑ q ∈ range (MM s), c p q * v p q - ∑ p ∈ range (MM s), ∑ q ∈ range (MM s), c p q * ∑ r ∈ range (MM s), ∑ t ∈ range (MM s), c r t * UU s p q r t
  rw [QF _ _ _ rv, QF _ _ _ rc, rc, mul_sum, ← sum_sub_distrib]
  --> ⊢ ∑ L ∈ range 21, 2 * ((BK (X1 s) s (dif L 10) 0 fun i => bw s (dif L 10) i * w0 L i) + BK (X1 s) s (dif L 10) 1 fun i => bw s (dif L 10) i * w1 L i) ≤ ∑ x_1 ∈ range 21, (2 * ∑ i ∈ range (nb s (dif x_1 10)), ((x x_1 i + y x_1 i) * v (P x_1 i) (Q x_1 i) + (x x_1 i - y x_1 i) * v (Q x_1 i) (P x_1 i)) - 2 * (BK (UU s) s (dif x_1 10) 0 (x x_1) + BK (UU s) s (dif x_1 10) 1 (y x_1)))
  · refine sum_le_sum fun L hL => ?_
    --> L : ℕ;  hL : L ∈ range 21
    --> ⊢ … ≤ 2 * ∑ i ∈ range (nb s (dif L 10)), ((x L i + y L i) * v (P L i) (Q L i) + (x L i - y L i) * v (Q L i) (P L i)) - 2 * (BK (UU s) s (dif L 10) 0 (x L) + BK (UU s) s (dif L 10) 1 (y L))
    rw [sum_congr rfl (g := fun i => 2*(x L i*w0 L i + y L i*w1 L i)) fun i _ => by simp only [w0, w1]; ring, ← mul_sum, sum_add_distrib]
    --> ⊢ … ≤ 2 * (2 * (∑ x_1 ∈ range (nb s (dif L 10)), x L x_1 * w0 L x_1 + ∑ x ∈ range (nb s (dif L 10)), y L x * w1 L x)) - …
    linarith only [hx L (d L hL), hy L (d L hL)]
  --> ⊢ ∀ (p q r t : ℕ), om s p + om s q ≠ om s r + om s t → UU s p q r t = 0
  · intro p q r t h; /-> p q r t : ℕ;  h : om s p + om s q ≠ om s r + om s t -/ exact if_neg h
  --> ⊢ ∀ {p q r t : ℕ}, p < MM s → q < MM s → r < MM s → t < MM s → UU s q p t r = UU s p q r t ∧ UU s (bar s p) (bar s q) (bar s r) (bar s t) = UU s p q r t
  · intro p q r t hp hq hr ht; refine ⟨UU_sw H (by omega) hq hp ht hr, ?_⟩
    --> p q r t : ℕ;  hp : p < MM s;  hq : q < MM s;  hr : r < MM s;  ht : t < MM s
    --> ⊢ UU s (bar s p) (bar s q) (bar s r) (bar s t) = UU s p q r t
    have a := B p hp; have b := B q hq; have c := B r hr; have d := B t ht
    --> rc : Rep c✝ x y
    --> a : bar s p < MM s ∧ bar s (bar s p) = p ∧ oi s (bar s p) = oi s p ∧ om s (bar s p) + om s p = 10
    --> b : bar s q < MM s ∧ bar s (bar s q) = q ∧ oi s (bar s q) = oi s q ∧ om s (bar s q) + om s q = 10
    --> c : bar s r < MM s ∧ bar s (bar s r) = r ∧ oi s (bar s r) = oi s r ∧ om s (bar s r) + om s r = 10
    --> d : bar s t < MM s ∧ bar s (bar s t) = t ∧ oi s (bar s t) = oi s t ∧ om s (bar s t) + om s t = 10
    simp only [UU, a, b, c, d, show dif (om s (bar s p)) (om s (bar s r)) = dif (om s p) (om s r) by unfold dif; omega]; /-> ⊢ (if om s (bar s p) + om s (bar s q) = om s (bar s r) + om s (bar s t) then eF (11 * s + dif (om s p) (om s r)) (max (oi s q) (oi s t)) (min (oi s q) (oi s t)) (max (oi s p) (oi s r)) (min (oi s p) (oi s r)) else 0) = if om s p + om s q = om s r + om s t then eF (11 * s + dif (om s p) (om s r)) (max (oi s q) (oi s t)) (min (oi s q) (oi s t)) (max (oi s p) (oi s r)) (min (oi s p) (oi s r)) else 0 -/ exact if_congr (by omega) rfl rfl
  --> ⊢ ∀ (p q r t : ℕ), om s p + om s q ≠ om s r + om s t → X1 s p q r t = 0
  · have : ∀ p q r t, om s p+om s q ≠ om s r+om s t → X0 s p q r t = 0 := by
      intro p q r t h; clear * - h; unfold X0 YY Zm; /-> p q r t : ℕ;  h : om s p + om s q ≠ om s r + om s t  ⊢ (long) -/ grind
    intro p q r t h; simp (disch := omega) only [X1, this, add_zero]
  --> ⊢ ∀ {p q r t : ℕ}, p < MM s → q < MM s → r < MM s → t < MM s → X1 s q p t r = X1 s p q r t ∧ X1 s (bar s p) (bar s q) (bar s r) (bar s t) = X1 s p q r t
  · have y : ∀ c p q r t, p < MM s → q < MM s → r < MM s → t < MM s → YY s c (bar s p) (bar s q) (bar s r) (bar s t) = YY s c p q r t := by
      intro _ p q r t hp hq hr ht
      --> p q r t : ℕ;  hp : p < MM s;  hq : q < MM s;  hr : r < MM s;  ht : t < MM s
      --> ⊢ YY s c✝ (bar s p) (bar s q) (bar s r) (bar s t) = YY s c✝ p q r t
      have a := B p hp; have b := B q hq; have c := B r hr; have d := B t ht
      --> rc : Rep c✝¹ x y
      --> a : bar s p < MM s ∧ bar s (bar s p) = p ∧ oi s (bar s p) = oi s p ∧ om s (bar s p) + om s p = 10
      --> b : bar s q < MM s ∧ bar s (bar s q) = q ∧ oi s (bar s q) = oi s q ∧ om s (bar s q) + om s q = 10
      --> c : bar s r < MM s ∧ bar s (bar s r) = r ∧ oi s (bar s r) = oi s r ∧ om s (bar s r) + om s r = 10
      --> d : bar s t < MM s ∧ bar s (bar s t) = t ∧ oi s (bar s t) = oi s t ∧ om s (bar s t) + om s t = 10
      simp only [YY, a, b, c, d]; /-> ⊢ (if om s (bar s p) + om s (bar s t) = om s (bar s q) + om s (bar s r) then YT s c✝ (Numerics.gi s (bar s p) (bar s q)) (Numerics.gi s (bar s r) (bar s t)) + YT s c✝ (Numerics.gi s p q) (Numerics.gi s r t) else 0) = if om s p + om s t = om s q + om s r then YT s c✝ (Numerics.gi s p q) (Numerics.gi s r t) + YT s c✝ (Numerics.gi s (bar s p) (bar s q)) (Numerics.gi s (bar s r) (bar s t)) else 0 -/ exact if_congr (by omega) (add_comm ..) rfl
    have i : ∀ p q, p < MM s → q < MM s → (bar s p = bar s q ↔ p = q) := fun p q hp hq => ⟨fun h => by rw [← (B p hp).2.1, h, (B q hq).2.1], congrArg _⟩
    have z : ∀ p q, p < MM s → q < MM s → Zm s (bar s p) (bar s q) = Zm s p q := fun p q hp hq => by
      --> p q : ℕ;  hp : p < MM s;  hq : q < MM s  ⊢ Zm s (bar s p) (bar s q) = Zm s p q
      have a := B p hp; have b := B q hq; simp only [Zm, a, b]; /-> a : bar s p < MM s ∧ bar s (bar s p) = p ∧ oi s (bar s p) = oi s p ∧ om s (bar s p) + om s p = 10;  b : bar s q < MM s ∧ bar s (bar s q) = q ∧ oi s (bar s q) = oi s q ∧ om s (bar s q) + om s q = 10  ⊢ (if om s (bar s p) = om s (bar s q) then Zd (oi s p) (oi s q) else 0) = if om s p = om s q then Zd (oi s p) (oi s q) else 0 -/ exact if_congr (by omega) rfl rfl
    intro p q r t hp hq hr ht; refine ⟨by unfold X1; ring, ?_⟩
    --> p q r t : ℕ;  hp : p < MM s;  hq : q < MM s;  hr : r < MM s;  ht : t < MM s
    --> ⊢ X1 s (bar s p) (bar s q) (bar s r) (bar s t) = X1 s p q r t
    simp only [X1, X0, y, i, z, hp, hq, hr, ht]
lemma twobody (H : Facts) {s} (hs : s < 2) (h : 0 < MM s) : (OO H (show s < 3 by omega) h).TwoB (fun z => (gs s (‖z.1-z.2‖^2))⁻¹) fun p q r t => X1 s p q r t := by
  have k := fun z : Space × Space => (ker_ok H hs (norm_nonneg (z.1-z.2))).1
  --> k : ∀ (z : Space × Space), 1e-5 ≤ gs s (‖z.1 - z.2‖ ^ 2)
  refine Orb.bazley (OO H (show s < 3 by omega) h) (fun z => gs s (‖z.1-z.2‖^2)) (by fun_prop) (fun z => lt_of_lt_of_le (by norm_num) (k z)) _ 0.00001⁻¹ (fun z => gs_b H (by omega) (sq_nonneg _))
    (fun z => by rw [norm_inv]; exact inv_anti₀ (by norm_num) ((k z).trans (le_abs_self _))) (fun p q r t => UU s p q r t) _ (fun p q r t => ?_) fun v => ?_
  --> p q r t : Fin (MM s)
  --> ⊢ ∫ (z : Space × Space), (starRingEnd ℂ) ((OO H ⋯ h).f p z.1 * (OO H ⋯ h).f q z.2) * (↑(gs s (‖z.1 - z.2‖ ^ 2)) * ((OO H ⋯ h).f r z.1 * (OO H ⋯ h).f t z.2)) = ↑(UU s ↑p ↑q ↑r ↑t)
  · rw [← (UU_eq H (by omega) p.2 q.2 r.2 t.2).2]; congr 1; ext z; simp only [OO, map_mul]; /-> z : Space × Space  ⊢ (starRingEnd ℂ) (fo s (↑p) z.1) * (starRingEnd ℂ) (fo s (↑q) z.2) * (↑(gs s (‖z.1 - z.2‖ ^ 2)) * (fo s (↑r) z.1 * fo s (↑t) z.2)) = (starRingEnd ℂ) (fo s (↑p) z.1) * fo s (↑r) z.1 * ((starRingEnd ℂ) (fo s (↑q) z.2) * fo s (↑t) z.2) * ↑(gs s (‖z.1 - z.2‖ ^ 2)) -/ ring
  --> v : Fin (MM s) × Fin (MM s) → ℝ
  --> ⊢ ∃ c, ∑ p, ∑ q, v p * X1 s ↑p.1 ↑p.2 ↑q.1 ↑q.2 * v q ≤ 2 * ∑ p, c p * v p - ∑ p, ∑ q, c p * UU s ↑p.1 ↑p.2 ↑q.1 ↑q.2 * c q
  obtain ⟨c, hc⟩ := blocks H hs fun p q => if h : p < MM s ∧ q < MM s then v (⟨p, h.1⟩, ⟨q, h.2⟩) else 0
  --> c : ℕ → ℕ → ℝ
  use fun p => c p.1 p.2
  --> ⊢ … ≤ 2 * ∑ p, (fun p => c ↑p.1 ↑p.2) p * v p - ∑ p, ∑ q, (fun p => c ↑p.1 ↑p.2) p * UU s ↑p.1 ↑p.2 ↑q.1 ↑q.2 * (fun p => c ↑p.1 ↑p.2) q
  simp only [sum_range, Fin.is_lt, and_self, dite_true, Fin.eta] at hc
  --> hc : ∑ x, ∑ x_1, v (x, x_1) * ∑ x_2, ∑ x_3, v (x_2, x_3) * X1 s ↑x ↑x_1 ↑x_2 ↑x_3 ≤ 2 * ∑ x, ∑ x_1, c ↑x ↑x_1 * v (x, x_1) - ∑ i, ∑ i_1, c ↑i ↑i_1 * ∑ i_2, ∑ i_3, c ↑i_2 ↑i_3 * UU s ↑i ↑i_1 ↑i_2 ↑i_3
  simpa only [Fintype.sum_prod_type, mul_assoc, ← mul_sum, mul_comm (X1 ..), mul_comm (UU ..)] using hc
end
noncomputable section
open Finset Real Numerics MeasureTheory Filter Topology
def dd (ψ : XX → ℝ) (i k) (x : XX) := fderiv ℝ ψ x (Pi.single i (e3 k))
structure CS (ψ : XX → ℝ) : Prop where
  d : ContDiff ℝ (⊤ : ℕ∞) ψ
  s : HasCompactSupport ψ
lemma dd_c {ψ : XX → ℝ} (h : ContDiff ℝ (⊤ : ℕ∞) ψ) (i k) : Continuous (dd ψ i k) := (h.continuous_fderiv (by simp)).clm_apply continuous_const
lemma dd_d {ψ : XX → ℝ} (h : ContDiff ℝ (⊤ : ℕ∞) ψ) (i k x) : HasDerivAt (fun t : ℝ => ψ (x+t•(Pi.single i (e3 k) : XX))) (dd ψ i k x) 0 := (h.differentiable (by simp) x).hasFDerivAt.hasLineDerivAt _
def Ti (ψ : XX → ℝ) (i) := ∫ x, ∑ k, dd ψ i k x^2
def RI (f : XX → ℝ) (v : ℝ) := Integrable f ∧ ∫ x, f x = v
namespace RI
variable {f g : XX → ℝ} {v w : ℝ}
lemma mk' (h : Integrable f) : RI f (∫ x, f x) := ⟨h, rfl⟩
lemma sum {κ} (s : Finset κ) {f : κ → XX → ℝ} {v : κ → ℝ} (h : ∀ i, RI (f i) (v i)) : RI (fun x => ∑ i ∈ s, f i x) (∑ i ∈ s, v i) :=
  ⟨integrable_finset_sum _ fun i _ => (h i).1, by rw [integral_finset_sum _ fun i _ => (h i).1]; exact sum_congr rfl fun i _ => (h i).2⟩
lemma mul (h : RI f v) (c : ℝ) : RI (fun x => c * f x) (c * v) := ⟨h.1.const_mul _, by simp [integral_const_mul, h.2]⟩
lemma add (h : RI f v) (k : RI g w) : RI (fun x => f x + g x) (v + w) := ⟨h.1.add k.1, by simp [integral_add h.1 k.1, h.2, k.2]⟩
lemma sub (h : RI f v) (k : RI g w) : RI (fun x => f x - g x) (v - w) := ⟨h.1.sub k.1, by simp [integral_sub h.1 k.1, h.2, k.2]⟩
lemma cg (h : RI f v) (a : ∀ x, g x = f x) : RI g v := by rwa [funext a]
lemma le (h : RI f v) (k : RI g w) (a : ∀ᵐ x, f x ≤ g x) : v ≤ w := h.2 ▸ k.2 ▸ integral_mono_ae h.1 k.1 a
end RI
lemma ae_n (i) (R : Space) : ∀ᵐ x : XX, 0 < ‖x i - R‖ := (Measure.ae_eval_ne (fun _ : Fin 8 => (volume : Measure Space)) i R).mono fun x h => norm_pos_iff.2 (sub_ne_zero.2 h)
lemma ae_e {i j} (h : i ≠ j) : ∀ᵐ x : XX, 0 < ‖x i - x j‖ := …  -- left out, as it's proved elsewhere
namespace CS
variable {ψ : XX → ℝ} (C : CS ψ)
include C
lemma I {f : XX → ℝ} (c : Continuous f) (h : ∀ x, ψ x = 0 → (∀ i k, dd ψ i k x = 0) → f x = 0) : Integrable f :=
  c.integrable_of_hasCompactSupport (.intro C.s fun x hx => h x (image_eq_zero_of_notMem_tsupport hx) fun i k => by rw [dd, fderiv_of_notMem_tsupport ℝ hx]; /-> ⊢ 0 (Pi.single i (e3 k)) = 0 -/ rfl)
lemma M (f : XX → ℝ) (c : Continuous f := by fun_prop) : RI (fun x => f x * ψ x^2) (mean f ψ) := .mk' (C.I (c.mul (C.d.continuous.pow 2)) fun x h _ => by simp [h])
lemma T (i) : RI (fun x => ∑ k, dd ψ i k x^2) (Ti ψ i) := .mk' (C.I (by have := dd_c C.d; fun_prop) fun x _ h => by simp [h])
lemma hardy (i) (Y : XX → Space) (c : Continuous Y) (hY : ∀ x (t : ℝ) e, Y (x+t•(Pi.single i e : XX)) = Y x+t•e) : Integrable (fun x => 1/‖Y x‖^2 * ψ x^2) ∧ ∫ x, 1/‖Y x‖^2 * ψ x^2 ≤ 4*Ti ψ i := by
  have c0 := C.d.continuous; have c1 := dd_c C.d
  --> c0 : Continuous ψ;  c1 : ∀ (i : Fin 8) (k : Fin 3), Continuous (dd ψ i k)
  have a : ∀ δ : ℝ, 0 < δ → Integrable (fun x => ‖Y x‖^2/(‖Y x‖^2+δ)^2 * ψ x^2) ∧ ∫ x, ‖Y x‖^2/(‖Y x‖^2+δ)^2 * ψ x^2 ≤ 4*Ti ψ i := by
    intro δ h
    --> δ : ℝ;  h : 0 < δ
    have n : ∀ x, ‖Y x‖^2+δ ≠ 0 := fun x => by positivity
    obtain ⟨q, qc, hq⟩ : ∃ q : XX → ℝ, Continuous q ∧ ∀ x, q x = (‖Y x‖^2+δ)⁻¹ := ⟨_, Continuous.inv₀ (by fun_prop) n, fun _ => rfl⟩
    have m := C.M (fun x => ‖Y x‖^2/(‖Y x‖^2+δ)^2) (Continuous.div (by fun_prop) (by fun_prop) fun x => by positivity)
    --> m : RI (fun x => ‖Y x‖ ^ 2 / (‖Y x‖ ^ 2 + δ) ^ 2 * ψ x ^ 2) (mean (fun x => ‖Y x‖ ^ 2 / (‖Y x‖ ^ 2 + δ) ^ 2) ψ)
    have z : ∀ k, RI (fun x => (q x - 2*Y x k^2*q x^2)*ψ x^2 + 2*Y x k*q x*ψ x*dd ψ i k x) 0 := by
      intro k
      --> k : Fin 3
      have I : Integrable fun x => (q x - 2*Y x k^2*q x^2)*ψ x^2 + 2*Y x k*q x*ψ x*dd ψ i k x := C.I (by fun_prop) fun x h _ => by simp [h]
      refine ⟨I, ?_⟩
      --> ⊢ ∫ (x : XX), … x = 0
      simpa using integral_bilinear_hasLineDerivAt_right_eq_neg_left_of_integrable (μ := volume) (B := ContinuousLinearMap.mul ℝ ℝ) (f := fun _ : XX => 1) (f' := fun _ => 0) (g := fun x => Y x k*q x*ψ x^2) (g' := fun x => (q x - 2*Y x k^2*q x^2)*ψ x^2 + 2*Y x k*q x*ψ x*dd ψ i k x) (v := Pi.single i (e3 k))
        (by simp) (by simpa using I) (C.I (by fun_prop) fun x h _ => by simp [h]) (fun x _ => hasDerivAt_const (0:ℝ) (1:ℝ)) fun x _ => by
          --> x : XX;  x✝ : x ∈ tsupport fun x => 1
          --> ⊢ HasLineDerivAt ℝ (fun x => (Y x).ofLp k * q x * ψ x ^ 2) (… + …) x (Pi.single i (e3 k))
          simp only [HasLineDerivAt, hq, hY]
          --> ⊢ HasDerivAt (fun t => (Y x + t • e3 k).ofLp k * (‖Y x + t • e3 k‖ ^ 2 + δ)⁻¹ * ψ (x + t • Pi.single i (e3 k)) ^ 2) (((‖Y x‖ ^ 2 + δ)⁻¹ - 2 * (Y x).ofLp k ^ 2 * (‖Y x‖ ^ 2 + δ)⁻¹ ^ 2) * ψ x ^ 2 + 2 * (Y x).ofLp k * (‖Y x‖ ^ 2 + δ)⁻¹ * ψ x * dd ψ i k x) 0
          refine (((((hasDerivAt_id' (0:ℝ)).mul_const (e3 k k)).const_add (Y x k)).fun_mul (((((hasDerivAt_id' (0:ℝ)).smul_const (e3 k)).const_add (Y x)).norm_sq.add_const δ).fun_inv (by positivity))).fun_mul ((dd_d C.d i k x).fun_pow 2)).congr_deriv ?_
          --> ⊢ (1 * (e3 k).ofLp k * (‖Y x + 0 • e3 k‖ ^ 2 + δ)⁻¹ + ((Y x).ofLp k + 0 * (e3 k).ofLp k) * (-(2 * inner ℝ (Y x + 0 • e3 k) (1 • e3 k)) / (‖Y x + 0 • e3 k‖ ^ 2 + δ) ^ 2)) * ψ (x + 0 • Pi.single i (e3 k)) ^ 2 + ((Y x).ofLp k + 0 * (e3 k).ofLp k) * (‖Y x + 0 • e3 k‖ ^ 2 + δ)⁻¹ * (↑2 * ψ (x + 0 • Pi.single i (e3 k)) ^ (2 - 1) * dd ψ i k x) = … + …
          simp [EuclideanSpace.inner_single_right]; field_simp; /-> ⊢ ψ x * ((‖Y x‖ ^ 2 + δ + -((Y x).ofLp k ^ 2 * 2)) * ψ x + (‖Y x‖ ^ 2 + δ) * (Y x).ofLp k * 2 * dd ψ i k x) = ψ x * (ψ x * (‖Y x‖ ^ 2 + δ - (Y x).ofLp k ^ 2 * 2) + (‖Y x‖ ^ 2 + δ) * (Y x).ofLp k * 2 * dd ψ i k x) -/ ring
    refine ⟨m.1, (m.le (((C.T i).mul 4).add ((RI.sum univ z).mul 2)) (.of_forall fun x => ?_)).trans (by simp)⟩
    --> x : XX
    --> ⊢ … ≤ 4 * ∑ k, dd ψ i k x ^ 2 + 2 * ∑ i_1, ((q x - 2 * (Y x).ofLp i_1 ^ 2 * q x ^ 2) * ψ x ^ 2 + 2 * (Y x).ofLp i_1 * q x * ψ x * dd ψ i i_1 x)
    have e : q x = q x^2*(‖Y x‖^2+δ) := by rw [hq]; /-> ⊢ (‖Y x‖ ^ 2 + δ)⁻¹ = (‖Y x‖ ^ 2 + δ)⁻¹ ^ 2 * (‖Y x‖ ^ 2 + δ) -/ field_simp
    rw [div_eq_mul_inv, ← inv_pow, ← hq]
    --> ⊢ ‖Y x‖ ^ 2 * q x ^ 2 * ψ x ^ 2 ≤ …
    simp only [EuclideanSpace.norm_sq_eq, norm_eq_abs, sq_abs, Fin.sum_univ_three] at e ⊢
    --> e : q x = q x ^ 2 * ((Y x).ofLp 0 ^ 2 + (Y x).ofLp 1 ^ 2 + (Y x).ofLp 2 ^ 2 + δ)  ⊢ (long)
    have s := fun k => sq_nonneg (2*dd ψ i k x + Y x k*q x*ψ x)
    --> s : ∀ (k : Fin 3), 0 ≤ (2 * dd ψ i k x + (Y x).ofLp k * q x * ψ x) ^ 2  ⊢ (long)
    linear_combination s 0 + s 1 + s 2 - 6*ψ x^2*e + 6*mul_nonneg h.le (sq_nonneg (q x*ψ x))
  have b := fun n : ℕ => a (1/(n+1)) (by positivity)
  --> b : ∀ (n : ℕ), Integrable (fun x => ‖Y x‖ ^ 2 / (‖Y x‖ ^ 2 + 1 / (↑n + 1)) ^ 2 * ψ x ^ 2) volume ∧ ∫ (x : XX), ‖Y x‖ ^ 2 / (‖Y x‖ ^ 2 + 1 / (↑n + 1)) ^ 2 * ψ x ^ 2 ≤ 4 * Ti ψ i
  have t : ∀ x, Tendsto (fun n : ℕ => ‖Y x‖^2/(‖Y x‖^2+1/(n+1))^2 * ψ x^2) atTop (𝓝 (1/‖Y x‖^2 * ψ x^2)) := by
    intro x; apply Tendsto.mul_const; generalize ‖Y x‖^2 = s
    --> x : XX;  s : ℝ  ⊢ Tendsto (fun x => s / (s + 1 / (↑x + 1)) ^ 2) atTop (𝓝 (1 / s))
    by_cases h : s = 0; /-> h : s = 0 -/ simp [h]
    --> h : ¬s = 0
    rw [show 1/s = s/(s+0)^2 by rw [add_zero]; /-> ⊢ 1 / s = s / s ^ 2 -/ field_simp]
    --> ⊢ Tendsto (fun x => s / (s + 1 / (↑x + 1)) ^ 2) atTop (𝓝 (s / (s + 0) ^ 2))
    exact tendsto_const_nhds.div ((tendsto_const_nhds.add tendsto_one_div_add_atTop_nhds_zero_nat).pow 2) (by simpa)
  have l : ∫⁻ x, ENNReal.ofReal (1/‖Y x‖^2 * ψ x^2) ≤ ENNReal.ofReal (4*Ti ψ i) := by
    rw [lintegral_congr fun x => (ENNReal.tendsto_ofReal (t x)).liminf_eq.symm]
    --> ⊢ ∫⁻ (a : XX), liminf (fun a_1 => ENNReal.ofReal (‖Y a‖ ^ 2 / (‖Y a‖ ^ 2 + 1 / (↑a_1 + 1)) ^ 2 * ψ a ^ 2)) atTop ≤ ENNReal.ofReal (4 * Ti ψ i)
    refine (lintegral_liminf_le' fun n => (b n).1.aemeasurable.ennreal_ofReal).trans (liminf_le_of_frequently_le' (.of_forall fun n => ?_))
    --> n : ℕ
    --> ⊢ ∫⁻ (a : XX), ENNReal.ofReal (‖Y a‖ ^ 2 / (‖Y a‖ ^ 2 + 1 / (↑n + 1)) ^ 2 * ψ a ^ 2) ∂volume ≤ ENNReal.ofReal (4 * Ti ψ i)
    rw [← ofReal_integral_eq_lintegral_ofReal (b n).1 (.of_forall fun x => by positivity)]; /-> ⊢ ENNReal.ofReal (∫ (x : XX), ‖Y x‖ ^ 2 / (‖Y x‖ ^ 2 + 1 / (↑n + 1)) ^ 2 * ψ x ^ 2 ∂volume) ≤ ENNReal.ofReal (4 * Ti ψ i) -/ exact ENNReal.ofReal_le_ofReal (b n).2
  have p : 0 ≤ᵐ[volume] fun x => 1/‖Y x‖^2 * ψ x^2 := .of_forall fun x => by positivity
  have I : Integrable fun x => 1/‖Y x‖^2 * ψ x^2 := ⟨Measurable.aestronglyMeasurable (by fun_prop), (hasFiniteIntegral_iff_ofReal p).2 (l.trans_lt ENNReal.ofReal_lt_top)⟩
  rw [← ofReal_integral_eq_lintegral_ofReal I p] at l
  --> l : ENNReal.ofReal (∫ (x : XX), 1 / ‖Y x‖ ^ 2 * ψ x ^ 2) ≤ ENNReal.ofReal (4 * Ti ψ i)
  exact ⟨I, (ENNReal.ofReal_le_ofReal_iff (by unfold Ti; positivity)).1 l⟩
lemma coul (H : Facts) (i) (Y : XX → Space) (c : Continuous Y) (hY : ∀ x (t : ℝ) e, Y (x+t•(Pi.single i e : XX)) = Y x+t•e) : RI (fun x => 1/‖Y x‖ * ψ x^2) (mean (1/‖Y ·‖) ψ) ∧ mean (1/‖Y ·‖) ψ ≤ mean (fun x => gs 2 (‖Y x‖^2)) ψ + eta*(4*Ti ψ i) := by
  have c0 := C.d.continuous
  --> c0 : Continuous ψ
  obtain ⟨a, b⟩ := C.hardy i Y c hY
  --> a : Integrable (fun x => 1 / ‖Y x‖ ^ 2 * ψ x ^ 2) volume
  --> b : ∫ (x : XX), 1 / ‖Y x‖ ^ 2 * ψ x ^ 2 ≤ 4 * Ti ψ i
  have m := (C.M fun x => gs 2 (‖Y x‖^2)).add ((RI.mk' a).mul eta)
  --> m : RI (fun x => gs 2 (‖Y x‖ ^ 2) * ψ x ^ 2 + eta * (1 / ‖Y x‖ ^ 2 * ψ x ^ 2)) (mean (fun x => gs 2 (‖Y x‖ ^ 2)) ψ + eta * ∫ (x : XX), 1 / ‖Y x‖ ^ 2 * ψ x ^ 2)
  have p : ∀ x, 1/‖Y x‖ * ψ x^2 ≤ gs 2 (‖Y x‖^2) * ψ x^2 + eta*(1/‖Y x‖^2 * ψ x^2) := fun x => by
    --> x : XX  ⊢ 1 / ‖Y x‖ * ψ x ^ 2 ≤ gs 2 (‖Y x‖ ^ 2) * ψ x ^ 2 + eta * (1 / ‖Y x‖ ^ 2 * ψ x ^ 2)
    rcases (norm_nonneg (Y x)).eq_or_lt with h | h
    --> h : 0 = ‖Y x‖
    · simpa [← h] using mul_nonneg (gs_0 H 2 0) (sq_nonneg (ψ x))
    --> h : 0 < ‖Y x‖
    · linear_combination mul_le_mul_of_nonneg_right (v_up H h) (sq_nonneg (ψ x))
  have I := RI.mk' (m.1.mono' (f := fun x => 1/‖Y x‖ * ψ x^2) (Measurable.aestronglyMeasurable (by fun_prop)) (.of_forall fun x => by rw [norm_of_nonneg (by positivity)]; /-> x : XX  ⊢ 1 / ‖Y x‖ * ψ x ^ 2 ≤ gs 2 (‖Y x‖ ^ 2) * ψ x ^ 2 + eta * (1 / ‖Y x‖ ^ 2 * ψ x ^ 2) -/ exact p x))
  --> I : RI (fun x => 1 / ‖Y x‖ * ψ x ^ 2) (∫ (x : XX), 1 / ‖Y x‖ * ψ x ^ 2)
  exact ⟨I, (I.le m (.of_forall p)).trans (add_le_add le_rfl (mul_le_mul_of_nonneg_left b H.cst.1.le))⟩
lemma cn (H : Facts) (i R) : RI (fun x => 1/‖x i-R‖ * ψ x^2) (mean (fun x => 1/‖x i-R‖) ψ) ∧ mean (fun x => 1/‖x i-R‖) ψ ≤ mean (fun x => gs 2 (‖x i-R‖^2)) ψ + eta*(4*Ti ψ i) :=
  C.coul H i (· i-R) (by fun_prop) (by intros; simp; /-> x✝ : XX;  t✝ : ℝ  ⊢ x✝ i + t✝ • e✝ - R = x✝ i - R + t✝ • e✝ -/ abel)
lemma ce (H : Facts) {i j} (h : i ≠ j) : RI (fun x => 1/‖x i-x j‖ * ψ x^2) (mean (fun x => 1/‖x i-x j‖) ψ) ∧ mean (fun x => 1/‖x i-x j‖) ψ ≤ mean (fun x => gs 2 (‖x i-x j‖^2)) ψ + eta*(4*Ti ψ i) :=
  C.coul H i (fun x => x i-x j) (by fun_prop) (by intros; simp [h.symm]; /-> x✝ : XX;  t✝ : ℝ;  e✝ : Space  ⊢ x✝ i + t✝ • e✝ - x✝ j = x✝ i - x✝ j + t✝ • e✝ -/ abel)
lemma en (H : Facts) : (molecule 8 4 nuclei).energy ψ = ∑ i, (1/2*Ti ψ i - ∑ A ∈ range 3, nZ A * mean (fun x => 1/‖x i-ctr (nR A)‖) ψ) + 1/2*S2 (fun i j => mean (fun x => 1/‖x i-x j‖) ψ) + nuclearRepulsion nuclei * mean (fun _ => 1) ψ := by
  have e : ∀ i j, RI (fun x => 1/‖x i-x j‖ * ψ x^2) (mean (fun x => 1/‖x i-x j‖) ψ) := fun i j => by
    --> i j : Fin 8  ⊢ RI (fun x => 1 / ‖x i - x j‖ * ψ x ^ 2) (mean (fun x => 1 / ‖x i - x j‖) ψ)
    by_cases h : i = j; simp [h, RI, mean]; /-> h : ¬i = j -/ exact (C.ce H h).1
  refine ((((RI.sum univ fun i => ((C.T i).mul (1/2)).sub (RI.sum (range 3) fun A => (C.cn H i (ctr (nR A))).1.mul (nZ A))).add ((RI.sum univ fun i => RI.sum (univ.erase i) (e i)).mul (1/2))).add ((C.M fun _ => 1).mul _)).cg fun x => ?_).2
  --> x : XX
  --> ⊢ kinetic (molecule 8 4 nuclei).mass ψ x + (molecule 8 4 nuclei).potential x * ψ x ^ 2 = ∑ i, (1 / 2 * ∑ k, dd ψ i k x ^ 2 - ∑ i_1 ∈ range 3, nZ i_1 * (1 / ‖x i - ctr (nR i_1)‖ * ψ x ^ 2)) + 1 / 2 * ∑ i, ∑ i_1 ∈ univ.erase i, 1 / ‖x i - x i_1‖ * ψ x ^ 2 + nuclearRepulsion nuclei * (1 * ψ x ^ 2)
  have : ∑ i, ∑ j ∈ univ.erase i, 1/‖x i-x j‖ = 2*∑ i, ∑ j ∈ Iio i, 1/‖x i-x j‖ := by
    simp only [← filter_gt_eq_Iio, ← filter_ne, sum_filter, two_mul]; conv_rhs => arg 2; rw [sum_comm]
    --> ⊢ (∑ x_1, ∑ a, if x_1 ≠ a then 1 / ‖x x_1 - x a‖ else 0) = (∑ x_1, ∑ a, if a < x_1 then 1 / ‖x x_1 - x a‖ else 0) + ∑ y, ∑ x_1, if y < x_1 then 1 / ‖x x_1 - x y‖ else 0
    simp only [← sum_add_distrib]; refine sum_congr rfl fun i _ => sum_congr rfl fun j _ => ?_
    --> i : Fin 8;  x✝¹ : i ∈ univ;  j : Fin 8;  x✝ : j ∈ univ
    --> ⊢ (if i ≠ j then 1 / ‖x i - x j‖ else 0) = (if j < i then 1 / ‖x i - x j‖ else 0) + if i < j then 1 / ‖x j - x i‖ else 0
    rw [norm_sub_rev (x j)]; /-> ⊢ … = … + if i < j then 1 / ‖x i - x j‖ else 0 -/ split_ifs <;> first | omega | simp
  have n : ∀ i, (nuclei.map fun n => n.1/‖x i-n.2‖).sum = ∑ A ∈ range 3, nZ A * (1/‖x i-ctr (nR A)‖) := fun i => by simp [nuclei, sum_range_succ, nZ, nR, ctr, div_eq_mul_inv, add_assoc]
  simp only [molecule, kinetic, coulomb, n, ← mul_assoc (nZ _), ← sum_mul, this, sum_sub_distrib,  ← mul_sum _ _ (1/2:ℝ), dd]
  simp only [← sum_div]; ring
lemma v3 (k i) : RI (fun x => V3 k (x i) * ψ x^2) (∑ A ∈ range 3, nZ A * mean (fun x => gs k (‖x i-ctr (nR A)‖^2)) ψ) :=
  (RI.sum _ fun A => (C.M _).mul _).cg fun x => by simp only [V3, sum_mul, mul_assoc]
end CS
def Wp (x : XX) := 1/2*S2 (fun i j => gs 2 (‖x i-x j‖^2)) - ∑ i, V3 3 (x i) - EU
def ud (ψ : XX → ℝ) (x) := (1/2+14*eta)*∑ i, ∑ k, dd ψ i k x^2 + Wp x * ψ x^2
lemma CS.up (H : Facts) {ψ} (C : CS ψ) (n : ∫ x, ψ x^2 = 1) : (molecule 8 4 nuclei).energy ψ ≤ (∫ x, ud ψ x) + EU + nuclearRepulsion nuclei := by
  have a := (((((RI.sum univ C.T).mul (1/2+14*eta)).add ((RI.sum univ fun i => RI.sum (univ.erase i) fun j => C.M fun x => gs 2 (‖x i-x j‖^2)).mul (1/2))).sub (RI.sum univ (C.v3 3))).sub ((C.M fun _ => 1).mul EU)).cg (g := ud ψ) fun x => by
    --> x : XX
    --> ⊢ ud ψ x = (1 / 2 + 14 * eta) * ∑ i, ∑ k, dd ψ i k x ^ 2 + 1 / 2 * ∑ i, ∑ i_1 ∈ univ.erase i, gs 2 (‖x i - x i_1‖ ^ 2) * ψ x ^ 2 - ∑ i, V3 3 (x i) * ψ x ^ 2 - EU * (1 * ψ x ^ 2)
    simp only [ud, Wp, S2, ← sum_mul]; /-> ⊢ … + (1 / 2 * ∑ x_1, ∑ x_2 ∈ univ.erase x_1, gs 2 (‖x x_1 - x x_2‖ ^ 2) - ∑ i, V3 3 (x i) - EU) * ψ x ^ 2 = (1 / 2 + 14 * eta) * ∑ i, ∑ k, dd ψ i k x ^ 2 + 1 / 2 * ((∑ i, ∑ i_1 ∈ univ.erase i, gs 2 (‖x i - x i_1‖ ^ 2)) * ψ x ^ 2) - (∑ i, V3 3 (x i)) * ψ x ^ 2 - EU * (1 * ψ x ^ 2) -/ ring
  --> a : RI (ud ψ) ((1 / 2 + 14 * eta) * ∑ i, Ti ψ i + 1 / 2 * ∑ i, ∑ i_1 ∈ univ.erase i, mean (fun x => gs 2 (‖x i - x i_1‖ ^ 2)) ψ - ∑ i, ∑ A ∈ range 3, nZ A * mean (fun x => gs 3 (‖x i - ctr (nR A)‖ ^ 2)) ψ - EU * mean (fun x => 1) ψ)
  have b := S2_le fun i j h => (C.ce H h).2
  --> b : (S2 fun i j => mean (fun x => 1 / ‖x i - x j‖) ψ) ≤ S2 fun i j => mean (fun x => gs 2 (‖x i - x j‖ ^ 2)) ψ + eta * (4 * Ti ψ i)
  have c := sum_le_sum (s := univ) fun i _ => sum_le_sum (s := range 3) fun A _ => mul_le_mul_of_nonneg_left ((C.M fun x => gs 3 (‖x i-ctr (nR A)‖^2)).le (C.cn H i (ctr (nR A))).1 ((ae_n i _).mono fun x h => mul_le_mul_of_nonneg_right (v_lo H h) (sq_nonneg _))) (show 0 ≤ nZ A by unfold nZ; positivity)
  --> c : ∑ i, ∑ i_1 ∈ range 3, nZ i_1 * mean (fun x => gs 3 (‖x i - ctr (nR i_1)‖ ^ 2)) ψ ≤ ∑ i, ∑ i_1 ∈ range 3, nZ i_1 * mean (fun x => 1 / ‖x i - ctr (nR i_1)‖) ψ
  rw [C.en H, a.2, show mean (fun _ => 1) ψ = 1 by simpa [mean]]
  --> ⊢ (∑ i, (1 / 2 * Ti ψ i - ∑ A ∈ range 3, nZ A * mean (fun x => 1 / ‖x i - ctr (nR A)‖) ψ) + 1 / 2 * S2 fun i j => mean (fun x => 1 / ‖x i - x j‖) ψ) + nuclearRepulsion nuclei * 1 ≤ (1 / 2 + 14 * eta) * ∑ i, Ti ψ i + 1 / 2 * ∑ i, ∑ i_1 ∈ univ.erase i, mean (fun x => gs 2 (‖x i - x i_1‖ ^ 2)) ψ - ∑ i, ∑ A ∈ range 3, nZ A * mean (fun x => gs 3 (‖x i - ctr (nR A)‖ ^ 2)) ψ - EU * 1 + EU + nuclearRepulsion nuclei
  simp only [S2, sum_add_distrib, sum_sub_distrib, sum_const, card_erase_of_mem (mem_univ _), card_univ, Fintype.card_fin, nsmul_eq_mul, ← mul_sum] at b ⊢
  --> b : ∑ x, ∑ x_1 ∈ univ.erase x, mean (fun x_2 => 1 / ‖x_2 x - x_2 x_1‖) ψ ≤ ∑ x, ∑ x_1 ∈ univ.erase x, mean (fun x_2 => gs 2 (‖x_2 x - x_2 x_1‖ ^ 2)) ψ + ↑(8 - 1) * (eta * (4 * ∑ i, Ti ψ i))
  --> ⊢ 1 / 2 * ∑ i, Ti ψ i - ∑ x, ∑ A ∈ range 3, nZ A * mean (fun x_1 => 1 / ‖x_1 x - ctr (nR A)‖) ψ + 1 / 2 * ∑ x, ∑ x_1 ∈ univ.erase x, mean (fun x_2 => 1 / ‖x_2 x - x_2 x_1‖) ψ + nuclearRepulsion nuclei * 1 ≤ …
  push_cast at b; /-> b : … ≤ … + 7 * (eta * (4 * ∑ i, Ti ψ i)) -/ linarith only [b, c]
lemma Wp_b (H : Facts) : MemLp Wp ⊤ := by
  have g : ∀ k < 4, ∀ Y : XX → Space, Continuous Y → MemLp (fun x => gs k (‖Y x‖^2)) ⊤ := fun k hk Y c => memLp_top_of_bound (Continuous.aestronglyMeasurable (by fun_prop)) _ (.of_forall fun x => gs_b H hk (sq_nonneg _))
  exact (((memLp_finset_sum _ fun i _ => memLp_finset_sum _ fun j _ => g 2 (by omega) (fun x => x i-x j) (by fun_prop)).const_mul _).sub (memLp_finset_sum _ fun i _ => memLp_finset_sum _ fun A _ => (g 3 (by omega) (fun x => x i-ctr (nR A)) (by fun_prop)).const_mul _)).sub (memLp_top_const _)
lemma ud_I (H : Facts) {ψ} (a : MemLp ψ 2) (b : ∀ i k, MemLp (dd ψ i k) 2) : Integrable (ud ψ) :=
  ((integrable_finset_sum _ fun i _ => integrable_finset_sum _ fun k _ => (b i k).integrable_sq).const_mul _).add (a.integrable_sq.mul_of_top_right (Wp_b H))
lemma cutoff (H : Facts) {ψ : XX → ℝ} (d : ContDiff ℝ (⊤ : ℕ∞) ψ) (a : MemLp ψ 2) (b : ∀ i k, MemLp (dd ψ i k) 2) (P : Pauli 4 ψ) (neg : ∫ x, ud ψ x < 0) :
    ∃ φ, (molecule 8 4 nuclei).IsState φ ∧ (molecule 8 4 nuclei).energy φ ≤ EU + nuclearRepulsion nuclei := by
  obtain ⟨χ, X, χ0, χs⟩ : ∃ χ, CS χ ∧ χ 0 = 1 ∧ ∀ (x : XX) (σ : Equiv.Perm (Fin 8)), χ (x ∘ σ) = χ x := by
    let β : ContDiffBump (0 : Space) := default
    refine ⟨fun x => ∏ i, β (x i), ⟨contDiff_prod fun i _ => β.contDiff.comp (contDiff_apply ..), .intro (isCompact_univ_pi fun _ => β.hasCompactSupport) fun x hx => ?_⟩, ?_, fun x σ => Equiv.prod_comp σ fun i => β (x i)⟩
    --> x : XX;  hx : x ∉ Set.univ.pi fun x => tsupport ↑β  ⊢ ∏ i, ↑β (x i) = 0
    · obtain ⟨i, h⟩ := not_forall.1 (mt Set.mem_univ_pi.2 hx); /-> i : Fin 8;  h : x i ∉ tsupport ↑β -/ exact prod_eq_zero (mem_univ i) (image_eq_zero_of_notMem_tsupport h)
    --> ⊢ (fun x => ∏ i, ↑β (x i)) 0 = 1
    · simp [β.one_of_mem_closedBall (Metric.mem_closedBall_self β.rIn_pos.le)]
  have c0 := X.d.continuous; have c1 := dd_c X.d; have c2 := d.continuous; have c3 := dd_c d
  --> c0 : Continuous χ;  c1 : ∀ (i : Fin 8) (k : Fin 3), Continuous (dd χ i k);  c2 : Continuous ψ
  --> c3 : ∀ (i : Fin 8) (k : Fin 3), Continuous (dd ψ i k)
  have c4 : Continuous Wp := by unfold Wp S2 V3; /-> ⊢ Continuous fun x => 1 / 2 * ∑ i, ∑ j ∈ univ.erase i, (fun i j => gs 2 (‖x i - x j‖ ^ 2)) i j - ∑ i, ∑ A ∈ range 3, nZ A * gs 3 (‖x i - ctr (nR A)‖ ^ 2) - EU -/ fun_prop
  obtain ⟨B, hB⟩ := c0.bounded_above_of_compact_support X.s
  --> B : ℝ;  hB : ∀ (x : XX), ‖χ x‖ ≤ B
  choose D hD using fun i k => (c1 i k).bounded_above_of_compact_support (X.s.fderiv_apply ℝ _)
  --> D : Fin 8 → Fin 3 → ℝ;  hD : ∀ (i : Fin 8) (k : Fin 3) (x : XX), ‖dd χ i k x‖ ≤ D i k
  have sm : ∀ t : ℝ, ContDiff ℝ (⊤ : ℕ∞) fun x => χ (t•x) * ψ x := fun t => (X.d.comp (contDiff_const_smul t)).mul d
  have e : ∀ (t : ℝ) i k x, dd (fun x => χ (t•x) * ψ x) i k x = t * dd χ i k (t•x) * ψ x + χ (t•x) * dd ψ i k x := by
    intro t i k x
    --> t : ℝ;  i : Fin 8;  k : Fin 3;  x : XX
    refine ((dd_d (sm t) i k x).unique (((X.d.differentiable (by simp) _).hasFDerivAt.comp_hasDerivAt (0:ℝ) ((((hasDerivAt_id' (0:ℝ)).smul_const (Pi.single i (e3 k) : XX)).const_add x).const_smul t)).fun_mul (dd_d d i k x))).trans ?_
    --> ⊢ (fderiv ℝ χ ((t • fun x_1 => x + x_1 • Pi.single i (e3 k)) 0)) (t • 1 • Pi.single i (e3 k)) * ψ (x + 0 • Pi.single i (e3 k)) + (χ ∘ (t • fun x_1 => x + x_1 • Pi.single i (e3 k))) 0 * dd ψ i k x = …
    simp [dd]
  have ct : ContinuousAt (fun t : ℝ => ∫ x, ud (fun x => χ (t•x) * ψ x) x) 0 := by
    simp only [ud, e]
    --> ⊢ ContinuousAt (fun t => ∫ (x : XX), (1 / 2 + 14 * eta) * ∑ x_1, ∑ x_2, (t * dd χ x_1 x_2 (t • x) * ψ x + χ (t • x) * dd ψ x_1 x_2 x) ^ 2 + Wp x * (χ (t • x) * ψ x) ^ 2) 0
    refine continuousAt_of_dominated (bound := fun x => ‖1/2+14*eta‖*∑ i, ∑ k, (1*D i k*‖ψ x‖+B*‖dd ψ i k x‖)^2 + ‖Wp x‖*(B*‖ψ x‖)^2) (.of_forall fun t => Continuous.aestronglyMeasurable (by fun_prop)) ?_ ?_ (.of_forall fun x => Continuous.continuousAt (by fun_prop))
    --> ⊢ ∀ᶠ (x : ℝ) in 𝓝 0, ∀ᵐ (a : XX), ‖(1 / 2 + 14 * eta) * ∑ x_1, ∑ x_2, (x * dd χ x_1 x_2 (x • a) * ψ a + χ (x • a) * dd ψ x_1 x_2 a) ^ 2 + Wp a * (χ (x • a) * ψ a) ^ 2‖ ≤ ‖1 / 2 + 14 * eta‖ * ∑ i, ∑ k, (1 * D i k * ‖ψ a‖ + B * ‖dd ψ i k a‖) ^ 2 + ‖Wp a‖ * (B * ‖ψ a‖) ^ 2
    · filter_upwards [Metric.closedBall_mem_nhds (0:ℝ) one_pos] with t ht
      --> t : ℝ;  ht : t ∈ Metric.closedBall 0 1
      --> ⊢ ∀ᵐ (a : XX), ‖(1 / 2 + 14 * eta) * ∑ x, ∑ x_1, (t * dd χ x x_1 (t • a) * ψ a + χ (t • a) * dd ψ x x_1 a) ^ 2 + Wp a * (χ (t • a) * ψ a) ^ 2‖ ≤ …
      have q : ∀ {a b : ℝ}, ‖a‖ ≤ b → ‖a^2‖ ≤ b^2 := fun h => by rw [norm_pow]; /-> h : ‖a✝‖ ≤ b✝  ⊢ ‖a✝‖ ^ 2 ≤ b✝ ^ 2 -/ gcongr
      exact .of_forall fun x => norm_add_le_of_le (norm_mul_le_of_le le_rfl (norm_sum_le_of_le _ fun i _ => norm_sum_le_of_le _ fun k _ => q (norm_add_le_of_le (norm_mul_le_of_le (norm_mul_le_of_le (mem_closedBall_zero_iff.1 ht) (hD ..)) le_rfl) (norm_mul_le_of_le (hB _) le_rfl)))) (norm_mul_le_of_le le_rfl (q (norm_mul_le_of_le (hB _) le_rfl)))
    --> ⊢ Integrable (fun x => ‖1 / 2 + 14 * eta‖ * ∑ i, ∑ k, (1 * D i k * ‖ψ x‖ + B * ‖dd ψ i k x‖) ^ 2 + ‖Wp x‖ * (B * ‖ψ x‖) ^ 2) volume
    · exact ((integrable_finset_sum _ fun i _ => integrable_finset_sum _ fun k _ => ((a.norm.const_mul _).add ((b i k).norm.const_mul _)).integrable_sq).const_mul _).add ((a.norm.const_mul _).integrable_sq.mul_of_top_right (Wp_b H).norm)
  obtain ⟨t, t0, ht⟩ := (ct.eventually (gt_mem_nhds (show _ < (0:ℝ) by simpa [χ0] using neg))).exists_gt
  --> t : ℝ;  t0 : 0 < t;  ht : ∫ (x : XX), ud (fun x => χ (t • x) * ψ x) x < 0
  obtain ⟨φ, C, p, h⟩ : ∃ φ, CS φ ∧ Pauli 4 φ ∧ ∫ x, ud φ x < 0 := ⟨_, ⟨sm t, (X.s.comp_smul t0.ne').mul_right⟩, fun i j a b x => by
    --> i j : Fin 8;  a : i ≠ j;  b : ↑i < 4 ↔ ↑j < 4;  x : Fin 8 → Space
    --> ⊢ (fun x => χ (t • x) * ψ x) (x ∘ ⇑(Equiv.swap i j)) = -(fun x => χ (t • x) * ψ x) x
    simp only [P i j a b x, mul_neg, ← χs (t•x) (Equiv.swap i j)]; rfl, ht⟩
  have N : 0 < ∫ x, φ x^2 := by
    obtain ⟨x, hx⟩ : ∃ x, φ x ≠ 0 := by
      by_contra! z; rw [funext z] at h; /-> h : ∫ (x : XX), ud (fun x => 0) x < 0;  z : ∀ (x : XX), φ x = 0  ⊢ False -/ simp [ud, dd] at h
    exact integral_pos_of_integrable_nonneg_nonzero (C.d.continuous.pow 2) (by simpa using (C.M fun _ => 1).1) (fun x => sq_nonneg _) (pow_ne_zero 2 hx)
  obtain ⟨c, n⟩ : ∃ c : ℝ, ∫ x, (c*φ x)^2 = 1 := ⟨(√(∫ x, φ x^2))⁻¹, by simp only [mul_pow, integral_const_mul, inv_pow, sq_sqrt N.le, inv_mul_cancel₀ N.ne']⟩
  have K : CS fun x => c*φ x := ⟨contDiff_const.mul C.d, C.s.mul_left⟩
  refine ⟨_, ⟨K.d, K.s, fun i j a b x => by simp only [p i j a b x, mul_neg], n⟩, (K.up H n).trans ?_⟩
  --> ⊢ (∫ (x : XX), ud (fun x => c * φ x) x) + EU + nuclearRepulsion nuclei ≤ EU + nuclearRepulsion nuclei
  have : ∀ x, ud (fun x => c*φ x) x = c^2*ud φ x := fun x => by
    --> x : XX  ⊢ ud (fun x => c * φ x) x = c ^ 2 * ud φ x
    simp only [ud, fun (i : Fin 8) (k : Fin 3) => (dd_d K.d i k x).unique ((dd_d C.d i k x).const_mul c), mul_pow, ← mul_sum]; /-> ⊢ (1 / 2 + 14 * eta) * (c ^ 2 * ∑ i, ∑ i_1, dd φ i i_1 x ^ 2) + Wp x * (c ^ 2 * φ x ^ 2) = c ^ 2 * ((1 / 2 + 14 * eta) * ∑ i, ∑ k, dd φ i k x ^ 2 + Wp x * φ x ^ 2) -/ ring
  simp only [this, integral_const_mul]; /-> ⊢ (c ^ 2 * ∫ (a : XX), ud φ a) + EU + nuclearRepulsion nuclei ≤ EU + nuclearRepulsion nuclei -/ nlinarith only [h, sq_nonneg c]
end
noncomputable section
open Finset Real Numerics MeasureTheory ComplexConjugate Function
lemma HI.re {f : XX → ℂ} {v} (h : HI f v) : RI (fun x => (f x).re) v := ⟨h.1.re, (integral_re h.1).trans (by simp [h.2])⟩
lemma HI.prod {g : Fin 8 → Space → ℂ} {v : Fin 8 → ℝ} (h : ∀ l, HI (g l) (v l)) : HI (fun x : XX => ∏ l, g l (x l)) (∏ l, v l) :=
  ⟨Integrable.fintype_prod fun l => (h l).1, by rw [integral_fintype_prod_volume_eq_prod]; /-> ⊢ ∏ i, ∫ (x : Space), g i x = ↑(∏ l, v l) -/ simp [fun l => (h l).2]⟩
lemma pe1 {M} [CommMonoid M] (s : Finset (Fin 8)) {i} (h : i ∈ s) (a b : Fin 8 → M) : ∏ l ∈ s, (if l = i then a l else b l) = a i * ∏ l ∈ s.erase i, b l := by
  rw [← mul_prod_erase _ _ h, if_pos rfl]; congr 1; /-> ⊢ (∏ x ∈ s.erase i, if x = i then a x else b x) = ∏ l ∈ s.erase i, b l -/ exact prod_congr rfl fun l h => if_neg (ne_of_mem_erase h)
lemma HI.p1 {g : Fin 8 → Space → ℂ} {v : Fin 8 → ℝ} (h : ∀ l, HI (g l) (v l)) (i) {f : Space → ℂ} {w} (k : HI f w) : HI (fun x : XX => f (x i) * ∏ l ∈ univ.erase i, g l (x l)) (w * ∏ l ∈ univ.erase i, v l) := by
  simpa only [pe1 _ (mem_univ i)] using HI.prod (g := fun l y => if l = i then f y else g l y) (v := fun l => if l = i then w else v l) fun l => by split_ifs; exact k; /-> l : Fin 8;  h✝ : ¬l = i  ⊢ HI (fun y => g l y) (v l) -/ exact h l
lemma HI.p2 {g : Fin 8 → Space → ℂ} {v : Fin 8 → ℝ} (h : ∀ l, HI (g l) (v l)) {i j} (e : j ∈ univ.erase i) {K : Space × Space → ℝ} (c : Continuous K) {C} (b : ∀ z, ‖K z‖ ≤ C) {w} (k : HI (fun z : Space × Space => g i z.1 * g j z.2 * K z) w) :
    RI (fun x => ((∏ l, g l (x l)) * K (x i, x j)).re) (w * ∏ l ∈ (univ.erase i).erase j, v l) := by
  have ne := (ne_of_mem_erase e).symm
  --> ne : i ≠ j
  obtain ⟨n, -, hn⟩ := exists_n
  --> n : Space → ℝ;  hn : ∫ (x : Space), n x = 1
  have N : HI (fun y => (n y : ℂ)) 1 := ⟨(integrable_of_integral_eq_one hn).ofReal, by rw [integral_complex_ofReal, hn]⟩
  have P := (HI.p1 (g := fun l y => if l = j then w * n y else g l y) (v := fun l => if l = j then w*1 else v l) (fun l => by split_ifs; exact N.mul w; exact h l) i N).re
  --> P : RI (fun x => (↑(n (x i)) * ∏ l ∈ univ.erase i, if l = j then ↑w * ↑(n (x l)) else g l (x l)).re) (1 * ∏ l ∈ univ.erase i, if l = j then w * 1 else v l)
  simp only [pe1 _ e, one_mul, mul_one] at P
  --> P : RI (fun x => (↑(n (x i)) * (↑w * ↑(n (x j)) * ∏ l ∈ (univ.erase i).erase j, g l (x l))).re) (w * ∏ l ∈ (univ.erase i).erase j, v l)
  have I : Integrable fun x : XX => ((∏ l, g l (x l)) * K (x i, x j)).re := ((HI.prod h).1.mul_bdd (c := C) (g := fun x => (K (x i, x j) : ℂ)) (Continuous.aestronglyMeasurable (by fun_prop)) (.of_forall fun x => by simpa using b _)).re
  have q : ∀ (F : Space × Space → ℂ), HI F w → ∀ c : ℂ, ∫ y, ∫ z, (F (y, z) * c).re = (w*c).re := fun F h c =>
    (integral_prod _ (h.1.mul_const c).re).symm.trans ((integral_re (h.1.mul_const c)).trans (by rw [integral_mul_const, h.2]; /-> F : Space × Space → ℂ;  h : HI F w;  c : ℂ  ⊢ RCLike.re (↑w * c) = (↑w * c).re -/ rfl))
  have k2 : HI (fun z : Space × Space => (n z.1 : ℂ) * (w * n z.2)) w := ⟨N.1.mul_prod (N.mul w).1, (integral_prod_mul (fun y => (n y : ℂ)) fun y => (w * n y : ℂ)).trans (by rw [N.2, (N.mul w).2]; /-> ⊢ ↑1 * ↑(w * 1) = ↑w -/ simp)⟩
  have u : ∀ (x : XX) y z, ∏ l ∈ (univ.erase i).erase j, g l (update (update x i y) j z l) = ∏ l ∈ (univ.erase i).erase j, g l (x l) := fun x y z => prod_congr rfl fun l h => by simp at h; /-> x : XX;  y z : Space;  l : Fin 8;  h : ¬l = j ∧ ¬l = i  ⊢ g l (update (update x i y) j z l) = g l (x l) -/ simp [h]
  refine ⟨I, Eq.trans ((fun E : ∀ x, _ = _ => le_antisymm (slice2_le ne I P.1 fun x => le_of_eq (E x)) (slice2_le ne P.1 I fun x => ge_of_eq (E x))) fun x => ?_) P.2⟩
  --> x : Fin 8 → Space
  --> ⊢ ∫ (y : Space) (z : Space), ((∏ l, g l (update (update x i y) j z l)) * ↑(K (update (update x i y) j z i, update (update x i y) j z j))).re = ∫ (y : Space) (z : Space), (↑(n (update (update x i y) j z i)) * (↑w * ↑(n (update (update x i y) j z j)) * ∏ l ∈ (univ.erase i).erase j, g l (update (update x i y) j z l))).re
  simp only [← mul_prod_erase univ _ (mem_univ i), ← mul_prod_erase _ _ e, u, update_self, update_of_ne ne]
  --> ⊢ ∫ (y : Space) (z : Space), (g i y * (g j z * ∏ l ∈ (univ.erase i).erase j, g l (x l)) * ↑(K (y, z))).re = ∫ (y : Space) (z : Space), (↑(n y) * (↑w * ↑(n z) * ∏ l ∈ (univ.erase i).erase j, g l (x l))).re
  generalize ∏ l ∈ (univ.erase i).erase j, g l (x l) = c
  --> c : ℂ
  --> ⊢ ∫ (y : Space) (z : Space), (g i y * (g j z * c) * ↑(K (y, z))).re = ∫ (y : Space) (z : Space), (↑(n y) * (↑w * ↑(n z) * c)).re
  refine Eq.trans ?_ ((q _ k c).trans ((q _ k2 c).symm.trans ?_)) <;> (congr 1; ext y; congr 1; ext z; congr 1; ring)
def Pf (t : Fin 8 → ℕ) (x : XX) : ℂ := ∏ l, fo 2 (t l) (x l)
def Df (t : Fin 8 → ℕ) (i : Fin 8) (k : Fin 3) (x : XX) : ℂ := dfo 2 (t i) (e3 k) (x i) * ∏ l ∈ univ.erase i, fo 2 (t l) (x l)
lemma Pf_d (t i k x) : HasDerivAt (fun s : ℝ => Pf t (x+s•(Pi.single i (e3 k) : XX))) (Df t i k x) 0 :=
  ((fo_d ..).mul_const _).congr_of_eventuallyEq (.of_forall fun s => by
    --> ⊢ (fun s => Pf t (x + s • Pi.single i (e3 k))) s = (fun y => fo 2 (t i) (x i + y • e3 k) * ∏ l ∈ univ.erase i, fo 2 (t l) (x l)) s
    simp only [Pf]; rw [← mul_prod_erase _ _ (mem_univ i)]; congr 1; simp; /-> ⊢ ∏ x_1 ∈ univ.erase i, fo 2 (t x_1) ((x + s • Pi.single i (e3 k)) x_1) = ∏ l ∈ univ.erase i, fo 2 (t l) (x l) -/ exact prod_congr rfl fun l h => by simp [ne_of_mem_erase h])
lemma pr2 {g : Fin 8 → Space → ℂ} (h : ∀ l, MemLp (g l) 2) : MemLp (fun x : XX => ∏ l, g l (x l)) 2 := by
  refine (memLp_two_iff_integrable_sq_norm (Finset.aestronglyMeasurable_fun_prod _ fun l _ => (h l).1.comp_quasiMeasurePreserving (Measure.quasiMeasurePreserving_eval _ l))).2 ?_
  --> ⊢ Integrable (fun x => ‖∏ i, (g i ∘ eval i) x‖ ^ 2) (Measure.pi fun l => volume)
  simp only [norm_prod, ← prod_pow]; /-> ⊢ Integrable (fun x => ∏ x_1, ‖(g x_1 ∘ eval x_1) x‖ ^ 2) (Measure.pi fun l => volume) -/ exact Integrable.fintype_prod fun l => (h l).norm.integrable_sq
def den (a b : XX → ℂ) (c d : Fin 8 → Fin 3 → XX → ℂ) (x : XX) : ℂ := (1/2+14*eta : ℝ) * ∑ i, ∑ k, conj (c i k x) * d i k x + Wp x * (conj (a x) * b x)
def mt2 (t u : Fin 8 → ℕ) : ℝ := ∑ i, (if ∑ l, mis (t l) (u l) = mis (t i) (u i) then h1 (t i) (u i) else 0) + (∑ i, ∑ j, if j ≠ i ∧ ∑ l, mis (t l) (u l) = mis (t i) (u i) + mis (t j) (u j) then UU 2 (t i) (t j) (u i) (u j) else 0)/2 - if ∑ l, mis (t l) (u l) = 0 then EU else 0
lemma mt2_int (H : Facts) {t u : Fin 8 → ℕ} (ht : ∀ l, t l < MM 2) (hu : ∀ l, u l < MM 2) : RI (fun x => (den (Pf t) (Pf u) (Df t) (Df u) x).re) (mt2 t u) := by
  have hs : 2 < 3 := by omega
  have o := fun l => fo_orth H hs (ht l) (hu l)
  --> o : ∀ (l : Fin 8), HI (fun x => (starRingEnd ℂ) (fo 2 (t l) x) * fo 2 (u l) x) (if t l = u l then 1 else 0)
  have a := ((RI.sum univ fun i => (HI.p1 o i (h1_eq H (ht i) (hu i))).re).add ((RI.sum univ fun i => RI.sum (univ.erase i).attach fun j => HI.p2 o j.2 (K := fun z => gs 2 (‖z.1-z.2‖^2)) (by fun_prop) (fun z => gs_b H (by omega) (sq_nonneg _)) (UU_eq H hs (ht i) (ht j) (hu i) (hu j))).mul (1/2))).sub ((HI.prod o).re.mul EU)
  have g : ∀ {f g v w}, RI f v → (∀ x, g x = f x) → w = v → RI g w := fun h a b => b ▸ h.cg a
  have at' : ∀ (s : Finset (Fin 8)) (f : Fin 8 → ℝ) (g : s → ℝ), (∀ j : s, f j = g j) → ∑ j ∈ s, f j = ∑ j ∈ s.attach, g j := fun s f g h => by rw [← sum_attach]; /-> s : Finset (Fin 8);  f : Fin 8 → ℝ;  g : ↥s → ℝ;  h : ∀ (j : ↥s), f ↑j = g j  ⊢ ∑ x ∈ s.attach, f ↑x = ∑ j ∈ s.attach, g j -/ simp only [h]
  refine g a (fun x => ?_) ?_
  --> x : XX  ⊢ (long)
  · have e : ∀ i, ((1/2+14*eta : ℝ) * ∑ j, conj (dfo 2 (t i) (e3 j) (x i)) * dfo 2 (u i) (e3 j) (x i) - conj (fo 2 (t i) (x i)) * fo 2 (u i) (x i) * V3 3 (x i)) * ∏ l ∈ univ.erase i, conj (fo 2 (t l) (x l)) * fo 2 (u l) (x l) = (1/2+14*eta : ℝ) * ∑ k, conj (Df t i k x) * Df u i k x - V3 3 (x i) * ∏ l, conj (fo 2 (t l) (x l)) * fo 2 (u l) (x l) := fun i => by
      --> i : Fin 8
      --> ⊢ (↑(1 / 2 + 14 * eta) * ∑ j, (starRingEnd ℂ) (dfo 2 (t i) (e3 j) (x i)) * dfo 2 (u i) (e3 j) (x i) - (starRingEnd ℂ) (fo 2 (t i) (x i)) * fo 2 (u i) (x i) * ↑(V3 3 (x i))) * ∏ l ∈ univ.erase i, (starRingEnd ℂ) (fo 2 (t l) (x l)) * fo 2 (u l) (x l) = ↑(1 / 2 + 14 * eta) * ∑ k, (starRingEnd ℂ) (Df t i k x) * Df u i k x - ↑(V3 3 (x i)) * ∏ l, (starRingEnd ℂ) (fo 2 (t l) (x l)) * fo 2 (u l) (x l)
      rw [← mul_prod_erase univ _ (mem_univ i)]; simp only [Df, Fin.sum_univ_three, prod_mul_distrib, map_mul, map_prod]; ring
    have s : S2 (fun i j => gs 2 (‖x i-x j‖^2)) = ∑ i, ∑ j ∈ (univ.erase i).attach, gs 2 (‖x i-x j‖^2) := sum_congr rfl fun i _ => at' _ _ _ fun _ => rfl
    simp only [e, den, show conj (Pf t x) * Pf u x = ∏ l, conj (fo 2 (t l) (x l)) * fo 2 (u l) (x l) by simp only [Pf, map_prod, prod_mul_distrib]]
    simp only [Complex.add_re, Complex.sub_re, Complex.re_ofReal_mul, Complex.re_mul_ofReal, Complex.re_sum, sum_sub_distrib, ← sum_mul, ← mul_sum, Wp, s]; ring
  --> ⊢ mt2 t u = ((∑ i, h1 (t i) (u i) * ∏ l ∈ univ.erase i, if t l = u l then 1 else 0) + 1 / 2 * ∑ i, ∑ i_1 ∈ (univ.erase i).attach, UU 2 (t i) (t ↑i_1) (u i) (u ↑i_1) * ∏ l ∈ (univ.erase i).erase ↑i_1, if t l = u l then 1 else 0) - EU * ∏ l, if t l = u l then 1 else 0
  · have z : ∀ (s : Finset (Fin 8)) (c : ℝ), c * ∏ l ∈ s, (if t l = u l then 1 else 0) = if ∑ l ∈ s, mis (t l) (u l) = 0 then c else 0 := fun s c => by
      --> s : Finset (Fin 8);  c : ℝ
      --> ⊢ (c * ∏ l ∈ s, if t l = u l then 1 else 0) = if ∑ l ∈ s, mis (t l) (u l) = 0 then c else 0
      rw [prod_boole, mul_boole]; simp only [show ∑ l ∈ s, mis (t l) (u l) = 0 ↔ ∀ l ∈ s, t l = u l by rw [sum_eq_zero_iff]; simp [mis]]; /-> ⊢ (if ∀ i ∈ s, t i = u i then c else 0) = if ∀ i ∈ s, t i = u i then c else 0 -/ all_goals congr
    simp only [z]; unfold mt2; rw [one_div_mul_eq_div]; congr 2
    --> ⊢ (∑ i, if ∑ l, mis (t l) (u l) = mis (t i) (u i) then h1 (t i) (u i) else 0) = ∑ x, if ∑ l ∈ univ.erase x, mis (t l) (u l) = 0 then h1 (t x) (u x) else 0
    · exact sum_congr rfl fun i h => if_congr (by rw [← add_sum_erase _ _ h]; omega) rfl rfl
    --> ⊢ (∑ i, ∑ j, if j ≠ i ∧ ∑ l, mis (t l) (u l) = mis (t i) (u i) + mis (t j) (u j) then UU 2 (t i) (t j) (u i) (u j) else 0) / 2 = (∑ x, ∑ x_1 ∈ (univ.erase x).attach, if ∑ l ∈ (univ.erase x).erase ↑x_1, mis (t l) (u l) = 0 then UU 2 (t x) (t ↑x_1) (u x) (u ↑x_1) else 0) / 2
    · congr 1; refine sum_congr rfl fun i h => ?_
      --> i : Fin 8;  h : i ∈ univ
      --> ⊢ (∑ j, …) = ∑ x ∈ (univ.erase i).attach, if ∑ l ∈ (univ.erase i).erase ↑x, mis (t l) (u l) = 0 then UU 2 (t i) (t ↑x) (u i) (u ↑x) else 0
      simp only [ite_and]; rw [← sum_filter, filter_ne']
      --> ⊢ (∑ a ∈ univ.erase i, if ∑ l, mis (t l) (u l) = mis (t i) (u i) + mis (t a) (u a) then UU 2 (t i) (t a) (u i) (u a) else 0) = …
      exact at' _ _ _ fun j => if_congr (by rw [← add_sum_erase _ _ h, ← add_sum_erase _ _ j.2]; omega) rfl rfl
lemma mt2_perm (t u : Fin 8 → ℕ) (σ : Equiv.Perm (Fin 8)) : mt2 (t ∘ σ) (u ∘ σ) = mt2 t u := by
  simp only [mt2, comp, Equiv.sum_comp σ fun l => mis (t l) (u l)]; congr 2
  --> ⊢ (∑ x, if ∑ i, mis (t i) (u i) = mis (t (σ x)) (u (σ x)) then h1 (t (σ x)) (u (σ x)) else 0) = ∑ i, if ∑ l, mis (t l) (u l) = mis (t i) (u i) then h1 (t i) (u i) else 0
  · exact Fintype.sum_equiv σ _ _ fun _ => rfl
  --> ⊢ (∑ x, ∑ x_1, if x_1 ≠ x ∧ ∑ i, mis (t i) (u i) = mis (t (σ x)) (u (σ x)) + mis (t (σ x_1)) (u (σ x_1)) then UU 2 (t (σ x)) (t (σ x_1)) (u (σ x)) (u (σ x_1)) else 0) / 2 = (∑ i, ∑ j, if j ≠ i ∧ ∑ l, mis (t l) (u l) = mis (t i) (u i) + mis (t j) (u j) then UU 2 (t i) (t j) (u i) (u j) else 0) / 2
  · congr 1; /-> ⊢ (∑ x, ∑ x_1, if x_1 ≠ x ∧ ∑ i, mis (t i) (u i) = mis (t (σ x)) (u (σ x)) + mis (t (σ x_1)) (u (σ x_1)) then UU 2 (t (σ x)) (t (σ x_1)) (u (σ x)) (u (σ x_1)) else 0) = ∑ i, ∑ j, if j ≠ i ∧ ∑ l, mis (t l) (u l) = mis (t i) (u i) + mis (t j) (u j) then UU 2 (t i) (t j) (u i) (u j) else 0 -/ exact Fintype.sum_equiv σ _ _ fun _ => Fintype.sum_equiv σ _ _ fun _ => by simp
abbrev GP := Equiv.Perm (Fin 4) × Equiv.Perm (Fin 4)
def emb (g : GP) : Equiv.Perm (Fin 8) := (finSumFinEquiv (m := 4) (n := 4)).permCongr (Equiv.sumCongr g.1 g.2)
lemma emb_mul (g h l) : emb (g*h) l = emb g (emb h l) := by simp [emb]
def sg (g : GP) : ℝ := ((Equiv.Perm.sign g.1 : ℤ) : ℝ) * (Equiv.Perm.sign g.2 : ℤ)
lemma sg_mul (g h) : sg (g*h) = sg g * sg h := by simp [sg]; /-> ⊢ ↑↑(Equiv.Perm.sign g.1) * ↑↑(Equiv.Perm.sign h.1) * (↑↑(Equiv.Perm.sign g.2) * ↑↑(Equiv.Perm.sign h.2)) = ↑↑(Equiv.Perm.sign g.1) * ↑↑(Equiv.Perm.sign g.2) * (↑↑(Equiv.Perm.sign h.1) * ↑↑(Equiv.Perm.sign h.2)) -/ ring
lemma sg_sq (g) : sg g * sg g = 1 := by rw [← sg_mul]; /-> ⊢ sg (g * g) = 1 -/ simp [sg]
def pmN (k l : ℕ) : ℕ := ((if l = 0 then 281452064624640 else if l = 1 then 181485201657765 else if l = 2 then 79803940923870 else 20208746215035)/4^k)%4
def pmF (k : Fin 24) (l : Fin 4) : Fin 4 := ⟨pmN k l, Nat.mod_lt _ (by omega)⟩
def pmE (k : Fin 24) : Equiv.Perm (Fin 4) := ⟨pmF k, fun l => if pmF k 0 = l then 0 else if pmF k 1 = l then 1 else if pmF k 2 = l then 2 else 3, by revert k; decide +kernel, by revert k; /-> ⊢ ∀ (k : Fin 24), RightInverse (fun l => if pmF k 0 = l then 0 else if pmF k 1 = l then 1 else if pmF k 2 = l then 2 else 3) (pmF k) -/ decide +kernel⟩
lemma pmE_b : Bijective pmE := (Fintype.bijective_iff_injective_and_card _).2 ⟨by decide +kernel, by simp [Fintype.card_perm, Nat.factorial]⟩
lemma pmE_s : ∀ k, (Equiv.Perm.sign (pmE k) : ℤ) = (-1)^par k := by unfold par; /-> ⊢ ∀ (k : Fin 24), ↑(Equiv.Perm.sign (pmE k)) = (-1) ^ (6710886 / 2 ^ ↑k % 2) -/ decide +kernel
lemma mel_eq (d e) (a b : Fin 24) : mel d e a b = sg (pmE a, pmE b) * mt2 (fun l => dt d l) fun l => dt e (emb (pmE a, pmE b) l) := by
  have : ∀ l : Fin 8, dt e (emb (pmE a, pmE b) l) = dp e a b l := fun l => congrArg (dt e) (by fin_cases l <;> rfl)
  have m : ∀ p q, mis p q ≤ 1 := fun p q => by unfold mis; /-> p q : ℕ  ⊢ (if p = q then 0 else 1) ≤ 1 -/ split_ifs <;> omega
  simp only [this, sg, pmE_s, mel, sum_range, mt2]; push_cast
  generalize ∑ l : Fin 8, mis (dt d l) (dp e a b l) = n
  --> n : ℕ  ⊢ (long)
  by_cases h : 2 < n
  --> h : 2 < n  ⊢ (long)
  · have a : ∀ p q, n ≠ mis p q := fun p q => by have := m p q; /-> p q : ℕ;  this : mis p q ≤ 1  ⊢ n ≠ mis p q -/ omega
    have b : ∀ p q r s, n ≠ mis p q + mis r s := fun p q r s => by have := m p q; have := m r s; /-> p q r s : ℕ;  this✝ : mis p q ≤ 1;  this : mis r s ≤ 1  ⊢ n ≠ mis p q + mis r s -/ omega
    simp [h, a, b, show n ≠ 0 by omega]
  --> h : ¬2 < n  ⊢ (long)
  · rw [if_neg h, pow_add]; simp only [ne_eq, Fin.val_inj]
lemma upper (H : Facts) : ∃ φ, (molecule 8 4 nuclei).IsState φ ∧ (molecule 8 4 nuclei).energy φ ≤ EU + nuclearRepulsion nuclei := by
  let t := fun (a : Fin ND × GP) (l : Fin 8) => dt a.1 (emb a.2 l)
  let c := fun a : Fin ND × GP => dc a.1 * sg a.2
  have lt : ∀ a l, t a l < MM 2 := fun a l => H.det _ a.1.2 _ (Fin.is_lt _)
  have neg : ∑ a, c a * ∑ b, c b * mt2 (t a) (t b) < 0 := by
    rw [Fintype.sum_prod_type_right]; refine sum_neg (fun g _ => lt_of_eq_of_lt ?_ H.ci) univ_nonempty
    --> g : GP;  x✝ : g ∈ univ
    --> ⊢ ∑ x, c (x, g) * ∑ b, c b * mt2 (t (x, g)) (t b) = ∑ d ∈ range ND, ∑ e ∈ range ND, dc d * dc e * ∑ a ∈ range 24, ∑ b ∈ range 24, mel d e a b
    simp only [sum_range]; refine sum_congr rfl fun d _ => ?_
    --> d : Fin ND;  x✝ : d ∈ univ
    --> ⊢ c (d, g) * ∑ b, c b * mt2 (t (d, g)) (t b) = ∑ i, dc ↑d * dc ↑i * ∑ i_1, ∑ i_2, mel ↑d ↑i ↑i_1 ↑i_2
    rw [Fintype.sum_prod_type, mul_sum]; refine sum_congr rfl fun e _ => ?_
    --> e : Fin ND;  x✝ : e ∈ univ
    --> ⊢ c (d, g) * ∑ y, c (e, y) * mt2 (t (d, g)) (t (e, y)) = dc ↑d * dc ↑e * ∑ i, ∑ i_1, mel ↑d ↑e ↑i ↑i_1
    rw [← Equiv.sum_comp (Equiv.mulRight g), ← (pmE_b.prodMap pmE_b).sum_comp, Fintype.sum_prod_type]; simp only [mul_sum]
    --> ⊢ ∑ x, ∑ i, c (d, g) * (c (e, (Equiv.mulRight g) (Prod.map pmE pmE (x, i))) * mt2 (t (d, g)) (t (e, (Equiv.mulRight g) (Prod.map pmE pmE (x, i))))) = ∑ x, ∑ i, dc ↑d * dc ↑e * mel ↑d ↑e ↑x ↑i
    refine sum_congr rfl fun a _ => sum_congr rfl fun b _ => ?_
    --> a : Fin 24;  x✝¹ : a ∈ univ;  b : Fin 24;  x✝ : b ∈ univ
    --> ⊢ c (d, g) * (c (e, (Equiv.mulRight g) (Prod.map pmE pmE (a, b))) * mt2 (t (d, g)) (t (e, (Equiv.mulRight g) (Prod.map pmE pmE (a, b))))) = dc ↑d * dc ↑e * mel ↑d ↑e ↑a ↑b
    rw [mel_eq, ← mt2_perm (fun l => dt d l) _ (emb g)]
    --> ⊢ … = dc ↑d * dc ↑e * (sg (pmE a, pmE b) * mt2 ((fun l => dt ↑d ↑l) ∘ ⇑(emb g)) ((fun l => dt ↑e ↑((emb (pmE a, pmE b)) l)) ∘ ⇑(emb g)))
    simp only [t, c, Equiv.coe_mulRight, Prod.map_apply, sg_mul, emb_mul, comp_def]
    --> ⊢ dc ↑d * sg g * (dc ↑e * (sg (pmE a, pmE b) * sg g) * mt2 (fun l => dt ↑d ↑((emb g) l)) fun l => dt ↑e ↑((emb (pmE a, pmE b)) ((emb g) l))) = dc ↑d * dc ↑e * (sg (pmE a, pmE b) * mt2 (fun l => dt ↑d ↑((emb g) l)) fun l => dt ↑e ↑((emb (pmE a, pmE b)) ((emb g) l)))
    have := sg_sq g; generalize mt2 _ _ = m; /-> this : sg g * sg g = 1;  m : ℝ  ⊢ dc ↑d * sg g * (dc ↑e * (sg (pmE a, pmE b) * sg g) * m) = dc ↑d * dc ↑e * (sg (pmE a, pmE b) * m) -/ linear_combination dc d * dc e * sg (pmE a, pmE b) * m * this
  let Ψ := fun x => ∑ a, c a * Pf (t a) x
  let D := fun i k x => ∑ a, c a * Df (t a) i k x
  have an : ∀ g x, Ψ (x ∘ emb g) = sg g * Ψ x := by
    intro g x; simp only [Ψ]; rw [mul_sum]; symm
    --> g : GP;  x : Fin 8 → Space
    --> ⊢ ∑ i, ↑(sg g) * (↑(c i) * Pf (t i) x) = ∑ a, ↑(c a) * Pf (t a) (x ∘ ⇑(emb g))
    refine Fintype.sum_equiv ((Equiv.refl _).prodCongr (Equiv.mulRight g)) _ _ fun a => ?_
    --> a : Fin ND × GP
    --> ⊢ ↑(sg g) * (↑(c a) * Pf (t a) x) = ↑(c (((Equiv.refl (Fin ND)).prodCongr (Equiv.mulRight g)) a)) * Pf (t (((Equiv.refl (Fin ND)).prodCongr (Equiv.mulRight g)) a)) (x ∘ ⇑(emb g))
    have : Pf (t (a.1, a.2*g)) (x ∘ emb g) = Pf (t a) x := Fintype.prod_equiv (emb g) _ _ fun l => by simp only [t, emb_mul, comp]
    show _ = c (a.1, a.2*g) * Pf (t (a.1, a.2*g)) _
    --> ⊢ ↑(sg g) * (↑(c a) * Pf (t a) x) = ↑(c (a.1, a.2 * g)) * Pf (t (a.1, a.2 * g)) (x ∘ ⇑(emb g))
    rw [this]; simp only [c, sg_mul]; push_cast; /-> ⊢ ↑(sg g) * (↑(dc ↑a.1) * ↑(sg a.2) * Pf (t a) x) = ↑(dc ↑a.1) * (↑(sg a.2) * ↑(sg g)) * Pf (t a) x -/ ring
  have R := (RI.sum univ fun a => (RI.sum univ fun b => (mt2_int H (lt a) (lt b)).mul (c b)).mul (c a)).cg (g := fun x => (den Ψ Ψ D D x).re) fun x => by
    --> x : XX
    --> ⊢ (den Ψ Ψ D D x).re = ∑ i, c i * ∑ i_1, c i_1 * (den (Pf (t i)) (Pf (t i_1)) (Df (t i)) (Df (t i_1)) x).re
    simp only [← Complex.re_ofReal_mul, ← Complex.re_sum]; congr 1
    --> ⊢ den Ψ Ψ D D x = ∑ i, ↑(c i) * ∑ i_1, ↑(c i_1) * den (Pf (t i)) (Pf (t i_1)) (Df (t i)) (Df (t i_1)) x
    have : ∀ f : Fin ND × GP → ℂ, conj (∑ a, c a * f a) * ∑ a, c a * f a = ∑ a, c a * ∑ b, c b * (conj (f a) * f b) := fun f => by
      --> f : Fin ND × GP → ℂ
      --> ⊢ (starRingEnd ℂ) (∑ a, ↑(c a) * f a) * ∑ a, ↑(c a) * f a = ∑ a, ↑(c a) * ∑ b, ↑(c b) * ((starRingEnd ℂ) (f a) * f b)
      simp only [map_sum, sum_mul]; simp only [mul_sum, map_mul, Complex.conj_ofReal]; /-> ⊢ ∑ x, ∑ i, ↑(c x) * (starRingEnd ℂ) (f x) * (↑(c i) * f i) = ∑ x, ∑ i, ↑(c x) * (↑(c i) * ((starRingEnd ℂ) (f x) * f i)) -/ exact sum_congr rfl fun _ _ => sum_congr rfl fun _ _ => by ring
    simp only [den, Ψ, D, this]; generalize ((1/2+14*eta : ℝ) : ℂ) = T
    --> T : ℂ
    --> ⊢ T * ∑ x_1, ∑ x_2, ∑ a, ↑(c a) * ∑ b, ↑(c b) * ((starRingEnd ℂ) (Df (t a) x_1 x_2 x) * Df (t b) x_1 x_2 x) + ↑(Wp x) * ∑ a, ↑(c a) * ∑ b, ↑(c b) * ((starRingEnd ℂ) (Pf (t a) x) * Pf (t b) x) = ∑ i, ↑(c i) * ∑ i_1, ↑(c i_1) * (T * ∑ i_2, ∑ k, (starRingEnd ℂ) (Df (t i) i_2 k x) * Df (t i_1) i_2 k x + ↑(Wp x) * ((starRingEnd ℂ) (Pf (t i) x) * Pf (t i_1) x))
    simp only [mul_add, sum_add_distrib, mul_sum, sum_comm (s := (univ : Finset (Fin 3))) (t := (univ : Finset (Fin ND × GP))), sum_comm (s := (univ : Finset (Fin 8))) (t := (univ : Finset (Fin ND × GP))), mul_left_comm T, mul_left_comm (Wp x : ℂ)]
  --> R : RI (fun x => (den Ψ Ψ D D x).re) (∑ i, c i * ∑ i_1, c i_1 * mt2 (t i) (t i_1))
  have sm : ContDiff ℝ (⊤ : ℕ∞) Ψ := .sum fun a _ => contDiff_const.mul (contDiff_prod fun l _ => (fo_cd ..).comp (contDiff_apply ..))
  have de : ∀ i k x, HasDerivAt (fun s : ℝ => Ψ (x+s•(Pi.single i (e3 k) : XX))) (D i k x) 0 := fun i k x => .fun_sum fun a _ => (Pf_d ..).const_mul _
  have m1 : MemLp Ψ 2 := memLp_finset_sum _ fun a _ => (pr2 fun l => fo_2 H (by omega) (lt a l)).const_mul _
  have m2 : ∀ i k, MemLp (D i k) 2 := fun i k => memLp_finset_sum _ fun a _ => MemLp.const_mul (by
    --> i : Fin 8;  k : Fin 3;  a : Fin ND × GP;  x✝ : a ∈ univ  ⊢ MemLp (Df (t a) i k) 2 volume
    have := pr2 (g := fun l y => if l = i then dfo 2 (t a l) (e3 k) y else fo 2 (t a l) y) fun l => by split_ifs; exact dfo_2 H (by omega) (lt a l) _; /-> l : Fin 8;  h✝ : ¬l = i  ⊢ MemLp (fun y => fo 2 (t a l) y) 2 volume -/ exact fo_2 H (by omega) (lt a l)
    --> this : MemLp (fun x => ∏ l, if l = i then dfo 2 (t a l) (e3 k) (x l) else fo 2 (t a l) (x l)) 2 volume
    simp only [pe1 _ (mem_univ i)] at this; exact this) _
  rw [← R.2] at neg; clear R; clear_value Ψ D
  --> neg : ∫ (x : XX), (fun x => (den Ψ Ψ D D x).re) x < 0
  have e : ∀ (L : ℂ →L[ℝ] ℝ) i k, dd (L ∘ Ψ) i k = L ∘ D i k := fun L i k => funext fun x => (dd_d (L.contDiff.comp sm) i k x).unique (L.hasFDerivAt.comp_hasDerivAt _ (de i k x))
  have m3 : ∀ (L : ℂ →L[ℝ] ℝ) i k, MemLp (dd (L ∘ Ψ) i k) 2 := fun L i k => e L i k ▸ L.comp_memLp' (m2 i k)
  obtain ⟨L, h⟩ : ∃ L : ℂ →L[ℝ] ℝ, ∫ x, ud (L ∘ Ψ) x < 0 := by
    by_contra! k
    --> k : ∀ (L : ℂ →L[ℝ] ℝ), 0 ≤ ∫ (x : XX), ud (⇑L ∘ Ψ) x  ⊢ False
    have I := fun L : ℂ →L[ℝ] ℝ => ud_I H (L.comp_memLp' m1) (m3 L)
    --> I : ∀ (L : ℂ →L[ℝ] ℝ), Integrable (ud (⇑L ∘ Ψ)) volume
    refine neg.not_ge ((add_nonneg (k Complex.reCLM) (k Complex.imCLM)).trans_eq ?_)
    --> ⊢ (∫ (x : XX), ud (⇑Complex.reCLM ∘ Ψ) x) + ∫ (x : XX), ud (⇑Complex.imCLM ∘ Ψ) x = ∫ (x : XX), (fun x => (den Ψ Ψ D D x).re) x
    rw [← integral_add (I _) (I _)]; congr 1; ext x
    --> x : XX  ⊢ ud (⇑Complex.reCLM ∘ Ψ) x + ud (⇑Complex.imCLM ∘ Ψ) x = (fun x => (den Ψ Ψ D D x).re) x
    simp only [ud, den, e, Complex.add_re, Complex.re_ofReal_mul, Complex.re_sum, ← rp_eq, rp, ← sq, sum_add_distrib, comp, Complex.reCLM_apply, Complex.imCLM_apply]; /-> ⊢ (1 / 2 + 14 * eta) * ∑ x_1, ∑ x_2, (D x_1 x_2 x).re ^ 2 + Wp x * (Ψ x).re ^ 2 + ((1 / 2 + 14 * eta) * ∑ x_1, ∑ x_2, (D x_1 x_2 x).im ^ 2 + Wp x * (Ψ x).im ^ 2) = (1 / 2 + 14 * eta) * (∑ x_1, ∑ x_2, (D x_1 x_2 x).re ^ 2 + ∑ x_1, ∑ x_2, (D x_1 x_2 x).im ^ 2) + Wp x * ((Ψ x).re ^ 2 + (Ψ x).im ^ 2) -/ ring
  refine cutoff H (L.contDiff.comp sm) (L.comp_memLp' m1) (m3 L) (fun i j a b x => ?_) h
  --> i j : Fin 8;  a : i ≠ j;  b : ↑i < 4 ↔ ↑j < 4;  x : Fin 8 → Space
  --> ⊢ (⇑L ∘ Ψ) (x ∘ ⇑(Equiv.swap i j)) = -(⇑L ∘ Ψ) x
  obtain ⟨p, q, ne, k⟩ := (by decide +kernel : ∀ i j : Fin 8, i ≠ j → (i.val < 4 ↔ j.val < 4) → ∃ p q : Fin 4, p ≠ q ∧ (Equiv.swap i j = emb (Equiv.swap p q, 1) ∨ Equiv.swap i j = emb (1, Equiv.swap p q))) i j a b
  --> p q : Fin 4;  ne : p ≠ q
  --> k : Equiv.swap i j = emb (Equiv.swap p q, 1) ∨ Equiv.swap i j = emb (1, Equiv.swap p q)
  rcases k with k | k <;> rw [k, comp_apply, an] <;> simp [sg, ne]
end
noncomputable section
open Finset Real Numerics MeasureTheory ComplexConjugate Function
def FF (x : XX) := ∑ i, ∑ j, Real.sinc (4.2 * ‖x i - x j‖)
lemma lower (H : Facts) {s : ℕ} (hs : s < 2) (h : 0 < MM s) {ψ} (S : (molecule 8 4 nuclei).IsState ψ) : low s + nuclearRepulsion nuclei ≤ (molecule 8 4 nuclei).energy ψ + lam s * (mean FF ψ - 8) := by
  obtain ⟨d, cs, P, n⟩ := S
  --> d : ContDiff ℝ (↑⊤) ψ;  cs : HasCompactSupport ψ;  P : (molecule 8 4 nuclei).Allowed ψ
  --> n : ∫ (x : Fin 8 → Space), ψ x ^ 2 = 1
  have C : CS ψ := ⟨d, cs⟩
  have N : RI (fun x => ψ x^2) 1 := ⟨integrable_of_integral_eq_one n, n⟩
  let O := OO H (show s < 3 by omega) h
  let a : O.V := ⟨_, O.cs_mem d.continuous cs⟩
  have r : ∀ x, rp (a.1 x) (a.1 x) = ψ x^2 := fun x => by simp [a, rp, sq]
  have R := cert H hs (O.sys.rdm a (by show ∫ x, rp (a.1 x) (a.1 x) = 1; simp only [r, n]) fun i j p q => Subtype.ext (funext fun x => by
    --> i j : Fin 8;  p : i ≠ j;  q : ↑i < 4 ↔ ↑j < 4;  x : XX  ⊢ ↑((O.sys.P i j) a) x = ↑(-a) x
    show (ψ (x ∘ Equiv.swap i j) : ℂ) = -(ψ x : ℂ); rw [P i j p q x]; /-> ⊢ ↑(-ψ x) = -↑(ψ x) -/ simp))
  --> R : low s ≤ 8 * eQ - 28 * cS + ∑ p, ∑ q, hm s ↑p ↑q * O.sys.g1 a p q + (∑ p, ∑ q, ∑ r, ∑ t, X1 s ↑p ↑q ↑r ↑t * O.sys.g2 a p q r t) / 2
  have I := fun i => (((C.T i).mul tau).sub ((C.v3 2 i).add (N.mul eQ)))
  --> I : ∀ (i : Fin 8), RI (fun x => tau * ∑ k, dd ψ i k x ^ 2 - (V3 2 (x i) * ψ x ^ 2 + eQ * ψ x ^ 2)) (tau * Ti ψ i - (∑ A ∈ range 3, nZ A * mean (fun x => gs 2 (‖x i - ctr (nR A)‖ ^ 2)) ψ + eQ * 1))
  have L1 := O.lift1 a (fun p q => hm s p q) _ (fun i => (I i).1) fun i x => by
    --> i : Fin 8;  x : Fin 8 → Space
    --> ⊢ ∑ p, ∑ q, hm s ↑p ↑q * rp (∫ (y : Space), (starRingEnd ℂ) (O.f p y) * ↑a (update x i y)) (∫ (y : Space), (starRingEnd ℂ) (O.f q y) * ↑a (update x i y)) ≤ ∫ (y : Space), tau * ∑ k, dd ψ i k (update x i y) ^ 2 - (V3 2 (update x i y i) * ψ (update x i y) ^ 2 + eQ * ψ (update x i y) ^ 2)
    have := onebody H hs (φ := fun y => ψ (update x i y)) (fun y => (d.differentiable (by simp) _).hasFDerivAt.comp y (hasFDerivAt_update x y))
      (((d.continuous_fderiv (by simp)).comp (by fun_prop)).clm_comp continuous_const) (cs.comp_isClosedEmbedding (isClosedEmbedding_update x i))
    --> this : ∑ p ∈ range (MM s), ∑ q ∈ range (MM s), hm s p q * rp (∫ (y : Space), (starRingEnd ℂ) (fo s p y) * ↑(ψ (update x i y))) (∫ (y : Space), (starRingEnd ℂ) (fo s q y) * ↑(ψ (update x i y))) ≤ ∫ (x_1 : Space), tau * ∑ k, (fderiv ℝ ψ (update x i x_1) ∘SL ContinuousLinearMap.pi (Pi.single i (ContinuousLinearMap.id ℝ Space))) (e3 k) ^ 2 - (V3 2 x_1 + eQ) * ψ (update x i x_1) ^ 2
    have e : ∀ v : Space, ContinuousLinearMap.pi (Pi.single i (ContinuousLinearMap.id ℝ Space) : Fin 8 → Space →L[ℝ] Space) v = (Pi.single i v : XX) := fun v => funext fun l => by by_cases k : l = i <;> simp [k]
    simp only [sum_range, ContinuousLinearMap.comp_apply, e, add_mul] at this
    --> this : ∑ i_1, ∑ i_2, hm s ↑i_1 ↑i_2 * rp (∫ (y : Space), (starRingEnd ℂ) (fo s (↑i_1) y) * ↑(ψ (update x i y))) (∫ (y : Space), (starRingEnd ℂ) (fo s (↑i_2) y) * ↑(ψ (update x i y))) ≤ ∫ (x_1 : Space), tau * ∑ x_2, (fderiv ℝ ψ (update x i x_1)) (Pi.single i (e3 x_2)) ^ 2 - (V3 2 x_1 * ψ (update x i x_1) ^ 2 + eQ * ψ (update x i x_1) ^ 2)
    simp only [update_self]; /-> ⊢ … ≤ ∫ (y : Space), … - (V3 2 y * ψ (update x i y) ^ 2 + eQ * ψ (update x i y) ^ 2) -/ exact this
  --> L1 : ∑ p, ∑ q, hm s ↑p ↑q * O.sys.g1 a p q ≤ S1 fun i => ∫ (x : XX), tau * ∑ k, dd ψ i k x ^ 2 - (V3 2 (x i) * ψ x ^ 2 + eQ * ψ x ^ 2)
  have k := fun z : Space => ker_ok H hs (norm_nonneg z)
  --> k : ∀ (z : Space), 1e-5 ≤ gs s (‖z‖ ^ 2) ∧ ‖z‖ ≤ gs s (‖z‖ ^ 2) * (1 + cS * ‖z‖ + lam s / 2.1 * sin (4.2 * ‖z‖))
  have k0 := fun z => lt_of_lt_of_le (by norm_num : (0:ℝ) < 0.00001) (k z).1
  --> k0 : ∀ (z : Space), 0 < gs s (‖z‖ ^ 2)
  have L2 := O.lift2 a _ (fun z => (gs s (‖z.1-z.2‖^2))⁻¹) (Continuous.inv₀ (by fun_prop) fun z => (k0 _).ne') 0.00001⁻¹ (fun z => by rw [norm_inv]; exact inv_anti₀ (by norm_num) ((k _).1.trans (le_abs_self _))) (twobody H hs h)
  --> L2 : ∑ p, ∑ q, ∑ r, ∑ s_1, X1 s ↑p ↑q ↑r ↑s_1 * O.sys.g2 a p q r s_1 ≤ S2 fun i j => ∫ (x : XX), (gs s (‖(x i, x j).1 - (x i, x j).2‖ ^ 2))⁻¹ * rp (↑a x) (↑a x)
  have F := fun i j => C.M fun x => sinc (4.2*‖x i-x j‖)
  --> F : ∀ (i j : Fin 8), RI (fun x => sinc (4.2 * ‖x i - x j‖) * ψ x ^ 2) (mean (fun x => sinc (4.2 * ‖x i - x j‖)) ψ)
  have L3 := L2.trans (S2_le fun i j e => by
    --> i j : Fin 8;  e : i ≠ j
    --> ⊢ ∫ (x : XX), (gs s (‖(x i, x j).1 - (x i, x j).2‖ ^ 2))⁻¹ * rp (↑a x) (↑a x) ≤ mean (fun x => 1 / ‖x i - x j‖) ψ + 2 * lam s * mean (fun x => sinc (4.2 * ‖x i - x j‖)) ψ + cS * 1
    simp only [r]
    --> ⊢ ∫ (x : XX), (gs s (‖x i - x j‖ ^ 2))⁻¹ * ψ x ^ 2 ≤ …
    exact (C.M (fun x => (gs s (‖x i-x j‖^2))⁻¹) (Continuous.inv₀ (by fun_prop) fun z => (k0 _).ne')).le (((C.ce H e).1.add ((F i j).mul (2*lam s))).add (N.mul cS)) ((ae_e e).mono fun x p => by
      --> x : XX;  p : 0 < ‖x i - x j‖
      --> ⊢ … ≤ 1 / ‖x i - x j‖ * ψ x ^ 2 + 2 * lam s * (sinc (4.2 * ‖x i - x j‖) * ψ x ^ 2) + cS * ψ x ^ 2
      simp only [← mul_assoc, ← add_mul]; refine mul_le_mul_of_nonneg_right ?_ (sq_nonneg _)
      --> ⊢ (gs s (‖x i - x j‖ ^ 2))⁻¹ ≤ 1 / ‖x i - x j‖ + 2 * lam s * sinc (4.2 * ‖x i - x j‖) + cS
      rw [inv_le_iff_one_le_mul₀ (k0 _), sinc_of_ne_zero (by positivity)]
      --> ⊢ 1 ≤ (1 / ‖x i - x j‖ + 2 * lam s * (sin (4.2 * ‖x i - x j‖) / (4.2 * ‖x i - x j‖)) + cS) * gs s (‖x i - x j‖ ^ 2)
      refine le_of_mul_le_mul_right ((one_mul _).trans_le ((k (x i-x j)).2.trans_eq ?_)) p
      --> ⊢ gs s (‖x i - x j‖ ^ 2) * (1 + cS * ‖x i - x j‖ + lam s / 2.1 * sin (4.2 * ‖x i - x j‖)) = … * ‖x i - x j‖
      generalize sin _ = S; generalize gs _ _ = g; norm_num; field_simp; ring) : _ ≤ S2 fun i j => mean (fun x => 1/‖x i-x j‖) ψ + 2*lam s*mean (fun x => sinc (4.2*‖x i-x j‖)) ψ + cS*1)
  --> L3 : ∑ p, ∑ q, ∑ r, ∑ s_1, X1 s ↑p ↑q ↑r ↑s_1 * O.sys.g2 a p q r s_1 ≤ S2 fun i j => mean (fun x => 1 / ‖x i - x j‖) ψ + 2 * lam s * mean (fun x => sinc (4.2 * ‖x i - x j‖)) ψ + cS * 1
  have m1 : mean (fun _ => 1) ψ = 1 := by simpa [mean]
  --> m1 : mean (fun x => 1) ψ = 1
  have f : mean FF ψ - 8 = S2 fun i j => mean (fun x => sinc (4.2*‖x i-x j‖)) ψ := by
    rw [mean, ((RI.sum univ fun i => RI.sum univ (F i)).cg (g := fun x => FF x * ψ x^2) fun x => by simp only [FF, sum_mul]).2, S2_ex]; /-> ⊢ ∑ i, ∑ i_1, mean (fun x => sinc (4.2 * ‖x i - x i_1‖)) ψ - 8 = ∑ i, (∑ j, … - mean (fun x => sinc (4.2 * ‖x i - x i‖)) ψ) -/ simp [m1]
  have L4 := L1.trans (sum_le_sum (g := fun i => (1/2*Ti ψ i - ∑ A ∈ range 3, nZ A * mean (fun x => 1/‖x i-ctr (nR A)‖) ψ) + -eQ) fun i _ => (I i).2.trans_le (by
    --> i : Fin 8;  x✝ : i ∈ univ
    --> ⊢ tau * Ti ψ i - (∑ A ∈ range 3, nZ A * mean (fun x => gs 2 (‖x i - ctr (nR A)‖ ^ 2)) ψ + eQ * 1) ≤ 1 / 2 * Ti ψ i - ∑ A ∈ range 3, nZ A * mean (fun x => 1 / ‖x i - ctr (nR A)‖) ψ + -eQ
    have := fun A => (C.cn H i (ctr (nR A))).2
    --> this : ∀ (A : ℕ), mean (fun x => 1 / ‖x i - ctr (nR A)‖) ψ ≤ mean (fun x => gs 2 (‖x i - ctr (nR A)‖ ^ 2)) ψ + eta * (4 * Ti ψ i)
    simp +decide only [sum_range_succ, sum_range_zero, nZ, tau, if_true, if_false]; push_cast; /-> ⊢ (1 / 2 - 52 * eta) * Ti ψ i - (0 + 6 * mean (fun x => gs 2 (‖x i - ctr (nR 0)‖ ^ 2)) ψ + 6 * mean (fun x => gs 2 (‖x i - ctr (nR 1)‖ ^ 2)) ψ + 1 * mean (fun x => gs 2 (‖x i - ctr (nR 2)‖ ^ 2)) ψ + eQ * 1) ≤ 1 / 2 * Ti ψ i - (0 + 6 * mean (fun x => 1 / ‖x i - ctr (nR 0)‖) ψ + 6 * mean (fun x => 1 / ‖x i - ctr (nR 1)‖) ψ + 1 * mean (fun x => 1 / ‖x i - ctr (nR 2)‖) ψ) + -eQ -/ linarith only [this 0, this 1, this 2]))
  --> L4 : ∑ p, ∑ q, hm s ↑p ↑q * O.sys.g1 a p q ≤ ∑ i, (1 / 2 * Ti ψ i - ∑ A ∈ range 3, nZ A * mean (fun x => 1 / ‖x i - ctr (nR A)‖) ψ + -eQ)
  rw [C.en H, f, m1]
  --> ⊢ low s + nuclearRepulsion nuclei ≤ (∑ i, (1 / 2 * Ti ψ i - ∑ A ∈ range 3, nZ A * mean (fun x => 1 / ‖x i - ctr (nR A)‖) ψ) + 1 / 2 * S2 fun i j => mean (fun x => 1 / ‖x i - x j‖) ψ) + nuclearRepulsion nuclei * 1 + lam s * S2 fun i j => mean (fun x => sinc (4.2 * ‖x i - x j‖)) ψ
  simp only [S2, sum_add_distrib, sum_const, card_erase_of_mem (mem_univ _), card_univ, Fintype.card_fin, nsmul_eq_mul, ← mul_sum _ _ (2*lam s)] at L3 L4 ⊢
  --> L3 : … ≤ ∑ x, ∑ x_1 ∈ univ.erase x, mean (fun x_2 => 1 / ‖x_2 x - x_2 x_1‖) ψ + 2 * lam s * ∑ i, ∑ i_1 ∈ univ.erase i, mean (fun x => sinc (4.2 * ‖x i - x i_1‖)) ψ + ↑8 * (↑(8 - 1) * (cS * 1))
  --> L4 : … ≤ ∑ x, (1 / 2 * Ti ψ x - ∑ A ∈ range 3, nZ A * mean (fun x_1 => 1 / ‖x_1 x - ctr (nR A)‖) ψ) + ↑8 * -eQ
  --> ⊢ low s + nuclearRepulsion nuclei ≤ … + 1 / 2 * ∑ x, ∑ x_1 ∈ univ.erase x, mean (fun x_2 => 1 / ‖x_2 x - x_2 x_1‖) ψ + nuclearRepulsion nuclei * 1 + lam s * ∑ x, ∑ x_1 ∈ univ.erase x, mean (fun x_2 => sinc (4.2 * ‖x_2 x - x_2 x_1‖)) ψ
  push_cast at L3 L4; /-> L3 : … ≤ … + 8 * (7 * (cS * 1));  L4 : … ≤ … + 8 * -eQ -/ linarith only [R, L3, L4]
lemma both (H : Facts) : (∀ a < 8+(low 0-EU)/lam 0, a ≤ quantity) ∧ quantity ≤ 8+(low 1-EU)/lam 1 := by
  obtain ⟨m0, m1, l0, l1, -⟩ := H.fin
  --> m0 : 0 < MM 0;  m1 : 0 < MM 1;  l0 : 0 < lam 0;  l1 : lam 1 < 0
  obtain ⟨φ, S, U⟩ := upper H
  --> φ : (Fin 8 → Space) → ℝ;  S : (molecule 8 4 nuclei).IsState φ
  --> U : (molecule 8 4 nuclei).energy φ ≤ EU + nuclearRepulsion nuclei
  have A := @lower H 0 (by omega) m0; have B := @lower H 1 (by omega) m1
  --> A : ∀ {ψ : (Fin 8 → Space) → ℝ}, (molecule 8 4 nuclei).IsState ψ → low 0 + nuclearRepulsion nuclei ≤ (molecule 8 4 nuclei).energy ψ + lam 0 * (mean FF ψ - 8)
  --> B : ∀ {ψ : (Fin 8 → Space) → ℝ}, (molecule 8 4 nuclei).IsState ψ → low 1 + nuclearRepulsion nuclei ≤ (molecule 8 4 nuclei).energy ψ + lam 1 * (mean FF ψ - 8)
  change (∀ a < _, a ≤ Particles.groundValue _ (mean FF)) ∧ Particles.groundValue _ (mean FF) ≤ _
  --> ⊢ (∀ a < 8 + (low 0 - EU) / lam 0, a ≤ (molecule 8 4 nuclei).groundValue (mean FF)) ∧ (molecule 8 4 nuclei).groundValue (mean FF) ≤ 8 + (low 1 - EU) / lam 1
  generalize molecule 8 4 nuclei = M at *; generalize nuclearRepulsion nuclei = r at *
  --> M : Particles 8;  S : M.IsState φ;  r : ℝ;  U : M.energy φ ≤ EU + r
  --> A : ∀ {ψ : (Fin 8 → Space) → ℝ}, M.IsState ψ → low 0 + r ≤ M.energy ψ + lam 0 * (mean FF ψ - 8)
  --> B : ∀ {ψ : (Fin 8 → Space) → ℝ}, M.IsState ψ → low 1 + r ≤ M.energy ψ + lam 1 * (mean FF ψ - 8)
  --> ⊢ (∀ a < 8 + (low 0 - EU) / lam 0, a ≤ M.groundValue (mean FF)) ∧ M.groundValue (mean FF) ≤ 8 + (low 1 - EU) / lam 1
  have bd : BddBelow (M.energy '' {ψ | M.IsState ψ}) := ⟨(lam 0*(low 1+r)-lam 1*(low 0+r))/(lam 0-lam 1), by
    --> ⊢ (lam 0 * (low 1 + r) - lam 1 * (low 0 + r)) / (lam 0 - lam 1) ∈ lowerBounds (M.energy '' {ψ | M.IsState ψ})
    rintro _ ⟨ψ, h, rfl⟩; rw [div_le_iff₀ (by linarith)]; /-> ψ : (Fin 8 → Space) → ℝ;  h : ψ ∈ {ψ | M.IsState ψ}  ⊢ lam 0 * (low 1 + r) - lam 1 * (low 0 + r) ≤ M.energy ψ * (lam 0 - lam 1) -/ linarith [mul_le_mul_of_nonneg_left (B h) l0.le, mul_le_mul_of_nonpos_left (A h) l1.le]⟩
  have g : M.groundEnergy ≤ EU+r := (csInf_le bd ⟨φ, S, rfl⟩).trans U
  have lo : ∀ a < 8+(low 0-EU)/lam 0, ∃ ε > 0, ∀ ψ, M.IsState ψ → M.energy ψ ≤ M.groundEnergy+ε → a ≤ mean FF ψ := fun a h => by
    --> a : ℝ;  h : a < 8 + (low 0 - EU) / lam 0
    --> ⊢ ∃ ε > 0, ∀ (ψ : (Fin 8 → Space) → ℝ), M.IsState ψ → M.energy ψ ≤ M.groundEnergy + ε → a ≤ mean FF ψ
    have := (lt_div_iff₀ l0).1 (sub_lt_iff_lt_add'.2 h)
    --> this : (a - 8) * lam 0 < low 0 - EU
    exact ⟨_, sub_pos.2 this, fun ψ s e => le_of_mul_le_mul_left (by linarith [A s]) l0⟩
  have hi : ∀ a, (∃ ε > 0, ∀ ψ, M.IsState ψ → M.energy ψ ≤ M.groundEnergy+ε → a ≤ mean FF ψ) → a ≤ 8+(low 1-EU)/lam 1 := by
    rintro a ⟨ε, e, h⟩
    --> a ε : ℝ;  e : ε > 0
    --> h : ∀ (ψ : (Fin 8 → Space) → ℝ), M.IsState ψ → M.energy ψ ≤ M.groundEnergy + ε → a ≤ mean FF ψ
    obtain ⟨_, ⟨ψ, s, rfl⟩, k⟩ := exists_lt_of_csInf_lt (s := M.energy '' {ψ | M.IsState ψ}) ⟨_, φ, S, rfl⟩ (lt_add_of_pos_right _ e)
    --> ψ : (Fin 8 → Space) → ℝ;  s : ψ ∈ {ψ | M.IsState ψ}
    --> k : M.energy ψ < sInf (M.energy '' {ψ | M.IsState ψ}) + ε
    rw [← sub_le_iff_le_add', le_div_iff_of_neg l1]
    --> ⊢ low 1 - EU ≤ (a - 8) * lam 1
    rcases le_total (M.energy ψ) (M.energy φ) with o | o
    --> o : M.energy ψ ≤ M.energy φ
    · linarith [B s, mul_le_mul_of_nonpos_left (h ψ s k.le) l1.le]
    --> o : M.energy φ ≤ M.energy ψ
    · linarith [B S, mul_le_mul_of_nonpos_left (h φ S (o.trans k.le)) l1.le]
  exact ⟨fun a h => le_csSup ⟨_, hi⟩ (lo a h), csSup_le ⟨_, lo _ (sub_one_lt _)⟩ hi⟩
end

theorem main : Facts → Claim (9.06896) ∧ ¬Claim (11.44768) :=
  fun H => ⟨(both H).1 _ H.fin.2.2.2.2.1, not_le.2 ((both H).2.trans_lt H.fin.2.2.2.2.2)⟩
```
